# BeH₂²⁺: spin 2: bounds proved in Lean

## Problem

I want rigorous lower and upper bounds on the lowest energy, in hartree, of BeH₂²⁺ in a planar arrangement, among states with all its electrons' spins parallel. The Hamiltonian is the nonrelativistic Coulomb one, with fixed point nuclei, and the energy includes their repulsion. The Lean file below gives their positions in bohr.

## Result

The exact value is between -10.12698714 and -10.12560073. The bounds differ by 0.014% of the size of the lower one.

## The claim in Lean 4

```lean
import Mathlib

open MeasureTheory

abbrev Space := EuclideanSpace ℝ (Fin 3)

/-- `N` quantum particles: their masses, their potential energy, and a condition on their wave function. -/
structure Particles (N : ℕ) where
  mass : Fin N → ℝ
  potential : (Fin N → Space) → ℝ
  Allowed : ((Fin N → Space) → ℝ) → Prop

def Particles.IsState {N : ℕ} (S : Particles N) (ψ : (Fin N → Space) → ℝ) : Prop :=
  ContDiff ℝ (⊤ : ℕ∞) ψ ∧ HasCompactSupport ψ ∧ S.Allowed ψ ∧ ∫ x, ψ x ^ 2 = 1

noncomputable def kinetic {N : ℕ} (mass : Fin N → ℝ) (ψ : (Fin N → Space) → ℝ)
    (x : Fin N → Space) : ℝ :=
  ∑ i, ∑ k, fderiv ℝ ψ x (Pi.single i (EuclideanSpace.single k 1)) ^ 2 / (2 * mass i)

noncomputable def Particles.energy {N : ℕ} (S : Particles N) (ψ : (Fin N → Space) → ℝ) : ℝ :=
  ∫ x, (kinetic S.mass ψ x + S.potential x * ψ x ^ 2)

noncomputable def Particles.groundEnergy {N : ℕ} (S : Particles N) : ℝ :=
  sInf (S.energy '' {ψ | S.IsState ψ})

/-- The Pauli principle for electrons, of which the first `up` have spin up and the rest spin down. -/
def Pauli {N : ℕ} (up : ℕ) (ψ : (Fin N → Space) → ℝ) : Prop :=
  ∀ i j : Fin N, i ≠ j → (i.val < up ↔ j.val < up) → ∀ x, ψ (x ∘ Equiv.swap i j) = -ψ x

/-- The Coulomb energy of electrons at `x`, among nuclei given as (charge, position). -/
noncomputable def coulomb {N : ℕ} (nuclei : List (ℝ × Space)) (x : Fin N → Space) : ℝ :=
  ∑ i, ((∑ j ∈ Finset.Iio i, 1 / ‖x i - x j‖) - (nuclei.map fun n => n.1 / ‖x i - n.2‖).sum)

/-- The Coulomb repulsion of the nuclei, with each pair counted once. -/
noncomputable def nuclearRepulsion : List (ℝ × Space) → ℝ
  | [] => 0
  | n :: rest => (rest.map fun m => n.1 * m.1 / ‖n.2 - m.2‖).sum + nuclearRepulsion rest

/-- `N` electrons, `up` of them with spin up, among fixed nuclei. -/
noncomputable def molecule (N up : ℕ) (nuclei : List (ℝ × Space)) : Particles N where
  mass _ := 1
  potential x := coulomb nuclei x + nuclearRepulsion nuclei
  Allowed := Pauli up

/-- The same particles, with a further condition on their wave function. -/
def Particles.restrict {N : ℕ} (S : Particles N) (P : ((Fin N → Space) → ℝ) → Prop) : Particles N :=
  { S with Allowed := fun ψ => S.Allowed ψ ∧ P ψ }

/-- The same particles, with `V` added to their potential energy. -/
def Particles.perturb {N : ℕ} (S : Particles N) (V : (Fin N → Space) → ℝ) : Particles N :=
  { S with potential := fun x => S.potential x + V x }

/-- The energy levels, by the min-max principle. They are counted from 0, with multiplicity. -/
noncomputable def Particles.level {N : ℕ} (S : Particles N) (k : ℕ) : ℝ :=
  sInf {E | ∃ ψ : Fin (k + 1) → (Fin N → Space) → ℝ, ∀ c : Fin (k + 1) → ℝ, ∑ a, c a ^ 2 = 1 →
    S.IsState (∑ a, c a • ψ a) ∧ S.energy (∑ a, c a • ψ a) ≤ E}

noncomputable def mean {N : ℕ} (f ψ : (Fin N → Space) → ℝ) : ℝ :=
  ∫ x, f x * ψ x ^ 2

/-- The value of `A` in the ground state, or its least value if there are several: the lower limit of
`A ψ` as the energy of `ψ` tends to the lowest. -/
noncomputable def Particles.groundValue {N : ℕ} (S : Particles N) (A : ((Fin N → Space) → ℝ) → ℝ) : ℝ :=
  sSup {a | ∃ ε > 0, ∀ ψ, S.IsState ψ → S.energy ψ ≤ S.groundEnergy + ε → a ≤ A ψ}

noncomputable def nuclei : List (ℝ × Space) :=
  [(4, !₂[-0.316, -0.414, 0]), (1, !₂[0.09, 2.278, 0]), (1, !₂[1.172, -0.622, 0])]

noncomputable def quantity : ℝ :=
  (molecule 4 4 nuclei).groundEnergy

def Claim (bound : ℝ) : Prop :=
  bound ≤ quantity
```

## Numerical facts

These assertions were checked in ball arithmetic. The proof assumes them, as the proposition `Facts` about exact real numbers, with their definitions in the namespace `Numerics`. A body of `...` stands for an array in the certificate.

```python
# Left out here: 106 repetitive lines, which define qm_gauss_derivative, qm_gauss_coefficient, qm_boys_down, qm_hermite_coulomb, qm_expansion, qm_product, qm_overlap, qm_slopes, qm_triple, qm_oscillator, qm_choices, qm_swap and more.

def lo_dg(p: Nat, i: Nat, k: Nat) -> Real: ...

def lo_nx(c: Nat) -> Real:
    return -0.316 if c == 0 else (0.09 if c == 1 else 1.172)

def lo_ny(c: Nat) -> Real:
    return -0.414 if c == 0 else (2.278 if c == 1 else -0.622)

def lo_f0(x: Real) -> Real:
    return boys(0, x) if x < 0.00000001 else sqrt(pi) / (2 * sqrt(x)) * erf(sqrt(x))

def lo_mom(k: Nat, p: Real, px: Real, py: Real, pz: Real) -> Real:
    x = p * ((px - lo_nx(k % 3)) ** 2 + (py - lo_ny(k % 3)) ** 2 + pz ** 2)
    return (pi / p * sqrt(pi / p) if k < 3 else
            (2 * pi / p * lo_f0(x) if k < 6 else
             (pi / p ** 2 * ((2 * x + 1) * lo_f0(x) + exp(-x)) if k < 9 else
              pi / p * sqrt(pi / p) * (px ** 2 + py ** 2 + pz ** 2 + 3 / (2 * p) if k == 9 else (px if k == 10 else (py if k == 11 else pz))))))

def lo_prim(k: Nat, a: Real, a0: Real, a1: Real, a2: Real, b: Real, b0: Real, b1: Real, b2: Real) -> Real:
    p = a + b
    m = a * b / p
    d = m * ((a0 - b0) ** 2 + (a1 - b1) ** 2 + (a2 - b2) ** 2)
    return (exp(-d) * (pi / p * sqrt(pi / p)) * m * (3 - 2 * d) if k == 1 else
            (pi * sqrt(pi / p) / (a * b) * lo_f0(d) if k == 2 else
             exp(-d) * lo_mom(k, p, (a * a0 + b * b0) / p, (a * a1 + b * b1) / p, (a * a2 + b * b2) / p)))

def lo_sg(p: Nat) -> Real:
    return 1 if p == 0 else -1

def lo_ex(p: Nat, i: Nat) -> Real:
    return max(lo_dg(p, i, 0), 0.0009765625)

def lo_el(k: Nat, p: Nat, i: Nat, q: Nat, j: Nat) -> Real:
    return 2 * lo_dg(p, i, 4) * lo_dg(q, j, 4) * (
        lo_prim(k, lo_ex(p, i), lo_dg(p, i, 1), lo_dg(p, i, 2), lo_dg(p, i, 3), lo_ex(q, j), lo_dg(q, j, 1), lo_dg(q, j, 2), lo_dg(q, j, 3))
        + lo_sg(q) * lo_prim(k, lo_ex(p, i), lo_dg(p, i, 1), lo_dg(p, i, 2), lo_dg(p, i, 3), lo_ex(q, j), lo_dg(q, j, 1), lo_dg(q, j, 2), -lo_dg(q, j, 3)))

def lo_n(p: Nat) -> Nat: ...
def lo_m(c: Nat) -> Nat: ...
def lo_k(c: Nat, p: Nat) -> Nat: ...
def lo_dpar(P: Nat) -> Nat: ...
def lo_ix(P: Nat) -> Nat: ...
def lo_orb(p: Nat, k: Nat) -> Nat: ...
def lo_om(i: Nat) -> Real: ...
def lo_rho(c: Nat) -> Real: ...
def lo_z(c: Nat) -> Real: ...
def lo_eta(c: Nat) -> Real: ...
def lo_eps(P: Nat) -> Real: ...
def lo_by(b: Nat, i: Nat) -> Nat: ...
def lo_off(p: Nat, t: Nat) -> Nat: ...
def lo_rs(p: Nat, t: Nat, k: Nat) -> Real: ...
def lo_cs(p: Nat, t: Nat, j: Nat) -> Real: ...
lo_N = lo_n(0) + lo_n(1)
lo_mu = lo_om(4)
def lo_par(P: Nat) -> Nat:
    return lo_dpar(P) % 2
def lo_zz(z: Nat) -> Real:
    return real(z // 2) if z % 2 == 0 else -real(z // 2 + 1)
def lo_de(i: Nat) -> Real:
    return lo_zz(lo_by(0, i) + 256 * (lo_by(1, i) + 256 * (lo_by(2, i) + 256 * (lo_by(3, i) + 256 * lo_by(4, i)))))
def lo_dec(p: Nat, t: Nat, k: Nat, j: Nat) -> Real:
    return lo_de(lo_off(p, t) + k * lo_n(p) + j) * lo_rs(p, t, k) * lo_cs(p, t, j)
def lo_id(a: Nat, b: Nat) -> Real:
    return 1 if a == b else 0
def lo_Z(c: Nat) -> Real:
    return 4 if c == 0 else 1
def lo_b(c: Nat) -> Real:
    return (lo_z(c) / (real(lo_m(c)) + 1)) ** 2 / 2
def lo_v_f(p: Nat, t: Nat, k: Nat, j: Nat) -> Real:
    return lo_dec(p, t, k, j)
@table(6, lo_n(0), lo_n(0))
def lo_v_0(t: Nat, k: Nat, j: Nat) -> Real:
    return lo_v_f(0, t, k, j)
@table(6, lo_n(1), lo_n(1))
def lo_v_1(t: Nat, k: Nat, j: Nat) -> Real:
    return lo_v_f(1, t, k, j)
def lo_v(p: Nat, t: Nat, k: Nat, j: Nat) -> Real:
    return lo_v_0(t, k, j) if p == 0 else (lo_v_1(t, k, j) if p == 1 else lo_v_f(p, t, k, j))
def lo_u_f(p: Nat, c: Nat, t: Nat, l: Nat, j: Nat) -> Real:
    return lo_dec(p, 6 + 3 * c + t, l, j)
@table(3, 3, lo_k(0, 0), lo_n(0))
def lo_u_0(c: Nat, t: Nat, l: Nat, j: Nat) -> Real:
    return lo_u_f(0, c, t, l, j)
@table(3, 3, lo_k(0, 1), lo_n(1))
def lo_u_1(c: Nat, t: Nat, l: Nat, j: Nat) -> Real:
    return lo_u_f(1, c, t, l, j)
def lo_u(p: Nat, c: Nat, t: Nat, l: Nat, j: Nat) -> Real:
    return lo_u_0(c, t, l, j) if p == 0 else (lo_u_1(c, t, l, j) if p == 1 else lo_u_f(p, c, t, l, j))
def lo_gt_f(p: Nat, k: Nat, i: Nat, j: Nat) -> Real:
    return lo_el(k, p, i, p, j) if i <= j else 0
@table(12, lo_n(0), lo_n(0))
def lo_gt_0(k: Nat, i: Nat, j: Nat) -> Real:
    return lo_gt_f(0, k, i, j)
@table(12, lo_n(1), lo_n(1))
def lo_gt_1(k: Nat, i: Nat, j: Nat) -> Real:
    return lo_gt_f(1, k, i, j)
def lo_gt(p: Nat, k: Nat, i: Nat, j: Nat) -> Real:
    return lo_gt_0(k, i, j) if p == 0 else (lo_gt_1(k, i, j) if p == 1 else lo_gt_f(p, k, i, j))
def lo_g_f(p: Nat, k: Nat, i: Nat, j: Nat) -> Real:
    return lo_gt(p, k, i, j) if i <= j else lo_gt(p, k, j, i)
@table(12, lo_n(0), lo_n(0))
def lo_g_0(k: Nat, i: Nat, j: Nat) -> Real:
    return lo_g_f(0, k, i, j)
@table(12, lo_n(1), lo_n(1))
def lo_g_1(k: Nat, i: Nat, j: Nat) -> Real:
    return lo_g_f(1, k, i, j)
def lo_g(p: Nat, k: Nat, i: Nat, j: Nat) -> Real:
    return lo_g_0(k, i, j) if p == 0 else (lo_g_1(k, i, j) if p == 1 else lo_g_f(p, k, i, j))
def lo_sv_f(p: Nat, t: Nat, k: Nat, i: Nat) -> Real:
    return sum(lo_g(p, 0, i, j) * lo_v(p, t, k, j) for j in range(lo_n(p)))
@table(2, lo_n(0), lo_n(0))
def lo_sv_0(t: Nat, k: Nat, i: Nat) -> Real:
    return lo_sv_f(0, t, k, i)
@table(2, lo_n(1), lo_n(1))
def lo_sv_1(t: Nat, k: Nat, i: Nat) -> Real:
    return lo_sv_f(1, t, k, i)
def lo_sv(p: Nat, t: Nat, k: Nat, i: Nat) -> Real:
    return lo_sv_0(t, k, i) if p == 0 else (lo_sv_1(t, k, i) if p == 1 else lo_sv_f(p, t, k, i))
def lo_km(c: Nat, m: Nat) -> Nat:
    return 1 if m == 0 else (3 + c if m == 1 else (0 if m == 2 else (2 if m == 3 else 6 + c)))
def lo_um_f(p: Nat, c: Nat, m: Nat, l: Nat, i: Nat) -> Real:
    return sum(lo_g(p, lo_km(c, m), i, j) * lo_u(p, c, m - 2, l, j) for j in range(lo_n(p)))
@table(3, 5, lo_k(0, 0), lo_n(0))
def lo_um_0(c: Nat, m: Nat, l: Nat, i: Nat) -> Real:
    return lo_um_f(0, c, m, l, i)
@table(3, 5, lo_k(0, 1), lo_n(1))
def lo_um_1(c: Nat, m: Nat, l: Nat, i: Nat) -> Real:
    return lo_um_f(1, c, m, l, i)
def lo_um(p: Nat, c: Nat, m: Nat, l: Nat, i: Nat) -> Real:
    return lo_um_0(c, m, l, i) if p == 0 else (lo_um_1(c, m, l, i) if p == 1 else lo_um_f(p, c, m, l, i))
def lo_uf(p: Nat, c: Nat, t: Nat, m: Nat, a: Nat, b: Nat) -> Real:
    return sum(lo_u(p, c, t, a, i) * lo_um(p, c, m, b, i) for i in range(lo_n(p)))
def lo_NN_f(p: Nat, c: Nat, a: Nat, b: Nat) -> Real:
    return lo_uf(p, c, 0, 0, a, b) - lo_z(c) * lo_uf(p, c, 0, 1, a, b) + lo_b(c) * lo_uf(p, c, 0, 2, a, b) + (lo_uf(p, c, 0, 0, a, b) - 2 * lo_uf(p, c, 1, 2, a, b) + lo_uf(p, c, 1, 3, a, b) + lo_z(c) * (lo_uf(p, c, 0, 1, a, b) - 2 * lo_uf(p, c, 2, 2, a, b) + lo_uf(p, c, 2, 4, a, b))) / lo_eta(c)
@table(3, lo_k(0, 0), lo_k(0, 0))
def lo_NN_0(c: Nat, a: Nat, b: Nat) -> Real:
    return lo_NN_f(0, c, a, b)
@table(3, lo_k(0, 1), lo_k(0, 1))
def lo_NN_1(c: Nat, a: Nat, b: Nat) -> Real:
    return lo_NN_f(1, c, a, b)
def lo_NN(p: Nat, c: Nat, a: Nat, b: Nat) -> Real:
    return lo_NN_0(c, a, b) if p == 0 else (lo_NN_1(c, a, b) if p == 1 else lo_NN_f(p, c, a, b))
def lo_Y_f(p: Nat, c: Nat, l: Nat, i: Nat) -> Real:
    return lo_u(p, c, 1, l, i) - lo_z(c) * lo_u(p, c, 2, l, i) + lo_b(c) * lo_u(p, c, 0, l, i)
@table(3, lo_k(0, 0), lo_n(0))
def lo_Y_0(c: Nat, l: Nat, i: Nat) -> Real:
    return lo_Y_f(0, c, l, i)
@table(3, lo_k(0, 1), lo_n(1))
def lo_Y_1(c: Nat, l: Nat, i: Nat) -> Real:
    return lo_Y_f(1, c, l, i)
def lo_Y(p: Nat, c: Nat, l: Nat, i: Nat) -> Real:
    return lo_Y_0(c, l, i) if p == 0 else (lo_Y_1(c, l, i) if p == 1 else lo_Y_f(p, c, l, i))
def lo_Zs(i: Nat) -> Real:
    return 1 if i == 0 else -lo_Z(i - 1)
def lo_co(t: Nat, k: Nat) -> Real:
    return (lo_mu if k == 0 else (1 - lo_om(0) if k == 1 else (lo_Zs(k - 2) - lo_om(k - 2) if 3 <= k and k <= 5 else 0))) if t == 0 else (-lo_om(t - 1) if k == (2 if t == 1 else t + 4) else 0)
def lo_a0(t: Nat) -> Real:
    return 2 * lo_mu if t == 0 else 2 * lo_Zs(t - 1)
def lo_a1(t: Nat) -> Real:
    return -2 * lo_mu if t == 0 else 2 * lo_om(t - 1) - 2 * lo_Zs(t - 1)
def lo_B_f(p: Nat, t: Nat, i: Nat, j: Nat) -> Real:
    return (2 - lo_id(i, j)) * sum(lo_co(t, k) * lo_g(p, k, i, j) for k in range(9))
@table(5, lo_n(0), lo_n(0))
def lo_B_0(t: Nat, i: Nat, j: Nat) -> Real:
    return lo_B_f(0, t, i, j)
@table(5, lo_n(1), lo_n(1))
def lo_B_1(t: Nat, i: Nat, j: Nat) -> Real:
    return lo_B_f(1, t, i, j)
def lo_B(p: Nat, t: Nat, i: Nat, j: Nat) -> Real:
    return lo_B_0(t, i, j) if p == 0 else (lo_B_1(t, i, j) if p == 1 else lo_B_f(p, t, i, j))
def lo_w_f(p: Nat, t: Nat, k: Nat, i: Nat) -> Real:
    return sum(lo_B(p, t, i, j) * lo_v(p, t + 1, k, j) for j in range(i + 1)) + lo_a1(t) * lo_sv(p, 1, k, i) + lo_a0(t) * lo_sv(p, 0, k, i)
@table(5, lo_n(0), lo_n(0))
def lo_w_0(t: Nat, k: Nat, i: Nat) -> Real:
    return lo_w_f(0, t, k, i)
@table(5, lo_n(1), lo_n(1))
def lo_w_1(t: Nat, k: Nat, i: Nat) -> Real:
    return lo_w_f(1, t, k, i)
def lo_w(p: Nat, t: Nat, k: Nat, i: Nat) -> Real:
    return lo_w_0(t, k, i) if p == 0 else (lo_w_1(t, k, i) if p == 1 else lo_w_f(p, t, k, i))
def lo_yb_f(p: Nat, c: Nat, a: Nat, l: Nat) -> Real:
    return sum(lo_Y(p, c, l, i) * (lo_sv(p, 0, a, i) - lo_sv(p, 1, a, i)) for i in range(lo_n(p)))
@table(3, lo_n(0), lo_k(0, 0))
def lo_yb_0(c: Nat, a: Nat, l: Nat) -> Real:
    return lo_yb_f(0, c, a, l)
@table(3, lo_n(1), lo_k(0, 1))
def lo_yb_1(c: Nat, a: Nat, l: Nat) -> Real:
    return lo_yb_f(1, c, a, l)
def lo_yb(p: Nat, c: Nat, a: Nat, l: Nat) -> Real:
    return lo_yb_0(c, a, l) if p == 0 else (lo_yb_1(c, a, l) if p == 1 else lo_yb_f(p, c, a, l))
def lo_S_f(p: Nat, a: Nat, k: Nat) -> Real:
    return sum(lo_v(p, 0, k, i) * lo_sv(p, 0, a, i) for i in range(lo_n(p)))
@table(lo_n(0), lo_n(0))
def lo_S_0(a: Nat, k: Nat) -> Real:
    return lo_S_f(0, a, k)
@table(lo_n(1), lo_n(1))
def lo_S_1(a: Nat, k: Nat) -> Real:
    return lo_S_f(1, a, k)
def lo_S(p: Nat, a: Nat, k: Nat) -> Real:
    return lo_S_0(a, k) if p == 0 else (lo_S_1(a, k) if p == 1 else lo_S_f(p, a, k))
def lo_kS_f(p: Nat, a: Nat, k: Nat) -> Real:
    return (lo_eps(lo_orb(p, k)) + lo_mu) * lo_S(p, a, k)
@table(lo_n(0), lo_n(0))
def lo_kS_0(a: Nat, k: Nat) -> Real:
    return lo_kS_f(0, a, k)
@table(lo_n(1), lo_n(1))
def lo_kS_1(a: Nat, k: Nat) -> Real:
    return lo_kS_f(1, a, k)
def lo_kS(p: Nat, a: Nat, k: Nat) -> Real:
    return lo_kS_0(a, k) if p == 0 else (lo_kS_1(a, k) if p == 1 else lo_kS_f(p, a, k))
def lo_L_f(p: Nat, a: Nat, b: Nat) -> Real:
    return sum(sum(lo_v(p, t + 1, a, i) * lo_w(p, t, b, i) for i in range(lo_n(p))) for t in range(5)) - sum(lo_rho(c) * sum(lo_yb(p, c, a, l) * lo_yb(p, c, b, l) for l in range(lo_k(c, p))) for c in range(3)) - sum(lo_kS(p, a, k) * lo_S(p, b, k) for k in range(lo_n(p)))
@table(lo_n(0), lo_n(0))
def lo_L_0(a: Nat, b: Nat) -> Real:
    return lo_L_f(0, a, b)
@table(lo_n(1), lo_n(1))
def lo_L_1(a: Nat, b: Nat) -> Real:
    return lo_L_f(1, a, b)
def lo_L(p: Nat, a: Nat, b: Nat) -> Real:
    return lo_L_0(a, b) if p == 0 else (lo_L_1(a, b) if p == 1 else lo_L_f(p, a, b))
def lo_xv_f(p: Nat, t: Nat, k: Nat, i: Nat) -> Real:
    return sum(lo_g(p, 9 + t, i, j) * lo_v(p, 0, k, j) for j in range(lo_n(p)))
@table(3, lo_n(0), lo_n(0))
def lo_xv_0(t: Nat, k: Nat, i: Nat) -> Real:
    return lo_xv_f(0, t, k, i)
@table(3, lo_n(1), lo_n(1))
def lo_xv_1(t: Nat, k: Nat, i: Nat) -> Real:
    return lo_xv_f(1, t, k, i)
def lo_xv(p: Nat, t: Nat, k: Nat, i: Nat) -> Real:
    return lo_xv_0(t, k, i) if p == 0 else (lo_xv_1(t, k, i) if p == 1 else lo_xv_f(p, t, k, i))
@table(lo_n(0), lo_n(1))
def lo_gz(i: Nat, j: Nat) -> Real:
    return lo_el(12, 0, i, 1, j)
@table(lo_n(1), lo_n(0))
def lo_xz(k: Nat, i: Nat) -> Real:
    return sum(lo_gz(i, j) * lo_v(1, 0, k, j) for j in range(lo_n(1)))
def lo_xzz(a: Nat, b: Nat) -> Real:
    return sum(lo_v(0, 0, a, i) * lo_xz(b, i) for i in range(lo_n(0)))
def lo_xr(t: Nat, p: Nat, a: Nat, q: Nat, b: Nat) -> Real:
    return (0 if t == 3 else sum(lo_v(p, 0, a, i) * lo_xv(p, t, b, i) for i in range(lo_n(p)))) if p == q else ((lo_xzz(a, b) if p == 0 else lo_xzz(b, a)) if t == 3 else 0)
@table(4, lo_N, lo_N)
def lo_Xt(t: Nat, P: Nat, Q: Nat) -> Real:
    return lo_xr(t, lo_par(P), lo_ix(P), lo_par(Q), lo_ix(Q)) if P <= Q else 0
def lo_X(t: Nat, P: Nat, Q: Nat) -> Real:
    return lo_Xt(t, P, Q) if P <= Q else lo_Xt(t, Q, P)
assert all(lo_ix(P) < lo_n(lo_par(P)) and lo_orb(lo_par(P), lo_ix(P)) == P for P in range(lo_N))
assert all(all(lo_orb(p, k) < lo_N and lo_par(lo_orb(p, k)) == p and lo_ix(lo_orb(p, k)) == k for k in range(lo_n(p))) for p in range(2))
assert all(0 < lo_om(i) for i in range(4))
assert all(0 < lo_z(c) and 0 < lo_eta(c) and 0 < lo_rho(c) and lo_Z(c) + lo_Z(c) ** 2 / lo_om(c + 1) <= lo_rho(c) * lo_z(c) * (1 - lo_eta(c)) and lo_k(c, 0) + lo_k(c, 1) == sum((2 * l + 1) * (lo_m(c) - l) for l in range(lo_m(c))) for c in range(3))
assert sum(lo_rho(c) * (1 + lo_eta(c)) for c in range(3)) <= 1 - 1 / lo_om(0) and sum(lo_rho(c) * lo_b(c) for c in range(3)) <= lo_mu
assert all(all(psd(lo_k(c, p), lambda a, b: -lo_NN(p, c, a, b) - lo_id(a, b)) for c in range(3)) for p in range(2))
assert all(psd(lo_n(p), lambda a, b: lo_id(a, b) - lo_S(p, b, a)) and psd(lo_n(p), lambda a, b: 2 * lo_S(p, b, a) - lo_id(a, b)) for p in range(2))
assert all(psd(lo_n(p), lambda a, b: lo_L(p, a, b)) for p in range(2))

def tw_dn(i: Nat) -> Nat: ...
tw_J = tw_dn(0)
tw_ng = tw_dn(1)
def tw_w(j: Nat) -> Real: ...
def tw_s(j: Nat) -> Real: ...
def tw_f(u: Real) -> Real:
    return sum(tw_w(j) / (u + tw_s(j)) for j in range(tw_J))
def tw_gr(i: Nat) -> Real:
    return exp((real(i) - 24000) / 2000)
assert all(0 < tw_w(j) and 0 < tw_s(j) for j in range(tw_J))
assert tw_gr(0) * tw_f(0) <= 1
assert sum(tw_w(j) for j in range(tw_J)) <= tw_gr(tw_ng)
assert all(tw_gr(i) * tw_f(tw_gr(i) ** 2) <= 1 and 2 * tw_gr(i) ** 3 * tw_f(tw_gr(i + 1) ** 2) <= 3 * tw_gr(i) ** 2 - tw_gr(i + 1) ** 2 for i in range(tw_ng))

def tw_orb(e: Nat, k: Nat) -> Nat: ...
def tw_ln(e: Nat, M: Nat) -> Nat: ...
tw_nm = tw_dn(2)
tw_m = tw_dn(3)
def tw_sc(t: Nat) -> Real: ...
def tw_et(t: Nat) -> Real: ...
def tw_bs(n: Nat, h: Nat, lo: Nat, x: Real) -> Nat:
    return lo if n == 0 else tw_bs(n - 1, h // 2, lo + h if real(lo + h) <= x else lo, x)
@table(4, lo_N, lo_N)
def tw_xr(t: Nat, p: Nat, q: Nat) -> Nat:
    return tw_bs(37, 68719476736, 0, (lo_X(t, p, q) + tw_et(t) * lo_id(p, q)) / tw_sc(t) + 68719476736.5) if p <= q and (lo_par(p) + lo_par(q) + t // 3) % 2 == 0 else 0
def tw_xi(t: Nat, p: Nat, q: Nat) -> Nat:
    return min(tw_xr(t, min(p, q), max(p, q)), 137438953472) if (lo_par(p) + lo_par(q) + t // 3) % 2 == 0 else 68719476736
def tw_X(t: Nat, p: Nat, q: Nat) -> Real:
    return tw_sc(t) * (real(tw_xi(t, p, q)) - 68719476736)
def tw_fa(t: Nat, h: Real) -> Real:
    return sqrt(sum(sum((tw_X(t, p, q) - lo_X(t, p, q) - h * lo_id(p, q)) ** 2 for q in range(lo_N)) for p in range(lo_N)))
def tw_fb(t: Nat) -> Real:
    return sqrt(sum(sum(tw_X(t, p, q) ** 2 for q in range(lo_N)) for p in range(lo_N)))
def tw_fc(t: Nat) -> Real:
    return sqrt(sum(sum(lo_X(t, p, q) ** 2 for q in range(lo_N)) for p in range(lo_N)))
tw_fi = sqrt(sum(sum(lo_id(p, q) ** 2 for q in range(lo_N)) for p in range(lo_N)))
def tw_md(i: Nat, k: Nat) -> Nat: ...
def tw_by(b: Nat, z: Nat) -> Nat: ...
def tw_tri(h: Nat, q: Nat) -> Nat: ...
def tw_blk(z: Nat) -> Nat: ...
def tw_M(i: Nat) -> Nat:
    return min(tw_md(i, 0), lo_N)
def tw_mg(i: Nat) -> Nat:
    return min(tw_md(i, 1), tw_M(i))
def tw_uz(z: Nat, o: Nat) -> Nat:
    return o + z // 2 if z % 2 == 0 else o - (z // 2 + 1)
def tw_b3(z: Nat) -> Nat:
    return tw_by(0, z) + 256 * (tw_by(1, z) + 256 * tw_by(2, z))
def tw_raw(i: Nat, p: Nat, q: Nat) -> Nat:
    return tw_b3(tw_md(i, 3) + tw_tri(tw_md(i, 4), q) + tw_ln(lo_par(p), p))
def tw_bu(i: Nat, p: Nat, q: Nat) -> Nat:
    return min(tw_uz(tw_raw(i, p, q), 131072), 262144) if p < tw_mg(i) and q < tw_M(i) and (lo_par(p) + lo_par(q) + tw_md(i, 2)) % 2 == 0 else 131072
def tw_bn(i: Nat, p: Nat, q: Nat) -> Nat:
    return tw_bu(i, p, q) if p < q else (262144 - tw_bu(i, q, p) if q < p else 131072)
def tw_b(i: Nat, p: Nat, q: Nat) -> Real:
    return real(tw_bn(i, p, q)) - 131072
def tw_e(i: Nat, q: Nat) -> Nat:
    return (lo_par(q) + tw_md(i, 2)) % 2
def tw_top(i: Nat, q: Nat) -> Nat:
    return tw_M(i) if q < tw_mg(i) else tw_mg(i)
def tw_len(i: Nat, q: Nat) -> Nat:
    return tw_ln(tw_e(i, q), tw_top(i, q))
tw_n0 = max(tw_ln(0, lo_N), tw_ln(1, lo_N))
def tw_xk(t: Nat, p: Nat, k: Nat) -> Nat:
    return tw_xi(t, p, tw_orb((lo_par(p) + t // 3) % 2, k))
@table(4 * lo_N * tw_n0)
def tw_xa(z: Nat) -> Nat:
    return tw_xk(z // tw_n0 // lo_N, z // tw_n0 % lo_N, z % tw_n0)
def tw_xo(t: Nat, p: Nat) -> Nat:
    return (t * lo_N + p) * tw_n0
def tw_bo(i: Nat, q: Nat) -> Nat:
    return tw_md(i, 5) + (q * tw_md(i, 6) if q < tw_mg(i) else tw_mg(i) * tw_md(i, 6) + (q - tw_mg(i)) * tw_md(i, 7))
def tw_bk(i: Nat, q: Nat, k: Nat) -> Nat:
    return tw_bn(i, tw_orb(tw_e(i, q), k), q) if q < lo_N else 0
def tw_bz(i: Nat, z: Nat, y: Nat) -> Nat:
    return tw_bk(i, z // tw_md(i, 6), z % tw_md(i, 6)) if z < y else tw_bk(i, tw_mg(i) + (z - y) // tw_md(i, 7), (z - y) % tw_md(i, 7))
def tw_bi(i: Nat, z: Nat) -> Nat:
    return tw_bz(i, z - tw_md(i, 5), tw_mg(i) * tw_md(i, 6))
@table(tw_dn(4))
def tw_ba(z: Nat) -> Nat:
    return tw_bi(tw_blk(z // 1024), z)
def tw_sm(a: Nat, b: Nat) -> Nat:
    return a * b + (137438953472 - a) * (262144 - b)
def tw_dot(a: Nat, b: Nat, n: Nat) -> Real:
    return real(sum(tw_sm(tw_xa(a + k), tw_ba(b + k)) for k in range(n))) - real(n * 18014398509481984)
def tw_Xb(i: Nat, t: Nat, p: Nat, q: Nat) -> Real:
    return tw_dot(tw_xo(t, p), tw_bo(i, q), tw_len(i, q)) if q < tw_M(i) and (lo_par(p) + t // 3) % 2 == tw_e(i, q) else 0
def tw_XX(i: Nat, t: Nat, p: Nat, q: Nat) -> Real:
    return tw_Xb(i, t, p, q) * tw_Xb(i, t, q, p)
def tw_Rt(i: Nat, t: Nat, q: Nat, e: Nat) -> Real:
    return 2 * sum(tw_XX(i, t, tw_orb(e, k), q) for k in range(tw_ln(e, q))) + tw_XX(i, t, q, q)
@table(tw_nm, 3, lo_N)
def tw_Rr(i: Nat, t: Nat, q: Nat) -> Real:
    return tw_Rt(i, t + 1, q, (tw_e(i, q) + (t + 1) // 3) % 2) if q < tw_M(i) else 0
@table(tw_nm, lo_N)
def tw_R0(i: Nat, q: Nat) -> Real:
    return sum(tw_Xb(i, 0, tw_orb(tw_e(i, q), k), q) * tw_b(i, tw_orb(tw_e(i, q), k), q) for k in range(tw_len(i, q)))
@table(tw_nm)
def tw_Rq(i: Nat) -> Real:
    return tw_sc(0) / 2 * sum(tw_R0(i, q) for q in range(lo_N)) + sum((tw_sc(t + 1) / 2) ** 2 * sum(tw_Rr(i, t, q) for q in range(lo_N)) for t in range(3))
def tw_Oq(j: Nat, i: Nat) -> Real:
    return sum(sum(tw_b(j, tw_orb(tw_e(i, q), k), q) * tw_b(i, tw_orb(tw_e(i, q), k), q) for k in range(tw_len(i, q))) for q in range(lo_N)) / 2
@table(tw_nm, 3, tw_m, lo_N)
def tw_Xl(i: Nat, t: Nat, p: Nat, q: Nat) -> Real:
    return tw_Xb(i, t + 1, p, q)
@table(3, tw_m, lo_N)
def tw_xl(t: Nat, p: Nat, q: Nat) -> Real:
    return tw_X(t + 1, p, q)
@table(tw_nm, tw_m, tw_m)
def tw_Rl(i: Nat, p: Nat, q: Nat) -> Real:
    return tw_sc(0) / 2 * (tw_Xb(i, 0, p, q) - tw_Xb(i, 0, q, p)) - sum(tw_sc(t + 1) * sum(tw_Xl(i, t, p, r) * tw_xl(t, q, r) for r in range(tw_M(i))) for t in range(3)) if p < q else 0
assert all(tw_ln(e, 0) == 0 for e in range(2))
assert all(all(tw_ln(e, M + 1) == tw_ln(e, M) + (1 if lo_par(M) == e else 0) for M in range(lo_N)) for e in range(2))
assert all(tw_orb(lo_par(M), tw_ln(lo_par(M), M)) == M for M in range(lo_N))
assert all(all(tw_ln(e, M) <= tw_n0 for M in range(lo_N + 1)) for e in range(2))
assert all(all(all(tw_xa(tw_xo(t, p) + k) == tw_xk(t, p, k) for k in range(tw_n0)) for t in range(4)) for p in range(lo_N))
assert all(all(all(tw_ba(tw_bo(i, q) + k) == tw_bn(i, tw_orb(tw_e(i, q), k), q) for k in range(tw_len(i, q))) for q in range(tw_M(i))) for i in range(tw_nm))
assert tw_fa(0, tw_et(0)) * tw_fi + sum(tw_fa(t + 1, 0) * (tw_fb(t + 1) + tw_fc(t + 1)) for t in range(3)) <= tw_et(0)

def tw_dr(k: Nat) -> Real: ...
tw_E = tw_dr(0)
def tw_pn(k: Nat) -> Nat: ...
def tw_gd(P: Nat, c: Nat, k: Nat) -> Nat: ...
def tw_gi(g: Nat, k: Nat) -> Nat: ...
def tw_rg(P: Nat, k: Nat, l: Nat) -> Nat: ...
def tw_td(P: Nat, c: Nat, k: Nat, l: Nat) -> Nat: ...
def tw_gz(b: Nat, k: Nat) -> Nat: ...
def tw_sz(b: Nat, k: Nat) -> Nat: ...
def tw_lr(g: Nat, j: Nat, k: Nat) -> Real: ...
def tw_mu(g: Nat, k: Nat) -> Real: ...
def tw_dsig(g: Nat) -> Real: ...
tw_m1 = tw_pn(2)
tw_nge = tw_pn(5)
tw_W = sum(tw_w(j) for j in range(tw_J))
def tw_NP(P: Nat) -> Nat:
    return min(tw_pn(P), lo_N)
def tw_nG(P: Nat, c: Nat) -> Nat:
    return 0 if c == 0 else min(tw_gd(P, c, 0), 100)
def tw_g(P: Nat, c: Nat, n: Nat) -> Nat:
    return tw_gd(P, c, 1) + n
def tw_ra(P: Nat, c: Nat) -> Nat:
    return tw_gd(P, c, 2)
def tw_mid(g: Nat) -> Nat:
    return tw_gi(g, 0)
def tw_K(g: Nat) -> Nat:
    return tw_gi(g, 1) + 1
def tw_sig(g: Nat) -> Real:
    return abs(tw_dsig(g))
def tw_hs(c: Nat) -> Nat:
    return (c - 1) // 2
def tw_lv(p: Nat, q: Nat) -> Nat:
    return (0 if p < tw_m1 else 1) + (0 if q < tw_m1 else 1)
def tw_in(P: Nat, k: Nat, s: Nat, r: Nat) -> Nat:
    return 1 if r < tw_rg(P, k, 0) and s < tw_rg(P, k, 1) else 0
def tw_cq(P: Nat, s: Nat, r: Nat) -> Nat:
    return (1 if tw_in(P, 0, s, r) == 1 else (3 if tw_in(P, 1, s, r) == 1 else 5)) + (lo_par(r) + lo_par(s) + P) % 2 if tw_in(P, 0, s, r) == 1 or tw_in(P, 1, s, r) == 1 or tw_in(P, 2, s, r) == 1 else 0
def tw_cr(P: Nat, s: Nat, r: Nat) -> Nat:
    return tw_cq(P, s, r) % 7
@table(2, lo_N, lo_N)
def tw_cls(P: Nat, s: Nat, r: Nat) -> Nat:
    return tw_cr(P, s, r) if r < s and s < tw_NP(P) and r < tw_ra(P, tw_cr(P, s, r)) and tw_lv(r, s) <= tw_hs(tw_cr(P, s, r)) else 0
@table(2, lo_N, lo_N)
def tw_so(P: Nat, s: Nat, r: Nat) -> Nat:
    return tw_gd(P, tw_cls(P, s, r), 3) + tw_nG(P, tw_cls(P, s, r)) * (s * tw_ra(P, tw_cls(P, s, r)) + r)
def tw_cw(P: Nat, c: Nat, q: Nat, p: Nat) -> Nat:
    return sum((tw_td(P, c, k, 0) if p < tw_td(P, c, k, 1) and q < tw_td(P, c, k, 2) else 0) for k in range(3)) if p < q and (lo_par(p) + lo_par(q) + c) % 2 == 1 else 0
@table(2, 7, lo_N, lo_N)
def tw_cnt(P: Nat, c: Nat, q: Nat, p: Nat) -> Nat:
    return min(tw_cw(P, c, q, p), tw_nG(P, c)) if q < tw_NP(P) and tw_lv(p, q) + tw_hs(c) <= 2 else 0
@table(2, 7, lo_N, lo_N)
def tw_go(P: Nat, c: Nat, q: Nat, p: Nat) -> Nat:
    return tw_gd(P, c, 4) + (q * tw_m1 + p) * tw_nG(P, c) if p < tw_m1 else tw_gd(P, c, 5) + (q * 1000 + p) * tw_gd(P, c, 6)
def tw_gt2(g: Nat, p: Nat, q: Nat) -> Nat:
    return tw_bu(tw_mid(g), p, q) if p < q else 0
def tw_gt1(b: Nat, w: Nat) -> Nat:
    return tw_gt2(tw_gz(b, 3) + w % tw_gz(b, 1), w // tw_gz(b, 1) % tw_gz(b, 2), w // tw_gz(b, 1) // tw_gz(b, 2))
@table(tw_pn(4))
def tw_gt(z: Nat) -> Nat:
    return tw_gt1(z // 10000, z - tw_gz(z // 10000, 0))
def tw_st3(u: Nat, z: Nat) -> Nat:
    return 68719476736 + u * (z // 2) if z % 2 == 0 else 68719476736 - u * (z // 2 + 1)
def tw_st2(b: Nat, g: Nat, r: Nat, s: Nat) -> Nat:
    return tw_st3(tw_gi(g, 3), tw_raw(tw_gi(g, 2), r, s)) if s < lo_N and tw_cls(tw_sz(b, 4), s, r) == tw_sz(b, 5) else 0
def tw_st1(b: Nat, w: Nat) -> Nat:
    return tw_st2(b, tw_sz(b, 3) + w % tw_sz(b, 1), w // tw_sz(b, 1) % tw_sz(b, 2), w // tw_sz(b, 1) // tw_sz(b, 2))
@table(tw_pn(3))
def tw_st(z: Nat) -> Nat:
    return min(tw_st1(z // 10000, z - tw_sz(z // 10000, 0)), 137438953472)
def tw_sp(P: Nat, s: Nat, r: Nat, n: Nat) -> Real:
    return real(2 * tw_st(tw_so(P, s, r) + n)) - 137438953472
assert all(all(all(all(all(tw_bn(tw_mid(tw_g(P, c, n)), p, q) == (tw_gt(tw_go(P, c, q, p) + n) if n < tw_cnt(P, c, q, p) else 131072) for p in range(q)) for n in range(tw_nG(P, c))) for c in range(7)) for P in range(2)) for q in range(lo_N))
@table(tw_nge, tw_J, 8)
def tw_la(g: Nat, j: Nat, k: Nat) -> Real:
    return tw_lr(g, j, k) + (lo_id(k, 0) - sum(tw_w(i) * tw_lr(g, i, k) for i in range(tw_J))) / tw_W
def tw_Lw(g: Nat, k: Nat, l: Nat) -> Real:
    return sum(tw_w(j) * (tw_la(g, j, k) * tw_la(g, j, l)) for j in range(tw_J))
def tw_Ls(g: Nat, k: Nat, l: Nat) -> Real:
    return sum(tw_w(j) * tw_s(j) * (tw_la(g, j, k) * tw_la(g, j, l)) for j in range(tw_J))
assert all(all(all(tw_mid(tw_g(P, c, n)) + tw_K(tw_g(P, c, n)) <= tw_nm and psd(tw_K(tw_g(P, c, n)), lambda k, l: tw_mu(tw_g(P, c, n), k) * lo_id(k, l) - tw_Lw(tw_g(P, c, n), k, l)) for n in range(tw_nG(P, c))) for c in range(7)) for P in range(2))
@table(tw_nge, 8, 8)
def tw_O2(g: Nat, k: Nat, l: Nat) -> Real:
    return tw_Oq(tw_mid(g) + k, tw_mid(g) + l) if k <= l and l < tw_K(g) else 0
@table(tw_nge)
def tw_Kn(g: Nat) -> Real:
    return sum(tw_mu(g, k) * tw_Rq(tw_mid(g) + k) for k in range(tw_K(g))) + sum(sum(tw_Ls(g, k, l) * tw_O2(g, min(k, l), max(k, l)) for l in range(tw_K(g))) for k in range(tw_K(g)))
@table(2, 7, 100, 100)
def tw_Gr(P: Nat, c: Nat, n: Nat, k: Nat) -> Real:
    return sum(sum((tw_sp(P, s, r, n) * tw_sp(P, s, r, k) if tw_cls(P, s, r) == c else 0) for r in range(min(s, tw_ra(P, c)))) for s in range(lo_N)) if n < tw_nG(P, c) and k < tw_nG(P, c) else 0
assert all(all(psd(tw_nG(P, c), lambda n, k: tw_sig(tw_g(P, c, n)) * lo_id(n, k) - tw_Gr(P, c, n, k)) for c in range(7)) for P in range(2))
def tw_KK(P: Nat) -> Real:
    return sum(sum(tw_sig(tw_g(P, c, n)) * tw_Kn(tw_g(P, c, n)) for n in range(tw_nG(P, c))) for c in range(7))
def tw_Yd(a: Nat, b: Nat, n: Nat) -> Nat:
    return sum(tw_sm(tw_st(a + k), tw_gt(b + k)) for k in range(n)) + (100 - n) * 18014398509481984
def tw_Yc(P: Nat, c: Nat, p: Nat, q: Nat, a: Nat) -> Nat:
    return tw_Yd(a, tw_go(P, c, q, p), tw_cnt(P, c, q, p))
def tw_Yn(P: Nat, p: Nat, q: Nat, r: Nat, s: Nat) -> Nat:
    return tw_Yc(P, tw_cls(P, s, r), p, q, tw_so(P, s, r))
def tw_y(P: Nat, p: Nat, q: Nat, r: Nat, s: Nat) -> Real:
    return real(tw_Yn(P, p, q, r, s) + tw_Yn(P, p, s, q, r) + tw_Yn(P, q, r, p, s) + tw_Yn(P, r, s, p, q)) - real(tw_Yn(P, p, r, q, s) + tw_Yn(P, q, s, p, r) + 3602879701896396800)
def tw_p4(p: Nat, q: Nat, r: Nat, s: Nat) -> Nat:
    return (lo_par(p) + lo_par(q) + lo_par(r) + lo_par(s)) % 2
def tw_o(P: Nat, p: Nat, q: Nat, r: Nat, s: Nat, d: Real) -> Real:
    return tw_y(P, p, q, r, s) ** 2 / (lo_eps(p) + d) if (0 < p or tw_m <= r) and tw_p4(p, q, r, s) == P else 0
def tw_o1(P: Nat, q: Nat, r: Nat, s: Nat, d: Real) -> Real:
    return sum(tw_o(P, p, q, r, s, d) for p in range(q))
@table(2, lo_N)
def tw_o2(P: Nat, s: Nat) -> Real:
    return sum(sum(tw_o1(P, q, r, s, lo_eps(q) + lo_eps(r) + lo_eps(s) - tw_E) for q in range(min(r, tw_m1))) for r in range(s)) if s < tw_NP(P) else 0
def tw_out(P: Nat) -> Real:
    return sum(tw_o2(P, s) for s in range(lo_N))
assert 0 < tw_W and 1 < tw_m and tw_m <= tw_NP(0) and tw_m <= tw_NP(1) and lo_eps(1) <= -lo_mu and tw_E < 4 * lo_eps(1) and tw_E < lo_eps(0) + lo_eps(1) - 2 * lo_mu
assert all((p < 2 or lo_eps(1) <= lo_eps(p)) and (p < tw_m or -lo_mu < lo_eps(p)) for p in range(lo_N))

def cr_dn(k: Nat) -> Nat: ...
def cr_pp(t: Nat, i: Nat) -> Nat: ...
def cr_pq(t: Nat, i: Nat) -> Nat: ...
def cr_q(t: Nat, a: Nat, i: Nat) -> Real: ...
def cr_e(k: Nat, t: Nat, a: Nat) -> Real: ...
def cr_np(t: Nat) -> Nat:
    return cr_dn(t) + 1
cr_n0 = cr_np(0)
def cr_K(a: Nat, b: Nat, c: Nat, d: Nat) -> Real:
    return tw_X(0, a, c) * lo_id(b, d) + lo_id(a, c) * tw_X(0, b, d) - 2 * (tw_X(1, a, c) * tw_X(1, b, d) + tw_X(2, a, c) * tw_X(2, b, d) + tw_X(3, a, c) * tw_X(3, b, d))
def cr_R1(k: Nat, a: Nat, b: Nat, c: Nat, d: Nat) -> Real:
    return (cr_K(a, b, c, d) - cr_K(a, b, d, c) - cr_K(b, a, c, d) + cr_K(b, a, d, c)) / 2 if k == 0 else lo_id(c, a) * lo_id(d, b) - lo_id(d, a) * lo_id(c, b)
@table(2, 2, cr_n0, cr_n0)
def cr_R(k: Nat, t: Nat, i: Nat, j: Nat) -> Real:
    return cr_R1(k, cr_pp(t, i), cr_pq(t, i), cr_pp(t, j), cr_pq(t, j))
@table(2, 2, cr_n0, cr_n0)
def cr_RQ(k: Nat, t: Nat, b: Nat, i: Nat) -> Real:
    return sum(cr_q(t, b, j) * cr_R(k, t, i, j) for j in range(cr_np(t)))
@table(2, 2, cr_n0, cr_n0)
def cr_QQ(k: Nat, t: Nat, a: Nat, b: Nat) -> Real:
    return sum(cr_q(t, a, i) * cr_RQ(k, t, b, i) for i in range(cr_np(t)))
@table(2, cr_n0, tw_J)
def cr_th(t: Nat, a: Nat, j: Nat) -> Real:
    return 1 / (cr_e(0, t, a) + tw_s(j) * cr_e(1, t, a))
@table(2, cr_n0)
def cr_f(t: Nat, a: Nat) -> Real:
    return sum(tw_w(j) * cr_th(t, a, j) for j in range(tw_J))
assert all(all(cr_pp(t, i) < cr_pq(t, i) and cr_pq(t, i) < tw_m and 0 < cr_e(0, t, i) and 0 < cr_e(1, t, i) and 0 < cr_f(t, i) for i in range(cr_np(t))) for t in range(2))
assert all(all(psd(cr_np(t), lambda a, b: cr_e(k, t, a) * lo_id(a, b) - cr_QQ(k, t, a, b)) for k in range(2)) for t in range(2))
@table(2, cr_n0, cr_n0)
def cr_V(t: Nat, i: Nat, j: Nat) -> Real:
    return sum(cr_f(t, a) * (cr_q(t, a, i) * cr_q(t, a, j)) for a in range(cr_np(t)))
@table(2, tw_nm, 2, cr_n0)
def cr_bl(k: Nat, i: Nat, t: Nat, l: Nat) -> Real:
    return tw_Rl(i, cr_pp(t, l), cr_pq(t, l)) if k == 0 else tw_b(i, cr_pp(t, l), cr_pq(t, l))
@table(2, tw_nm, 2, cr_n0)
def cr_Ra(k: Nat, i: Nat, t: Nat, a: Nat) -> Real:
    return sum(cr_q(t, a, l) * cr_bl(k, i, t, l) for l in range(cr_np(t)))
@table(tw_nge, 2, cr_n0)
def cr_T(g: Nat, t: Nat, a: Nat) -> Real:
    return sum(tw_w(j) * (cr_th(t, a, j) * sum(tw_la(g, j, k) * (cr_Ra(0, tw_mid(g) + k, t, a) + tw_s(j) * cr_Ra(1, tw_mid(g) + k, t, a)) for k in range(tw_K(g)))) for j in range(tw_J))
def cr_gm(P: Nat, r: Nat, s: Nat, a: Nat) -> Real:
    return sum(tw_sp(P, s, r, n) * cr_T(tw_g(P, tw_cls(P, s, r), n), min(r, 1), a) for n in range(tw_nG(P, tw_cls(P, s, r))))
@table(2, lo_N, cr_n0)
def cr_g0(P: Nat, s: Nat, a: Nat) -> Real:
    return cr_gm(P, 0, s, a)
@table(2, lo_N, tw_m, tw_m)
def cr_g1(P: Nat, s: Nat, r: Nat, a: Nat) -> Real:
    return cr_gm(P, r, s, a)
def cr_ga(P: Nat, r: Nat, s: Nat, a: Nat) -> Real:
    return cr_g0(P, s, a) if r == 0 else cr_g1(P, s, r, a)
def cr_G2(P: Nat, r: Nat, s: Nat) -> Real:
    return sum(cr_ga(P, r, s, a) ** 2 / cr_f(min(r, 1), a) for a in range(cr_np(min(r, 1))))
def cr_be(P: Nat, r: Nat, s: Nat, i: Nat) -> Real:
    return sum(cr_ga(P, r, s, a) * cr_q(min(r, 1), a, i) for a in range(cr_np(min(r, 1))))
def cr_nd(B: Nat) -> Nat:
    return cr_dn(B + 2)
def cr_s0(B: Nat) -> Nat:
    return 0 if B < 2 else tw_m
def cr_ns(B: Nat) -> Nat:
    return tw_m if B < 2 else 1
def cr_da(B: Nat, I: Nat) -> Nat: ...
def cr_db(B: Nat, I: Nat) -> Nat: ...
def cr_du(B: Nat, I: Nat) -> Nat: ...
def cr_dc(B: Nat, I: Nat) -> Nat:
    return cr_s0(B) + cr_du(B, I)
def cr_fw(B: Nat, u: Nat, r: Nat, i: Nat) -> Nat: ...
def cr_sg(B: Nat, u: Nat, r: Nat, i: Nat) -> Nat: ...
def cr_di(B: Nat, I: Nat, u: Nat, r: Nat) -> Nat: ...
def cr_si(B: Nat, I: Nat, u: Nat, r: Nat) -> Nat: ...
def cr_iv(B: Nat, I: Nat, u: Nat, r: Nat) -> Nat:
    return cr_di(B, I, u, r) % cr_np(min(r, 1))
def cr_sv(z: Nat) -> Real:
    return 0 if z == 0 else (1 if z == 1 else -1)
def cr_eq(B: Nat, I: Nat, a: Nat, b: Nat, c: Nat, d: Nat) -> Nat:
    return 1 if a == 0 and b == cr_da(B, I) and c == cr_db(B, I) and d == cr_dc(B, I) else 0
def cr_ok(B: Nat, z: Nat, I: Nat, a: Nat, b: Nat, r: Nat, s: Nat) -> Nat:
    return (1 if a == r or a == s or b == r or b == s or (B < 2 and tw_p4(a, b, r, s) != B) else 0) if z == 0 else (cr_eq(B, I, a, b, r, s) + cr_eq(B, I, a, r, s, b) + cr_eq(B, I, r, a, b, s) + cr_eq(B, I, r, s, a, b) if z == 1 else cr_eq(B, I, a, r, b, s) + cr_eq(B, I, r, a, s, b))
def cr_in(B: Nat, I: Nat, u: Nat, r: Nat, q: Nat) -> Nat:
    return 1 if cr_da(B, I) == q and cr_db(B, I) == r and cr_du(B, I) == u else 0
assert all(all(cr_du(B, I) < cr_ns(B) and cr_db(B, I) < min(cr_dc(B, I), tw_m) and cr_da(B, I) < cr_db(B, I) for I in range(cr_nd(B))) for B in range(3))
assert all(all(all(all(q == 0 or (B < 2 and tw_p4(0, q, r, cr_s0(B) + u) != B) or sum(cr_in(B, I, u, r, q) for I in range(cr_nd(B))) == 1 for q in range(r)) for r in range(min(cr_s0(B) + u, tw_m))) for u in range(cr_ns(B))) for B in range(3))
assert all(all(all(all(0 < cr_ok(B, cr_sg(B, u, r, i), cr_fw(B, u, r, i), cr_pp(min(r, 1), i), cr_pq(min(r, 1), i), r, cr_s0(B) + u) and cr_fw(B, u, r, i) < cr_nd(B) and all((cr_sg(B, u, r, i) if cr_fw(B, u, r, i) == I else 0) == (cr_si(B, I, u, r) if cr_iv(B, I, u, r) == i else 0) for I in range(cr_nd(B))) for i in range(cr_np(min(r, 1)))) for r in range(min(cr_s0(B) + u, tw_m))) for u in range(cr_ns(B))) for B in range(3))
@table(3, max(cr_nd(0), cr_nd(1)), tw_m)
def cr_hs(B: Nat, I: Nat, u: Nat) -> Nat:
    return sum(cr_si(B, I, u, r) for r in range(min(cr_s0(B) + u, tw_m)))
def cr_H2(B: Nat, I: Nat, J: Nat, u: Nat, r: Nat) -> Real:
    return 0 if cr_si(B, I, u, r) == 0 else cr_sv(cr_si(B, I, u, r)) * (0 if cr_si(B, J, u, r) == 0 else cr_sv(cr_si(B, J, u, r)) * cr_V(min(r, 1), cr_iv(B, I, u, r), cr_iv(B, J, u, r)))
def cr_H1(B: Nat, I: Nat, J: Nat, u: Nat) -> Real:
    return 0 if cr_hs(B, I, u) == 0 else sum(cr_H2(B, I, J, u, r) for r in range(min(cr_s0(B) + u, tw_m)))
def cr_H(B: Nat, I: Nat, J: Nat) -> Real:
    return sum(cr_H1(B, I, J, u) for u in range(cr_ns(B)))
def cr_ph(o: Nat, p: Nat) -> Nat:
    return p if p < tw_m else p + o
def cr_rh(P: Nat, B: Nat, o: Nat, I: Nat) -> Real:
    return tw_y(P, 0, cr_da(B, I), cr_db(B, I), cr_ph(o, cr_dc(B, I))) - sum(sum((0 if cr_si(B, I, u, r) == 0 else cr_sv(cr_si(B, I, u, r)) * cr_be(P, r, cr_ph(o, cr_s0(B) + u), cr_iv(B, I, u, r))) for r in range(min(cr_s0(B) + u, tw_m))) for u in range(cr_ns(B)))
def cr_D(B: Nat, I: Nat) -> Real:
    return lo_eps(0) + lo_eps(cr_da(B, I)) + lo_eps(cr_db(B, I)) - tw_E
@table(cr_nd(2), cr_nd(2))
def cr_A(I: Nat, J: Nat) -> Real:
    return cr_H(2, I, J) + (cr_D(2, I) - lo_mu) * lo_id(I, J)
assert psd(cr_nd(2), lambda I, J: cr_A(I, J))
def cr_xi(P: Nat, o: Nat, I: Nat) -> Real: ...
def cr_xs(P: Nat, o: Nat) -> Real: ...
@table(2, lo_N - tw_m, cr_nd(2))
def cr_x(P: Nat, o: Nat, I: Nat) -> Real:
    return cr_xs(P, o) * cr_xi(P, o, I)
def cr_c1(x: Real, a: Real, r: Real, d: Real) -> Real:
    return x * a + (r + a) ** 2 / d
@table(2, lo_N - tw_m)
def cr_c(P: Nat, o: Nat) -> Real:
    return sum(cr_c1(cr_x(P, o, I), sum(cr_A(I, J) * cr_x(P, o, J) for J in range(cr_nd(2))), cr_rh(P, 2, o, I), lo_eps(tw_m + o) + lo_mu) for I in range(cr_nd(2)))
@table(2)
def cr_k(P: Nat) -> Real:
    return sum(sum(cr_G2(P, r, s) for r in range(min(s, tw_m))) for s in range(lo_N)) - tw_KK(P) - tw_out(P) - sum(cr_c(P, o) for o in range(lo_N - tw_m))
@table(2, max(cr_nd(0), cr_nd(1)))
def cr_r4(P: Nat, I: Nat) -> Real:
    return cr_rh(P, P, 0, I)
assert all(psd(cr_nd(P), lambda I, J: cr_H(P, I, J) + (cr_D(P, I) + lo_eps(cr_dc(P, I))) * lo_id(I, J) - cr_r4(P, I) * cr_r4(P, J) / cr_k(P)) for P in range(2))

def up_dA(a: Nat, i: Nat, j: Nat) -> Real: ...
def up_ds(a: Nat, i: Nat, k: Nat) -> Real: ...
def up_c(a: Nat) -> Real: ...
def up_dn(a: Nat) -> Nat: ...
up_n = up_dn(0)
def up_dE(a: Nat) -> Real: ...
up_E = up_dE(0)
up_Vnn = 4 / sqrt(7.4117) + 4 / sqrt(2.257408) + 1 / sqrt(9.580724)

@table(2048, 6)
def up_tab(k: Nat, n: Nat) -> Real:
    return boys(n, (real(k) + 0.5) / 64) / (real(factorial(n)) * 64 ** n)

def up_st(y: Real, k: Nat, h: Nat) -> Nat:
    return k if y < real(k + h) else k + h

def up_idx(y: Real) -> Nat:
    k1 = up_st(y, up_st(y, up_st(y, up_st(y, 0, 1024), 512), 256), 128)
    k2 = up_st(y, up_st(y, up_st(y, up_st(y, k1, 64), 32), 16), 8)
    return up_st(y, up_st(y, up_st(y, k2, 4), 2), 1)

def up_near(x: Real, y: Real, k: Nat) -> Real:
    d = real(k) + 0.5 - y
    return up_tab(k, 0) + d * (up_tab(k, 1) + d * (up_tab(k, 2) + d * (up_tab(k, 3) + d * (up_tab(k, 4) + d * up_tab(k, 5))))) if abs(d) < 0.625 else boys(0, x)

def up_F(x: Real) -> Real:
    y = 64 * x
    return up_near(x, y, up_idx(y)) if x < 31 else sqrt(pi / x) / 2

def up_A0(a: Nat, i: Nat, j: Nat) -> Real:
    return up_dA(a, min(i, j), max(i, j))

def up_s0(a: Nat, i: Nat, k: Nat) -> Real:
    return up_ds(a, i, k) if k < 2 else 0

@table(24, 4)
def up_q(p: Nat, i: Nat) -> Nat:
    return qm_perm(4, 4, p, i)

@table(24)
def up_sg(p: Nat) -> Real:
    return qm_perm_sign(4, 4, p)

@table(up_n, 4, 4)
def up_A(a: Nat, i: Nat, j: Nat) -> Real:
    return up_A0(a, i, j)

@table(up_n, 4, 2)
def up_s(a: Nat, i: Nat, k: Nat) -> Real:
    return up_s0(a, i, k)

@table(up_n, 4, 2)
def up_As(a: Nat, i: Nat, k: Nat) -> Real:
    return sum(up_A(a, i, j) * up_s(a, j, k) for j in range(4))

@table(up_n, 4, 4)
def up_A2(a: Nat, i: Nat, j: Nat) -> Real:
    return sum(up_A(a, l, i) * up_A(a, l, j) for l in range(4))

@table(up_n)
def up_tr(a: Nat) -> Real:
    return sum(up_A(a, i, i) for i in range(4))

up_cp = 2 / sqrt(pi)
up_x1 = 0.316
up_y1 = 0.414
up_x2 = 0.09
up_y2 = 2.278
up_x3 = 1.172
up_y3 = 0.622
up_eps = 0.0000000000001

def up_sq(x: Real, y: Real) -> Real:
    return x * x + y * y

def up_ee(uu: Real, x: Real, y: Real, e: Real) -> Real:
    return (up_F(up_sq(x, y) / uu) + e) / sqrt(uu)

def up_en(uu: Real, x: Real, y: Real, e: Real) -> Real:
    return (4 * up_F(up_sq(x + up_x1, y + up_y1) / uu) + up_F(up_sq(x - up_x2, y - up_y2) / uu) + up_F(up_sq(x - up_x3, y + up_y3) / uu) - 6 * e) / sqrt(uu)

def up_row(b: Nat, p: Nat) -> Real:
    @table(4, 4)
    def B(i: Nat, j: Nat) -> Real:
        return up_A(b, up_q(p, i), up_q(p, j))
    @table(4, 2)
    def t(i: Nat, k: Nat) -> Real:
        return up_s(b, up_q(p, i), k)
    @table(4, 2)
    def Bt(i: Nat, k: Nat) -> Real:
        return sum(B(i, j) * t(j, k) for j in range(4))
    def pair(a: Nat) -> Real:
        c00 = up_A(a, 0, 0) + B(0, 0)
        c01 = up_A(a, 0, 1) + B(0, 1)
        c02 = up_A(a, 0, 2) + B(0, 2)
        c03 = up_A(a, 0, 3) + B(0, 3)
        c11 = up_A(a, 1, 1) + B(1, 1)
        c12 = up_A(a, 1, 2) + B(1, 2)
        c13 = up_A(a, 1, 3) + B(1, 3)
        c22 = up_A(a, 2, 2) + B(2, 2)
        c23 = up_A(a, 2, 3) + B(2, 3)
        c33 = up_A(a, 3, 3) + B(3, 3)
        s0 = c00 * c11 - c01 * c01
        s1 = c00 * c12 - c01 * c02
        s2 = c00 * c13 - c01 * c03
        s3 = c01 * c12 - c11 * c02
        s4 = c01 * c13 - c11 * c03
        r5 = c22 * c33 - c23 * c23
        r4 = c12 * c33 - c13 * c23
        r3 = c12 * c23 - c13 * c22
        r2 = c02 * c33 - c03 * c23
        r1 = c02 * c23 - c03 * c22
        r0 = c02 * c13 - c03 * c12
        j00 = c11 * r5 - c12 * r4 + c13 * r3
        j01 = c02 * r4 - c01 * r5 - c03 * r3
        j02 = c01 * r4 - c11 * r2 + c13 * r0
        j03 = c11 * r1 - c01 * r3 - c12 * r0
        D = c00 * j00 + c01 * j01 + c02 * j02 + c03 * j03
        Di = 1 / D
        k00 = j00 * Di
        k01 = j01 * Di
        k02 = j02 * Di
        k03 = j03 * Di
        k11 = (c00 * r5 - c02 * r2 + c03 * r1) * Di
        k12 = (c01 * r2 - c00 * r4 - c03 * r0) * Di
        k13 = (c00 * r3 - c01 * r1 + c02 * r0) * Di
        k22 = (c03 * s4 - c13 * s2 + c33 * s0) * Di
        k23 = (c12 * s2 - c02 * s4 - c23 * s0) * Di
        k33 = (c02 * s3 - c12 * s1 + c22 * s0) * Di
        def K(i: Nat, j: Nat) -> Real:
            return ((k00 if j == 0 else k01 if j == 1 else k02 if j == 2 else k03) if i == 0 else
                    (k01 if j == 0 else k11 if j == 1 else k12 if j == 2 else k13) if i == 1 else
                    (k02 if j == 0 else k12 if j == 1 else k22 if j == 2 else k23) if i == 2 else
                    (k03 if j == 0 else k13 if j == 1 else k23 if j == 2 else k33))
        @table(4, 2)
        def v(i: Nat, k: Nat) -> Real:
            return up_As(a, i, k) + Bt(i, k)
        @table(4, 2)
        def m(i: Nat, k: Nat) -> Real:
            return sum(K(i, j) * v(j, k) for j in range(4))
        @table(4, 2)
        def u(i: Nat, k: Nat) -> Real:
            return sum(up_A(a, i, j) * m(j, k) for j in range(4)) - up_As(a, i, k)
        w = up_c(a) * up_c(b) * up_sg(p) * (exp(sum(sum((up_s(a, i, k) - t(i, k)) * u(i, k) for k in range(2)) for i in range(4))) * sqrt(Di) ** 3)
        e = up_eps if 0 < w else -up_eps
        kin = 3 * (up_tr(a) - sum(sum(K(i, j) * up_A2(a, i, j) for j in range(4)) for i in range(4))) - 2 * sum(sum(u(i, k) * u(i, k) for k in range(2)) for i in range(4))
        pot = sum(sum(up_ee(K(i, i) - K(i, j) - K(j, i) + K(j, j), m(i, 0) - m(j, 0), m(i, 1) - m(j, 1), e) for j in range(i)) - up_en(K(i, i), m(i, 0), m(i, 1), e) for i in range(4))
        return w * (kin + up_cp * pot + (up_Vnn - up_E))
    return 2 * sum(pair(a) for a in range(b)) + pair(b)

assert all(psd(4, lambda i, j: up_A(a, i, j) - (0.000001 if i == j else 0)) for a in range(up_n))
up_total = sum(sum(up_row(b, p) for p in range(24)) for b in range(up_n))
assert show(up_total) < 0

assert -10.12698714 <= tw_E + up_Vnn
assert up_E <= -10.12560073
```

The certificate's arrays, by value or by size: lo_dg: 2 × 570 × 5; lo_n = [570, 430]; lo_m = [6, 5, 5]; lo_k = [[56, 35], [35, 20], [35, 20]]; lo_dpar: 1000; lo_ix: 1000; lo_orb: 2 × 570; lo_om = [2.962431989838686, 22.222222222444444, 3.333333333366667, 3.333333333366667, 0.96]; lo_rho = [0.3984916782472414, 0.12804640791136637, 0.12804640791136637]; lo_z = [11.988526225278246, 10.275879621667071, 10.275879621667071]; lo_eta = [0.012, 0.012, 0.012]; lo_eps: 1000; lo_by: 5 × 3402930; lo_off: 2 × 15; lo_rs: 2 × 15 × 570; lo_cs: 2 × 15 × 570; tw_dn = [24, 48000, 508, 30, 36134912]; tw_w: 24; tw_s: 24; tw_orb: 2 × 570; tw_ln: 2 × 1001; tw_sc = [8.19341909740963e-10, 4.315622275927877e-11, 6.081300481302405e-11, 3.3030564886524544e-11]; tw_et = [8.2e-06, 0.0, 0.0, 0.0]; tw_md: 730 × 8; tw_by: 3 × 18096012; tw_tri: 21 × 1001; tw_blk: 35288; tw_dr = [-14.581616]; tw_pn = [1000, 600, 40, 7260000, 15800000, 222]; tw_gd: 2 × 7 × 7; tw_gi: 222 × 4; tw_rg = [[[40, 40], [30, 700], [700, 1000]], [[40, 40], [30, 400], [400, 400]]]; tw_td: 2 × 7 × 3 × 3; tw_gz: 1580 × 4; tw_sz: 726 × 6; tw_lr: 222 × 24 × 8; tw_mu: 222 × 8; tw_dsig: 222; cr_dn = [405, 28, 1824, 1830, 406]; cr_pp: 2 × 406; cr_pq: 2 × 406; cr_q: 2 × 406 × 406; cr_e: 2 × 2 × 406; cr_da: 3 × 1830; cr_db: 3 × 1830; cr_du: 3 × 1830; cr_fw: 3 × 30 × 30 × 406; cr_sg: 3 × 30 × 30 × 406; cr_di: 3 × 1830 × 30 × 30; cr_si: 3 × 1830 × 30 × 30; cr_xi: 2 × 970 × 406; cr_xs: 2 × 970; up_dA: 900 × 4 × 4; up_ds: 900 × 4 × 2; up_c: 900; up_dn = [900]; up_dE = [-10.125639787639079].

The calls to `show` printed:

```text
[-8.425006381478131486330278e-8 +/- 3.00e-32]
```

## Proof

Comments that start with `-->` or `/->` are Lean's own output: what is new in the first goal and its hypotheses before the next tactic, apart from very long entries. In them, … is a subterm that hasn't changed since that goal or hypothesis was last shown.

```lean
-- Left out here: 1306 repetitive declarations (Config, unit, unitOf, …, G).
section
noncomputable section
namespace Lo
open QM MeasureTheory Real Finset Filter Topology

theorem G_gto (a : ℝ) (A : Space) : G a A = gto a A 0 := by
  ext x; simp [G, gto]

theorem trial_G {a : ℝ} (ha : 0 < a) (A : Space) : Trial (G a A) := by
  rw [G_gto]; fun_prop (disch := assumption)

theorem smooth_G (a : ℝ) (A : Space) : ContDiff ℝ (⊤ : ℕ∞) (G a A) :=
  (contDiff_const.mul ((contDiff_id.sub contDiff_const).norm_sq ℝ)).exp

theorem nsq (x : Space) : ‖x‖ ^ 2 = x 0 ^ 2 + x 1 ^ 2 + x 2 ^ 2 := by
  simp [EuclideanSpace.norm_sq_eq, Fin.sum_univ_three]

theorem pd_G (a : ℝ) (A : Space) (k : Fin 3) :
    pd (unit k) (G a A) = fun x => -2 * a * (x k - A k) * G a A x := by
  ext x
  have h : HasFDerivAt (G a A) _ x := ((((hasFDerivAt_id x).sub_const A).norm_sq).const_mul (-a)).exp
  rw [pd, h.fderiv]
  simp [unit, G, EuclideanSpace.inner_single_right]
  ring

theorem pd_lin_G (a α c : ℝ) (A : Space) (k : Fin 3) (x : Space) :
    pd (unit k) (fun x => (α * x k + c) * G a A x) x = (α - 2 * a * (x k - A k) * (α * x k + c)) * G a A x := by
  have h1 := (((smooth_G a A).differentiable (by simp)) x).hasFDerivAt
  --> h1 : HasFDerivAt (G a A) (fderiv ℝ (G a A) x) x
  have h2 := (((EuclideanSpace.proj k : Space →L[ℝ] ℝ).hasFDerivAt (x := x)).const_mul α).add_const c
  --> h2 : HasFDerivAt (fun x => α * (EuclideanSpace.proj k) x + c) (α • EuclideanSpace.proj k) x
  have h : HasFDerivAt (fun x : Space => (α * x k + c) * G a A x) _ x := h2.mul h1
  --> h : HasFDerivAt (fun x => (α * x.ofLp k + c) * G a A x) ((α * (EuclideanSpace.proj k) x + c) • fderiv ℝ (G a A) x + G a A x • α • EuclideanSpace.proj k) x
  have h3 := congrFun (pd_G a A k) x
  --> h3 : pd (unit k) (G a A) x = -2 * a * (x.ofLp k - A.ofLp k) * G a A x
  rw [pd] at h3
  --> h3 : (fderiv ℝ (G a A) x) (unit k) = -2 * a * (x.ofLp k - A.ofLp k) * G a A x
  rw [pd, h.fderiv]
  --> ⊢ ((α * (EuclideanSpace.proj k) x + c) • fderiv ℝ (G a A) x + G a A x • α • EuclideanSpace.proj k) (unit k) = …
  simp [h3]
  --> ⊢ -((α * x.ofLp k + c) * (2 * a * (x.ofLp k - A.ofLp k) * G a A x)) + G a A x * (α * (unit k).ofLp k) = …
  simp [unit]
  --> ⊢ … + G a A x * α = …
  ring

theorem lap_G (a : ℝ) (A x : Space) : lap (G a A) x = (4 * a ^ 2 * ‖x - A‖ ^ 2 - 6 * a) * G a A x := by
  have : ∀ k, pd (unit k) (G a A) = fun x => (-2 * a * x k + 2 * a * A k) * G a A x := by
    intro k; rw [pd_G]; ext x; ring
  simp only [lap, this, pd_lin_G, nsq, Fin.sum_univ_three, PiLp.sub_apply]
  ring

theorem int_G {p : ℝ} (hp : 0 < p) (P : Space) : ∫ x, G p P x = π / p * √(π / p) := by
  unfold G
  --> ⊢ ∫ (x : Space), rexp (-p * ‖x - P‖ ^ 2) = π / p * √(π / p)
  rw [integral_sub_right_eq_self (fun x : Space => exp (-p * ‖x‖ ^ 2)) P,
    GaussianFourier.integral_rexp_neg_mul_sq_norm hp]
  --> ⊢ (π / p) ^ (↑(Module.finrank ℝ Space) / 2) = π / p * √(π / p)
  have : ((Module.finrank ℝ Space : ℕ) : ℝ) / 2 = 1 + 1 / 2 := by simp; /-> ⊢ 3 / 2 = 1 + 2⁻¹ -/ norm_num
  rw [this, rpow_add (by positivity), rpow_one, sqrt_eq_rpow]

theorem swap_int {u : Space → ℝ} (hu : Test u) {k : Space → ℝ → ℝ} (hk : Continuous fun p : Space × ℝ => k p.1 p.2)
    {T : ℝ} (hT : 0 ≤ T) : ∫ x, u x * ∫ t in (0:ℝ)..T, k x t = ∫ t in (0:ℝ)..T, ∫ x, u x * k x t := by
  simp only [intervalIntegral.integral_of_le hT, ← integral_Icc_eq_integral_Ioc, ← integral_const_mul]
  --> ⊢ ∫ (x : Space), ∫ (a : ℝ) in Set.Icc 0 T, u x * k x a ∂volume = ∫ (t : ℝ) in Set.Icc 0 T, ∫ (x : Space), u x * k x t ∂volume
  apply integral_integral_swap
  --> ⊢ Integrable (Function.uncurry fun x y => u x * k x y) (volume.prod (volume.restrict (Set.Icc 0 T)))
  have hc : Continuous fun p : Space × ℝ => u p.1 * k p.1 p.2 := (hu.smooth.continuous.comp continuous_fst).mul hk
  have h1 : IntegrableOn (fun p : Space × ℝ => u p.1 * k p.1 p.2) (tsupport u ×ˢ Set.Icc 0 T) (volume.prod volume) :=
    hc.continuousOn.integrableOn_compact (IsCompact.prod hu.compact isCompact_Icc)
  have h2 := h1.of_forall_diff_eq_zero (t := Set.univ ×ˢ Set.Icc 0 T) (MeasurableSet.univ.prod measurableSet_Icc) (by
    --> ⊢ ∀ x ∈ Set.univ ×ˢ Set.Icc 0 T \ tsupport u ×ˢ Set.Icc 0 T, u x.1 * k x.1 x.2 = 0
    intro p hp
    --> p : Space × ℝ;  hp : p ∈ Set.univ ×ˢ Set.Icc 0 T \ tsupport u ×ˢ Set.Icc 0 T  ⊢ u p.1 * k p.1 p.2 = 0
    have : p.1 ∉ tsupport u := fun h => hp.2 ⟨h, hp.1.2⟩
    simp [image_eq_zero_of_notMem_tsupport this])
  --> h2 : IntegrableOn (fun p => u p.1 * k p.1 p.2) (Set.univ ×ˢ Set.Icc 0 T) (volume.prod volume)
  rw [IntegrableOn, ← Measure.prod_restrict, Measure.restrict_univ] at h2
  --> h2 : Integrable (fun p => u p.1 * k p.1 p.2) (volume.prod (volume.restrict (Set.Icc 0 T)))
  exact h2

theorem test_lap {F : Space → ℝ} (hF : Test F) : Test (lap F) := by
  unfold lap; fun_prop

theorem lap_parts {f g : Space → ℝ} (hf : ∀ k, Trial (pd (unit k) f)) (hg : Trial g) :
    ∫ x, lap f x * g x = -∑ k, ∫ x, pd (unit k) f x * pd (unit k) g x := by
  simp only [lap, sum_mul]
  --> ⊢ ∫ (x : Space), ∑ i, pd (unit i) (pd (unit i) f) x * g x = …
  rw [integral_finset_sum, ← sum_neg_distrib]
  --> ⊢ ∑ i, ∫ (a : Space), pd (unit i) (pd (unit i) f) a * g a = ∑ x, -∫ (x_1 : Space), pd (unit x) f x_1 * pd (unit x) g x_1
  · refine sum_congr rfl fun k _ => ?_
    --> k : Fin 3;  x✝ : k ∈ univ
    --> ⊢ ∫ (a : Space), pd (unit k) (pd (unit k) f) a * g a = -∫ (x : Space), pd (unit k) f x * pd (unit k) g x
    have := hf k
    --> this : Trial (pd (unit k) f)
    rw [by_parts (f := pd (unit k) f) (g := g) this.tempered hg, neg_neg]
  --> ⊢ ∀ i ∈ univ, Integrable (fun x => pd (unit i) (pd (unit i) f) x * g x) volume
  · intro k _
    --> k : Fin 3;  a✝ : k ∈ univ  ⊢ Integrable (fun x => pd (unit k) (pd (unit k) f) x * g x) volume
    have := hf k
    --> this : Trial (pd (unit k) f)
    generalize pd (unit k) f = h at *
    --> h : Space → ℝ;  this : Trial h  ⊢ Integrable (fun x => pd (unit k) h x * g x) volume
    exact Rapid.integrable (by fun_prop)

theorem green_T {F : Space → ℝ} (hF : Test F) (C : Space) {T : ℝ} (hT : 0 < T) :
    ∫ x, lap F x * ∫ t in (0:ℝ)..T, G (t ^ 2) C x = -2 * ∫ x, F (T⁻¹ • x + C) * G 1 0 x := by
  have hc : Continuous fun p : Space × ℝ => G (p.2 ^ 2) C p.1 := by unfold G; /-> ⊢ Continuous fun p => rexp (-p.2 ^ 2 * ‖p.1 - C‖ ^ 2) -/ fun_prop
  rw [swap_int (test_lap hF) hc hT.le]
  --> ⊢ ∫ (t : ℝ) in 0..T, ∫ (x : Space), lap F x * G (t ^ 2) C x = -2 * ∫ (x : Space), F (T⁻¹ • x + C) * G 1 0 x
  have h1 : ∫ t in (0:ℝ)..T, ∫ x, lap F x * G (t ^ 2) C x = ∫ t in (0:ℝ)..T, ∫ x, F x * lap (G (t ^ 2) C) x := by
    refine intervalIntegral.integral_congr_ae (ae_of_all _ fun t ht => ?_)
    --> t : ℝ;  ht : t ∈ Set.uIoc 0 T
    --> ⊢ ∫ (x : Space), lap F x * G (t ^ 2) C x = ∫ (x : Space), F x * lap (G (t ^ 2) C) x
    rw [Set.uIoc_of_le hT.le] at ht
    --> ht : t ∈ Set.Ioc 0 T
    have ht2 : 0 < t ^ 2 := pow_pos ht.1 2
    simp only [mul_comm (F _)]
    --> ⊢ ∫ (x : Space), lap F x * G (t ^ 2) C x = ∫ (x : Space), lap (G (t ^ 2) C) x * F x
    rw [lap_parts (fun k => Test.trial (by fun_prop)) (trial_G ht2 C),
      lap_parts (fun k => by rw [G_gto]; fun_prop (disch := assumption)) hF.trial]
    --> ⊢ -∑ k, ∫ (x : Space), pd (unit k) F x * pd (unit k) (G (t ^ 2) C) x = -∑ k, ∫ (x : Space), pd (unit k) (G (t ^ 2) C) x * pd (unit k) F x
    simp only [mul_comm]
  rw [h1, ← swap_int hF (by simp only [lap_G]; exact Continuous.mul (by fun_prop) hc) hT.le]
  --> ⊢ ∫ (x : Space), F x * ∫ (t : ℝ) in 0..T, lap (G (t ^ 2) C) x = -2 * ∫ (x : Space), F (T⁻¹ • x + C) * G 1 0 x
  have h2 : ∀ x, ∫ t in (0:ℝ)..T, lap (G (t ^ 2) C) x = -2 * T ^ 3 * G (T ^ 2) C x := by
    intro x
    --> x : Space
    simp only [lap_G]
    --> ⊢ ∫ (t : ℝ) in 0..T, (4 * (t ^ 2) ^ 2 * ‖x - C‖ ^ 2 - 6 * t ^ 2) * G (t ^ 2) C x = -2 * T ^ 3 * G (T ^ 2) C x
    simp only [G]
    --> ⊢ ∫ (t : ℝ) in 0..T, … * rexp (-t ^ 2 * ‖x - C‖ ^ 2) = -2 * T ^ 3 * rexp (-T ^ 2 * ‖x - C‖ ^ 2)
    rw [intervalIntegral.integral_eq_sub_of_hasDerivAt (f := fun t => -2 * t ^ 3 * exp (-t ^ 2 * ‖x - C‖ ^ 2))]
    --> ⊢ … - -2 * 0 ^ 3 * rexp (-0 ^ 2 * ‖x - C‖ ^ 2) = -2 * T ^ 3 * rexp (-T ^ 2 * ‖x - C‖ ^ 2)
    · simp
    --> ⊢ ∀ x_1 ∈ Set.uIcc 0 T, HasDerivAt (fun t => -2 * t ^ 3 * rexp (-t ^ 2 * ‖x - C‖ ^ 2)) ((4 * (x_1 ^ 2) ^ 2 * ‖x - C‖ ^ 2 - 6 * x_1 ^ 2) * rexp (-x_1 ^ 2 * ‖x - C‖ ^ 2)) x_1
    · intro t _
      --> t : ℝ;  a✝ : t ∈ Set.uIcc 0 T
      --> ⊢ HasDerivAt … ((4 * (t ^ 2) ^ 2 * ‖x - C‖ ^ 2 - 6 * t ^ 2) * rexp (-t ^ 2 * ‖x - C‖ ^ 2)) t
      refine (((hasDerivAt_pow 3 t).const_mul (-2)).mul ((hasDerivAt_pow 2 t).neg.mul_const (‖x - C‖ ^ 2)).exp).congr_deriv ?_
      --> ⊢ -2 * (↑3 * t ^ (3 - 1)) * rexp ((-fun x => x ^ 2) t * ‖x - C‖ ^ 2) + -2 * t ^ 3 * (rexp ((-fun x => x ^ 2) t * ‖x - C‖ ^ 2) * (-(↑2 * t ^ (2 - 1)) * ‖x - C‖ ^ 2)) = … * rexp (-t ^ 2 * ‖x - C‖ ^ 2)
      simp; /-> ⊢ -(2 * (3 * t ^ 2) * rexp (-(t ^ 2 * ‖x - C‖ ^ 2))) + 2 * t ^ 3 * (rexp (-(t ^ 2 * ‖x - C‖ ^ 2)) * (2 * t * ‖x - C‖ ^ 2)) = … * rexp (-(t ^ 2 * ‖x - C‖ ^ 2)) -/ ring
    --> ⊢ IntervalIntegrable (fun t => …) volume 0 T
    · exact Continuous.intervalIntegrable (by fun_prop) _ _
  simp only [h2]
  --> ⊢ ∫ (x : Space), F x * (-2 * T ^ 3 * G (T ^ 2) C x) = -2 * ∫ (x : Space), F (T⁻¹ • x + C) * G 1 0 x
  have h3 := Measure.integral_comp_inv_smul_of_nonneg volume (fun x : Space => F (x + C) * G (T ^ 2) C (x + C)) hT.le
  --> h3 : ∫ (x : Space), F (T⁻¹ • x + C) * G (T ^ 2) C (T⁻¹ • x + C) = T ^ Module.finrank ℝ Space • ∫ (x : Space), F (x + C) * G (T ^ 2) C (x + C)
  rw [integral_add_right_eq_self (fun x => F x * G (T ^ 2) C x) C] at h3
  --> h3 : … = T ^ Module.finrank ℝ Space • ∫ (x : Space), F x * G (T ^ 2) C x ∂volume
  have h4 : ∀ x, G (T ^ 2) C (T⁻¹ • x + C) = G 1 0 x := by
    intro x; simp [G, norm_smul, abs_of_pos hT]; /-> x : Space  ⊢ T ^ 2 * (T⁻¹ * ‖x‖) ^ 2 = ‖x‖ ^ 2 -/ field_simp
  simp only [h4] at h3
  --> h3 : ∫ (x : Space), F (T⁻¹ • x + C) * G 1 0 x = …
  rw [h3]
  --> ⊢ … = -2 * T ^ Module.finrank ℝ Space • ∫ (x : Space), F x * G (T ^ 2) C x ∂volume
  simp only [finrank_euclideanSpace, Fintype.card_fin, smul_eq_mul, ← integral_const_mul]
  --> ⊢ … = ∫ (a : Space), -2 * (T ^ 3 * (F a * G (T ^ 2) C a)) ∂volume
  congr 1; ext x; /-> x : Space  ⊢ F x * (-2 * T ^ 3 * G (T ^ 2) C x) = -2 * (T ^ 3 * (F x * G (T ^ 2) C x)) -/ ring

theorem green {F : Space → ℝ} (hF : Test F) (C : Space) : ∫ x, lap F x / ‖x - C‖ = -4 * π * F C := …  -- left out, as it's proved elsewhere

def kin (f g : Space → ℝ) : ℝ := form₁ (fun _ => 0) f g

theorem form_split {v f g : Space → ℝ} (hv : Weight v) (hf : Trial f) (hg : Trial g) :
    form₁ v f g = (∑ k, ∫ x, pd (unit k) f x * pd (unit k) g x) / 2 + ∫ x, v x * (f x * g x) := by
  have h : ∀ k, Integrable fun x => pd (unit k) f x * pd (unit k) g x / 2 := fun k =>
    Integrable.div_const (Rapid.integrable (by fun_prop)) _
  rw [form₁, integral_add (integrable_finset_sum _ fun k _ => h k) (by fun_prop),
    integral_finset_sum _ fun k _ => h k]
  --> ⊢ ∑ i, ∫ (a : Space), pd (unit i) f a * pd (unit i) g a / 2 ∂volume + ∫ (a : Space), v a * (f a * g a) ∂volume = …
  simp only [integral_div, sum_div]

theorem kin_eq {f g : Space → ℝ} (hf : Trial f) (hg : Trial g) :
    kin f g = (∑ k, ∫ x, pd (unit k) f x * pd (unit k) g x) / 2 := by
  rw [kin, form_split (by fun_prop) hf hg]; /-> ⊢ … + ∫ (x : Space), 0 * (f x * g x) = (∑ k, ∫ (x : Space), pd (unit k) f x * pd (unit k) g x) / 2 -/ simp

theorem kin_dual {y f : Space → ℝ} (hy : Trial y) (hf : Trial f) :
    2 * ∫ x, y x * f x ≤ kin f f + (∫ x, ∫ z, y x * y z / ‖x - z‖) / (2 * π) := by
  obtain ⟨F, hF⟩ := hf.exists_approximates
  --> F : ℕ → Space → ℝ;  hF : Approximates F f
  refine le_of_tendsto_of_tendsto' ((hF.value.integral_mul hy.weight).const_mul 2)
    ((hF.tendsto_form₁ hF (v := fun _ => 0) (by fun_prop)).add_const _) fun n => ?_
  --> n : ℕ  ⊢ 2 * ∫ (x : Space), y x * F n x ≤ form₁ (fun x => 0) (F n) (F n) + …
  have hu := hF.test n
  --> hu : Test (F n)
  generalize F n = u at hu
  --> u : Space → ℝ;  hu : Test u  ⊢ 2 * ∫ (x : Space), y x * u x ≤ form₁ (fun x => 0) u u + …
  have hl := (test_lap hu).trial
  --> hl : Trial (lap u)
  have h := coulomb_tangent_le (f := y) (g := fun x => -(1/2) * lap u x) hy.rapid (by generalize lap u = h at *; /-> h : Space → ℝ;  hl : Trial h  ⊢ Rapid fun x => -(1 / 2) * h x -/ fun_prop)
  --> h : (2 * ∫ (x : Space) (y_1 : Space), y x * (-(1 / 2) * lap u y_1) / ‖x - y_1‖) - ∫ (x : Space) (y : Space), -(1 / 2) * lap u x * (-(1 / 2) * lap u y) / ‖x - y‖ ≤ ∫ (x : Space) (y_1 : Space), y x * y y_1 / ‖x - y_1‖
  have h1 : ∀ (c : ℝ) x, ∫ z, c * (-(1/2) * lap u z) / ‖x - z‖ = 2 * π * (c * u x) := by
    intro c x
    --> c : ℝ;  x : Space
    have : ∀ z, c * (-(1/2) * lap u z) / ‖x - z‖ = -(c/2) * (lap u z / ‖z - x‖) := by
      intro z; rw [norm_sub_rev]; /-> z : Space  ⊢ c * (-(1 / 2) * lap u z) / ‖z - x‖ = -(c / 2) * (lap u z / ‖z - x‖) -/ ring
    simp only [this, integral_const_mul, green hu]; /-> ⊢ -(c / 2) * (-4 * π * u x) = 2 * π * (c * u x) -/ ring
  simp only [h1] at h
  --> h : (2 * ∫ (x : Space), 2 * π * (y x * u x)) - ∫ (x : Space), 2 * π * (-(1 / 2) * lap u x * u x) ≤ …
  simp only [mul_assoc, integral_const_mul] at h
  --> h : 2 * (2 * (π * ∫ (a : Space), y a * u a)) - 2 * (π * (-(1 / 2) * ∫ (a : Space), lap u a * u a)) ≤ …
  rw [lap_parts (fun k => Test.trial (by fun_prop)) hu.trial] at h
  --> h : … - 2 * (π * (-(1 / 2) * -∑ k, ∫ (x : Space), pd (unit k) u x * pd (unit k) u x)) ≤ …
  have := kin_eq hu.trial hu.trial
  --> this : kin u u = (∑ k, ∫ (x : Space), pd (unit k) u x * pd (unit k) u x) / 2
  rw [kin] at this
  --> this : form₁ (fun x => 0) u u = (∑ k, ∫ (x : Space), pd (unit k) u x * pd (unit k) u x) / 2
  rw [this, ← sub_le_iff_le_add', le_div_iff₀ (by positivity)]
  --> ⊢ ((2 * ∫ (x : Space), y x * u x) - (∑ k, ∫ (x : Space), pd (unit k) u x * pd (unit k) u x) / 2) * (2 * π) ≤ ∫ (x : Space) (z : Space), y x * y z / ‖x - z‖
  linarith

theorem hyd_trial {Z : ℝ} (hZ : 0 < Z) (c : Space) (n : ℕ) {f : Space → ℝ} (hf : Trial f)
    (h0 : ∀ q ∈ hydrogenShells n, ∫ x, hydrogenState Z q (x - c) * f x = 0) :
    bohrLevel Z n * ∫ x, f x ^ 2 ≤ form₁ (fun x => -Z / ‖x - c‖) f f := by
  obtain ⟨F, hF⟩ := hf.exists_approximates
  --> F : ℕ → Space → ℝ;  hF : Approximates F f
  refine le_of_tendsto_of_tendsto' ?_ (hF.tendsto_form₁ hF (by fun_prop)) fun k => hydrogen_shells hZ c n (hF.test k)
  --> ⊢ Tendsto (fun k => (bohrLevel Z n * ∫ (x : Space), F k x ^ 2) - ∑ q ∈ hydrogenShells n, (bohrLevel Z n - bohrLevel Z (q.2.2 + q.1)) * (∫ (x : Space), hydrogenState Z q (x - c) * F k x) ^ 2) atTop (𝓝 (bohrLevel Z n * ∫ (x : Space), f x ^ 2))
  have h1 := (hF.value.sq.integral).const_mul (bohrLevel Z n)
  --> h1 : Tendsto (fun x => bohrLevel Z n * ∫ (x_1 : Space), F x x_1 ^ 2) atTop (𝓝 (bohrLevel Z n * ∫ (x : Space), f x ^ 2))
  have h2 := tendsto_finset_sum (hydrogenShells n) fun q hq =>
    (((hF.value.integral_mul (V := fun x => hydrogenState Z q (x - c))
      (by have := trial_hydrogenState hZ hq; fun_prop)).pow 2).const_mul (bohrLevel Z n - bohrLevel Z (q.2.2 + q.1)))
  --> h2 : Tendsto (fun b => ∑ c_1 ∈ hydrogenShells n, (bohrLevel Z n - bohrLevel Z (c_1.2.2 + c_1.1)) * (∫ (x : Space), hydrogenState Z c_1 (x - c) * F b x) ^ 2) atTop (𝓝 (∑ c_1 ∈ hydrogenShells n, (bohrLevel Z n - bohrLevel Z (c_1.2.2 + c_1.1)) * (∫ (x : Space), hydrogenState Z c_1 (x - c) * f x) ^ 2))
  rw [sum_eq_zero (fun q hq => by simp [h0 q hq])] at h2
  --> h2 : Tendsto … atTop (𝓝 0)
  simpa using h1.sub h2

end Lo
end
end

-- Module LGauss
section
noncomputable section
namespace Lo
open QM MeasureTheory Real Finset Filter Topology Numerics

def TS : Submodule ℝ (Space → ℝ) where
  carrier := {f | Trial f}
  add_mem' {f g} hf hg := by
    --> ⊢ f + g ∈ {f | Trial f}
    have hf : Trial f := hf
    have hg : Trial g := hg
    show Trial fun x => f x + g x
    fun_prop
  zero_mem' := by
    --> ⊢ 0 ∈ {f | Trial f}
    have := trial_G one_pos 0
    --> this : Trial (G 1 0)
    have h : Trial fun x => 0 * G 1 0 x := by fun_prop
    simp only [zero_mul] at h
    --> h : Trial fun x => 0
    exact h
  smul_mem' c f hf := by
    --> ⊢ c • f ∈ {f | Trial f}
    have hf : Trial f := hf
    show Trial fun x => c * f x
    fun_prop

theorem TS.tr (f : TS) : Trial f.1 := f.2

def mkB (B : TS → TS → ℝ) (hs : ∀ f g, B f g = B g f) (ha : ∀ f g h, B (f + g) h = B f h + B g h)
    (hm : ∀ (c : ℝ) f g, B (c • f) g = c * B f g) : LinearMap.BilinForm ℝ TS :=
  LinearMap.mk₂ ℝ B ha hm (fun f g h => by rw [hs, ha, hs g, hs h]) (fun c f g => by rw [hs, hm, hs]; /-> ⊢ c * B f g = c • B f g -/ rfl)

def wf (w : Space → ℝ) (hw : Weight w) : LinearMap.BilinForm ℝ TS :=
  mkB (fun f g => ∫ x, w x * (f.1 x * g.1 x)) (fun f g => by simp only [mul_comm])
    (fun f g h => by
      --> ⊢ ∫ (x : Space), w x * (↑(f + g) x * ↑h x) = (∫ (x : Space), w x * (↑f x * ↑h x)) + ∫ (x : Space), w x * (↑g x * ↑h x)
      obtain ⟨f, hf : Trial f⟩ := f
      --> f : Space → ℝ;  hf : Trial f
      --> ⊢ ∫ (x : Space), w x * (↑(⟨f, hf⟩ + g) x * ↑h x) = (∫ (x : Space), w x * (↑⟨f, hf⟩ x * ↑h x)) + ∫ (x : Space), w x * (↑g x * ↑h x)
      obtain ⟨g, hg : Trial g⟩ := g
      --> g : Space → ℝ;  hg : Trial g
      --> ⊢ ∫ (x : Space), w x * (↑(⟨f, hf⟩ + ⟨g, hg⟩) x * ↑h x) = … + ∫ (x : Space), w x * (↑⟨g, hg⟩ x * ↑h x)
      obtain ⟨h, hh : Trial h⟩ := h
      --> h : Space → ℝ;  hh : Trial h
      --> ⊢ ∫ (x : Space), w x * (↑(⟨f, hf⟩ + ⟨g, hg⟩) x * ↑⟨h, hh⟩ x) = (∫ (x : Space), w x * (↑⟨f, hf⟩ x * ↑⟨h, hh⟩ x)) + ∫ (x : Space), w x * (↑⟨g, hg⟩ x * ↑⟨h, hh⟩ x)
      show ∫ x, w x * ((f x + g x) * h x) = (∫ x, w x * (f x * h x)) + ∫ x, w x * (g x * h x)
      rw [← integral_add (by fun_prop) (by fun_prop)]
      --> ⊢ ∫ (x : Space), w x * ((f x + g x) * h x) = ∫ (a : Space), w a * (f a * h a) + w a * (g a * h a)
      congr 1; ext x; /-> x : Space  ⊢ w x * ((f x + g x) * h x) = w x * (f x * h x) + w x * (g x * h x) -/ ring)
    (fun c f g => by
      --> ⊢ ∫ (x : Space), w x * (↑(c • f) x * ↑g x) = c * ∫ (x : Space), w x * (↑f x * ↑g x)
      rw [← integral_const_mul]; congr 1; ext x; simp only [SetLike.val_smul, Pi.smul_apply, smul_eq_mul]; /-> x : Space  ⊢ w x * (c * ↑f x * ↑g x) = c * (w x * (↑f x * ↑g x)) -/ ring)

theorem kin_symm (f g : Space → ℝ) : kin f g = kin g f := by
  simp only [kin, form₁, mul_comm]

def mkB' (B : (Space → ℝ) → (Space → ℝ) → ℝ) (hs : ∀ f g : TS, B f.1 g.1 = B g.1 f.1)
    (ha : ∀ (a b : ℝ) (f g h : TS), B (fun x => a * f.1 x + b * g.1 x) h.1 = a * B f.1 h.1 + b * B g.1 h.1) :
    LinearMap.BilinForm ℝ TS :=
  mkB (fun f g => B f.1 g.1) hs (fun f g h => by have := ha 1 1 f g h; simp only [one_mul] at this; /-> this : B (fun x => ↑f x + ↑g x) ↑h = B ↑f ↑h + B ↑g ↑h  ⊢ B ↑(f + g) ↑h = B ↑f ↑h + B ↑g ↑h -/ exact this)
    (fun c f g => by have := ha c 0 f f g; simp only [zero_mul, add_zero] at this; /-> this : B (fun x => c * ↑f x) ↑g = c * B ↑f ↑g  ⊢ B ↑(c • f) ↑g = c * B ↑f ↑g -/ exact this)

def tf : LinearMap.BilinForm ℝ TS :=
  mkB' kin (fun f g => kin_symm _ _) fun a b f g h => by
    --> ⊢ kin (fun x => a * ↑f x + b * ↑g x) ↑h = a * kin ↑f ↑h + b * kin ↑g ↑h
    have := form₁_sum_sum (V := fun _ : Space => 0) (u := ![f.1, g.1]) (w := ![h.1]) (by fun_prop) univ univ ![a, b] ![1]
      (fun i _ => by fin_cases i; exacts [f.2, g.2]) (fun i _ => by fin_cases i; /-> x✝ : (fun i => i) ⟨0, ⋯⟩ ∈ univ  ⊢ Trial (![↑h] ((fun i => i) ⟨0, ⋯⟩)) -/ exact h.2)
    --> this : (form₁ (fun x => 0) (fun x => ∑ i, ![a, b] i * ![↑f, ↑g] i x) fun x => ∑ j, ![1] j * ![↑h] j x) = ∑ i, ∑ j, ![a, b] i * form₁ (fun x => 0) (![↑f, ↑g] i) (![↑h] j) * ![1] j
    simpa [kin] using this

def jf : LinearMap.BilinForm ℝ TS :=
  mkB' (fun f g => (∫ x, ∫ z, f x * g z / ‖x - z‖) / (2 * π))
    (fun f g => by
      --> ⊢ (∫ (x : Space) (z : Space), ↑f x * ↑g z / ‖x - z‖) / (2 * π) = (∫ (x : Space) (z : Space), ↑g x * ↑f z / ‖x - z‖) / (2 * π)
      congr 1
      --> ⊢ ∫ (x : Space) (z : Space), ↑f x * ↑g z / ‖x - z‖ = ∫ (x : Space) (z : Space), ↑g x * ↑f z / ‖x - z‖
      rw [integral_integral_swap (Electrostatics.integrable (TS.tr f).rapid (TS.tr g).rapid)]
      --> ⊢ ∫ (y : Space) (x : Space), ↑f x * ↑g y / ‖x - y‖ = ∫ (x : Space) (z : Space), ↑g x * ↑f z / ‖x - z‖
      congr 1; ext x; congr 1; ext y; /-> x y : Space  ⊢ ↑f y * ↑g x / ‖y - x‖ = ↑g x * ↑f y / ‖x - y‖ -/ rw [mul_comm, norm_sub_rev])
    fun a b f g h => by
      --> ⊢ (∫ (x : Space) (z : Space), (fun x => a * ↑f x + b * ↑g x) x * ↑h z / ‖x - z‖) / (2 * π) = a * ((∫ (x : Space) (z : Space), ↑f x * ↑h z / ‖x - z‖) / (2 * π)) + b * ((∫ (x : Space) (z : Space), ↑g x * ↑h z / ‖x - z‖) / (2 * π))
      have := repulsion_sum_sum (ρ := ![f.1, g.1]) (σ := ![h.1]) univ univ ![a, b] ![1]
        (fun i _ => by fin_cases i; exacts [(TS.tr f).rapid, (TS.tr g).rapid]) (fun i _ => by fin_cases i; /-> x✝ : (fun i => i) ⟨0, ⋯⟩ ∈ univ  ⊢ Rapid (![↑h] ((fun i => i) ⟨0, ⋯⟩)) -/ exact (TS.tr h).rapid)
      --> this : ∫ (x : Space) (y : Space), ((∑ i, ![a, b] i * ![↑f, ↑g] i x) * ∑ j, ![1] j * ![↑h] j y) / ‖x - y‖ = ∑ i, ![a, b] i * ∑ j, ![1] j * ∫ (x : Space) (y : Space), ![↑f, ↑g] i x * ![↑h] j y / ‖x - y‖
      simp only [Fin.sum_univ_two, Fin.sum_univ_one, Matrix.cons_val_zero, Matrix.cons_val_one, one_mul, Nat.succ_eq_add_one, Nat.reduceAdd] at this
      --> this : ∫ (x : Space) (y : Space), (a * ↑f x + b * ↑g x) * ↑h y / ‖x - y‖ = (a * ∫ (x : Space) (y : Space), ↑f x * ↑h y / ‖x - y‖) + b * ∫ (x : Space) (y : Space), ↑g x * ↑h y / ‖x - y‖
      rw [this]; /-> ⊢ ((a * ∫ (x : Space) (y : Space), ↑f x * ↑h y / ‖x - y‖) + b * ∫ (x : Space) (y : Space), ↑g x * ↑h y / ‖x - y‖) / (2 * π) = … -/ ring

def nuc (c : ℕ) : Space := !₂[lo_nx c, lo_ny c, 0]

def wt (k : ℕ) : Space → ℝ :=
  if k < 3 then fun _ => 1 else if k < 6 then fun x => 1 / ‖x - nuc (k % 3)‖ else
  if k < 9 then fun x => ‖x - nuc (k % 3)‖ else if k = 9 then fun x => ‖x‖ ^ 2 else
  if k = 10 then fun x => x 0 else if k = 11 then fun x => x 1 else fun x => x 2

theorem weight_wt (k : ℕ) : Weight (wt k) := by
  unfold wt; /-> ⊢ Weight (if k < 3 then fun x => 1 else if k < 6 then fun x => 1 / ‖x - nuc (k % 3)‖ else if k < 9 then fun x => ‖x - nuc (k % 3)‖ else if k = 9 then fun x => ‖x‖ ^ 2 else if k = 10 then fun x => x.ofLp 0 else if k = 11 then fun x => x.ofLp 1 else fun x => x.ofLp 2) -/ split_ifs <;> fun_prop

def fm (k : ℕ) : LinearMap.BilinForm ℝ TS := if k = 1 then tf else if k = 2 then jf else wf (wt k) (weight_wt k)

theorem fm_one (f g : TS) : fm 1 f g = kin f.1 g.1 := by
  rw [fm, if_pos rfl, tf, mkB', mkB, LinearMap.mk₂_apply]
theorem fm_two (f g : TS) : fm 2 f g = (∫ x, ∫ z, f.1 x * g.1 z / ‖x - z‖) / (2 * π) := by
  rw [fm, if_neg (by decide), if_pos rfl, jf, mkB', mkB, LinearMap.mk₂_apply]
theorem fm_w {k : ℕ} (h1 : k ≠ 1) (h2 : k ≠ 2) (f g : TS) : fm k f g = ∫ x, wt k x * (f.1 x * g.1 x) := by
  simp only [fm, h1, h2, if_false]; /-> ⊢ ((wf (wt k) ⋯) f) g = ∫ (x : Space), wt k x * (↑f x * ↑g x) -/ rfl
theorem fm_zero (f g : TS) : fm 0 f g = ∫ x, f.1 x * g.1 x := by
  rw [fm_w (by decide) (by decide)]; /-> ⊢ ∫ (x : Space), wt 0 x * (↑f x * ↑g x) = ∫ (x : Space), ↑f x * ↑g x -/ simp [wt]

theorem fm_symm (k : ℕ) (f g : TS) : fm k f g = fm k g f := by
  by_cases h1 : k = 1
  --> h1 : k = 1
  · rw [h1, fm_one, fm_one, kin_symm]
  --> h1 : ¬k = 1
  by_cases h2 : k = 2
  --> h2 : k = 2
  · rw [h2, fm_two, fm_two]; congr 1
    --> ⊢ ∫ (x : Space) (z : Space), ↑f x * ↑g z / ‖x - z‖ = ∫ (x : Space) (z : Space), ↑g x * ↑f z / ‖x - z‖
    rw [integral_integral_swap (Electrostatics.integrable (TS.tr f).rapid (TS.tr g).rapid)]
    --> ⊢ ∫ (y : Space) (x : Space), ↑f x * ↑g y / ‖x - y‖ = ∫ (x : Space) (z : Space), ↑g x * ↑f z / ‖x - z‖
    congr 1; ext x; congr 1; ext y; rw [mul_comm, norm_sub_rev]
  --> h2 : ¬k = 2
  rw [fm_w h1 h2, fm_w h1 h2]; /-> ⊢ ∫ (x : Space), wt k x * (↑f x * ↑g x) = ∫ (x : Space), wt k x * (↑g x * ↑f x) -/ simp only [mul_comm]

theorem f0_eq {x : ℝ} (hx : 0 ≤ x) : lo_f0 x = boys 0 x := by
  unfold lo_f0
  --> ⊢ (if x < 1e-8 then boys 0 x else √π / (2 * √x) * erf √x) = boys 0 x
  split_ifs with h
  --> h : x < 1e-8  ⊢ boys 0 x = boys 0 x
  · rfl
  --> h : ¬x < 1e-8  ⊢ √π / (2 * √x) * erf √x = boys 0 x
  have hx : 0 < x := by norm_num at h; /-> h : 1 / 100000000 ≤ x -/ linarith
  have hs : 0 < √x := sqrt_pos.2 hx
  have hp : 0 < √π := sqrt_pos.2 pi_pos
  have := intervalIntegral.integral_comp_mul_left (fun t => exp (-t ^ 2)) (a := 0) (b := 1) hs.ne'
  --> this : ∫ (x_1 : ℝ) in 0..1, rexp (-(√x * x_1) ^ 2) = (√x)⁻¹ • ∫ (x : ℝ) in √x * 0..√x * 1, rexp (-x ^ 2)
  simp only [mul_pow, sq_sqrt hx.le, mul_zero, mul_one, smul_eq_mul] at this
  --> this : ∫ (x_1 : ℝ) in 0..1, rexp (-(x * x_1 ^ 2)) = (√x)⁻¹ * ∫ (x : ℝ) in 0..√x, rexp (-x ^ 2)
  simp only [boys, Numerics.erf, mul_zero, pow_zero, one_mul, neg_mul, this]
  field_simp

def cen (a b : ℝ) (A B : Space) : Space :=
  !₂[(a * A 0 + b * B 0) / (a + b), (a * A 1 + b * B 1) / (a + b), (a * A 2 + b * B 2) / (a + b)]

def dd (a b : ℝ) (A B : Space) : ℝ := a * b / (a + b) * ((A 0 - B 0) ^ 2 + (A 1 - B 1) ^ 2 + (A 2 - B 2) ^ 2)

theorem G_mul {a b : ℝ} (ha : 0 < a) (hb : 0 < b) (A B x : Space) :
    G a A x * G b B x = exp (-dd a b A B) * G (a + b) (cen a b A B) x := by
  simp only [G, ← exp_add, nsq, dd]
  --> ⊢ rexp (-a * ((x - A).ofLp 0 ^ 2 + (x - A).ofLp 1 ^ 2 + (x - A).ofLp 2 ^ 2) + -b * ((x - B).ofLp 0 ^ 2 + (x - B).ofLp 1 ^ 2 + (x - B).ofLp 2 ^ 2)) = rexp (-(a * b / (a + b) * ((A.ofLp 0 - B.ofLp 0) ^ 2 + (A.ofLp 1 - B.ofLp 1) ^ 2 + (A.ofLp 2 - B.ofLp 2) ^ 2)) + -(a + b) * ((x - cen a b A B).ofLp 0 ^ 2 + (x - cen a b A B).ofLp 1 ^ 2 + (x - cen a b A B).ofLp 2 ^ 2))
  congr 1
  --> ⊢ -a * ((x - A).ofLp 0 ^ 2 + (x - A).ofLp 1 ^ 2 + (x - A).ofLp 2 ^ 2) + -b * ((x - B).ofLp 0 ^ 2 + (x - B).ofLp 1 ^ 2 + (x - B).ofLp 2 ^ 2) = -(a * b / (a + b) * ((A.ofLp 0 - B.ofLp 0) ^ 2 + (A.ofLp 1 - B.ofLp 1) ^ 2 + (A.ofLp 2 - B.ofLp 2) ^ 2)) + -(a + b) * ((x - cen a b A B).ofLp 0 ^ 2 + (x - cen a b A B).ofLp 1 ^ 2 + (x - cen a b A B).ofLp 2 ^ 2)
  simp [cen]
  --> ⊢ -(a * ((x.ofLp 0 - A.ofLp 0) ^ 2 + (x.ofLp 1 - A.ofLp 1) ^ 2 + (x.ofLp 2 - A.ofLp 2) ^ 2)) + -(b * ((x.ofLp 0 - B.ofLp 0) ^ 2 + (x.ofLp 1 - B.ofLp 1) ^ 2 + (x.ofLp 2 - B.ofLp 2) ^ 2)) = … + (-b + -a) * ((x.ofLp 0 - (a * A.ofLp 0 + b * B.ofLp 0) / (a + b)) ^ 2 + (x.ofLp 1 - (a * A.ofLp 1 + b * B.ofLp 1) / (a + b)) ^ 2 + (x.ofLp 2 - (a * A.ofLp 2 + b * B.ofLp 2) / (a + b)) ^ 2)
  field_simp
  --> ⊢ (… + …) * (a + b) ^ 2 = -(a * b * (a + b) * …) + (-b + -a) * ((x.ofLp 0 * (a + b) - (a * A.ofLp 0 + b * B.ofLp 0)) ^ 2 + (x.ofLp 1 * (a + b) - (a * A.ofLp 1 + b * B.ofLp 1)) ^ 2 + (x.ofLp 2 * (a + b) - (a * A.ofLp 2 + b * B.ofLp 2)) ^ 2)
  ring

theorem mom2 {p : ℝ} (hp : 0 < p) (P : Space) (k : Fin 3) (α β γ : ℝ) :
    ∫ x, (α * x k ^ 2 + β * x k + γ) * G p P x = (α * (P k ^ 2 + 1 / (2 * p)) + β * P k + γ) * (π / p * √(π / p)) := by
  have hG := trial_G hp P
  --> hG : Trial (G p P)
  have ht : Trial fun x => (α * x k + (β + α * P k)) * G p P x := by fun_prop
  have h := integral_pd ht (unit k)
  --> h : ∫ (x : Space), pd (unit k) (fun x => (α * x.ofLp k + (β + α * P.ofLp k)) * G p P x) x = 0
  simp only [pd_lin_G] at h
  --> h : ∫ (x : Space), (α - 2 * p * (x.ofLp k - P.ofLp k) * (α * x.ofLp k + (β + α * P.ofLp k))) * G p P x = 0
  have e : ∀ x, (α * x k ^ 2 + β * x k + γ) * G p P x = (α * (P k ^ 2 + 1 / (2 * p)) + β * P k + γ) * G p P x +
      (-1 / (2 * p)) * ((α - 2 * p * (x k - P k) * (α * x k + (β + α * P k))) * G p P x) := fun x => by field_simp; /-> x : Space  ⊢ (x.ofLp k * (α * x.ofLp k + β) + γ) * G p P x * 2 * p = G p P x * (α * (P.ofLp k ^ 2 * 2 * p + 1) + β * P.ofLp k * 2 * p + γ * 2 * p + -(α - 2 * p * (x.ofLp k - P.ofLp k) * (α * x.ofLp k + (β + α * P.ofLp k)))) -/ ring
  simp only [e]
  --> ⊢ ∫ (x : Space), … * G p P x + -1 / (2 * p) * ((α - 2 * p * (x.ofLp k - P.ofLp k) * (α * x.ofLp k + (β + α * P.ofLp k))) * G p P x) = (α * (P.ofLp k ^ 2 + 1 / (2 * p)) + β * P.ofLp k + γ) * (π / p * √(π / p))
  have h2 := int_G hp P
  --> h2 : ∫ (x : Space), G p P x = π / p * √(π / p)
  generalize G p P = g at *
  --> g : Space → ℝ;  hG : Trial g;  ht : Trial fun x => (α * x.ofLp k + (β + α * P.ofLp k)) * g x
  --> h : ∫ (x : Space), (α - 2 * p * (x.ofLp k - P.ofLp k) * (α * x.ofLp k + (β + α * P.ofLp k))) * g x = 0
  --> e : ∀ (x : Space), … * g x = … * g x + -1 / (2 * p) * (… * g x)
  --> h2 : ∫ (x : Space), g x = π / p * √(π / p)  ⊢ ∫ (x : Space), … * g x + -1 / (2 * p) * (… * g x) = …
  rw [integral_add (Rapid.integrable (by fun_prop)) (Rapid.integrable (by fun_prop)), integral_const_mul, integral_const_mul, h, h2]
  --> ⊢ … + -1 / (2 * p) * 0 = (α * (P.ofLp k ^ 2 + 1 / (2 * p)) + β * P.ofLp k + γ) * (π / p * √(π / p))
  ring

theorem G_herm (p : ℝ) (P x : Space) : G p P x = hermiteGauss p 0 (P - x) := by
  rw [hermiteGauss_zero, G, norm_sub_rev]

theorem z3 : (0 : Fin 3 → ℕ) = ![0, 0, 0] := by ext i; fin_cases i <;> rfl

theorem gd0 (p x : ℝ) : qm_gauss_derivative 0 p x = 1 := by rw [qm_gauss_derivative]; simp
theorem gd1 (p x : ℝ) : qm_gauss_derivative 1 p x = -2 * p * x := by rw [qm_gauss_derivative]; simp
theorem gd2 (p x : ℝ) : qm_gauss_derivative 2 p x = -2 * p * (x * (-2 * p * x) + 1) := by
  rw [qm_gauss_derivative]; simp [gd0, gd1]

theorem mom_r {p : ℝ} (hp : 0 < p) (P C : Space) :
    ∫ x, ‖x - C‖ * G p P x = π / p ^ 2 * ((2 * (p * ‖P - C‖ ^ 2) + 1) * boys 0 (p * ‖P - C‖ ^ 2) + exp (-(p * ‖P - C‖ ^ 2))) := by
  set d := P - C with hd
  --> ⊢ ∫ (x : Space), ‖x - C‖ * G p P x = π / p ^ 2 * ((2 * (p * ‖d‖ ^ 2) + 1) * boys 0 (p * ‖d‖ ^ 2) + rexp (-(p * ‖d‖ ^ 2)))
  let l : Fin 7 → Fin 3 → ℕ := ![![0,0,0], ![0+1,0,0], ![0,0+1,0], ![0,0,0+1], ![0+1+1,0,0], ![0,0+1+1,0], ![0,0,0+1+1]]
  let c : Fin 7 → ℝ := ![‖d‖ ^ 2 + 3 / (2 * p), d 0 / p, d 1 / p, d 2 / p, 1 / (4 * p ^ 2), 1 / (4 * p ^ 2), 1 / (4 * p ^ 2)]
  have e : ∀ x, ‖x - C‖ * G p P x = ∑ i, c i * (1 / ‖x - C‖ * hermiteGauss p (l i) (P - x)) := by
    intro x
    --> x : Space
    have h1 : ‖x - C‖ = 1 / ‖x - C‖ * ‖x - C‖ ^ 2 := by
      by_cases h : ‖x - C‖ = 0
      --> h : ‖x - C‖ = 0
      · simp [h]
      --> h : ¬‖x - C‖ = 0
      · field_simp
    conv_lhs => rw [h1]
    --> ⊢ 1 / ‖x - C‖ * ‖x - C‖ ^ 2 * G p P x = ∑ i, c i * (1 / ‖x - C‖ * hermiteGauss p (l i) (P - x))
    generalize 1 / ‖x - C‖ = w
    --> w : ℝ  ⊢ w * ‖x - C‖ ^ 2 * G p P x = ∑ i, c i * (w * hermiteGauss p (l i) (P - x))
    rw [G, norm_sub_rev x P]
    --> ⊢ w * ‖x - C‖ ^ 2 * rexp (-p * ‖P - x‖ ^ 2) = ∑ i, c i * (w * hermiteGauss p (l i) (P - x))
    simp only [hermiteGauss]
    --> ⊢ … = ∑ x_1, c x_1 * (w * ((∏ x_2, qm_gauss_derivative (l x_1 x_2) p ((P - x).ofLp x_2)) * rexp (-p * ‖P - x‖ ^ 2)))
    generalize exp (-p * ‖P - x‖ ^ 2) = g
    --> g : ℝ
    --> ⊢ w * ‖x - C‖ ^ 2 * g = ∑ x_1, c x_1 * (w * ((∏ x_2, qm_gauss_derivative (l x_1 x_2) p ((P - x).ofLp x_2)) * g))
    simp [Fin.sum_univ_succ, Fin.prod_univ_three, l, c, nsq, hd, gd0, gd1, gd2]
    field_simp
    ring
  simp only [e]
  --> ⊢ ∫ (x : Space), ∑ i, c i * (1 / ‖x - C‖ * hermiteGauss p (l i) (P - x)) = …
  rw [integral_finsetSum _ fun i _ => by
    --> i : Fin 7;  x✝ : i ∈ univ
    --> ⊢ Integrable (fun x => c i * (1 / ‖x - C‖ * hermiteGauss p (l i) (P - x))) volume
    have := HermiteGaussian.rapid (l := l i) (P := P) hp
    --> this : Rapid fun x => hermiteGauss p (l i) (P - x)
    exact (Decays.integrable (f := fun x => 1 / ‖x - C‖ * (fun x => hermiteGauss p (l i) (P - x)) x) (by
      --> ⊢ Decays fun x => 1 / ‖x - C‖ * (fun x => hermiteGauss p (l i) (P - x)) x
      generalize (fun x => hermiteGauss p (l i) (P - x)) = g at *; fun_prop)).const_mul _]
  --> ⊢ ∑ i, ∫ (a : Space), c i * (1 / ‖a - C‖ * hermiteGauss p (l i) (P - a)) = …
  simp only [integral_const_mul, hermiteGauss_coulomb hp, ← hd]
  --> ⊢ ∑ x, c x * (2 * π / p * hermiteCoulomb 0 p (l x) d) = …
  simp only [Fin.sum_univ_succ, l, c, Matrix.cons_val_zero, Matrix.cons_val_succ, Fin.sum_univ_zero]
  simp only [hermiteCoulomb_succ_x, hermiteCoulomb_succ_y, hermiteCoulomb_succ_z]
  simp only [Nat.add_sub_cancel, Nat.zero_sub, Nat.sub_self, hermiteCoulomb_zero, nsq]
  have b0 := boys_succ 0 (p * (d 0 ^ 2 + d 1 ^ 2 + d 2 ^ 2))
  --> b0 : (2 * ↑0 + 1) * boys 0 (p * (d.ofLp 0 ^ 2 + d.ofLp 1 ^ 2 + d.ofLp 2 ^ 2)) = 2 * (p * (d.ofLp 0 ^ 2 + d.ofLp 1 ^ 2 + d.ofLp 2 ^ 2)) * boys (0 + 1) (p * (d.ofLp 0 ^ 2 + d.ofLp 1 ^ 2 + d.ofLp 2 ^ 2)) + rexp (-(p * (d.ofLp 0 ^ 2 + d.ofLp 1 ^ 2 + d.ofLp 2 ^ 2)))
  --> ⊢ (long)
  have b1 := boys_succ 1 (p * (d 0 ^ 2 + d 1 ^ 2 + d 2 ^ 2))
  --> b1 : (2 * ↑1 + 1) * boys 1 (p * (d.ofLp 0 ^ 2 + d.ofLp 1 ^ 2 + d.ofLp 2 ^ 2)) = 2 * (p * (d.ofLp 0 ^ 2 + d.ofLp 1 ^ 2 + d.ofLp 2 ^ 2)) * boys (1 + 1) (p * (d.ofLp 0 ^ 2 + d.ofLp 1 ^ 2 + d.ofLp 2 ^ 2)) + rexp (-(p * (d.ofLp 0 ^ 2 + d.ofLp 1 ^ 2 + d.ofLp 2 ^ 2)))
  --> ⊢ (long)
  norm_num at b0 b1 ⊢
  --> b0 : … = … * boys 1 … + …;  b1 : 3 * … = … * boys 2 … + …  ⊢ (long)
  generalize boys 0 _ = F0 at *
  --> F0 : ℝ
  --> b0 : F0 = 2 * (p * (d.ofLp 0 ^ 2 + d.ofLp 1 ^ 2 + d.ofLp 2 ^ 2)) * boys 1 (p * (d.ofLp 0 ^ 2 + d.ofLp 1 ^ 2 + d.ofLp 2 ^ 2)) + rexp (-(p * (d.ofLp 0 ^ 2 + d.ofLp 1 ^ 2 + d.ofLp 2 ^ 2)))
  --> ⊢ (long)
  generalize boys 1 _ = F1 at *
  --> F1 : ℝ
  --> b1 : 3 * F1 = 2 * (p * (d.ofLp 0 ^ 2 + d.ofLp 1 ^ 2 + d.ofLp 2 ^ 2)) * boys 2 (p * (d.ofLp 0 ^ 2 + d.ofLp 1 ^ 2 + d.ofLp 2 ^ 2)) + rexp (-(p * (d.ofLp 0 ^ 2 + d.ofLp 1 ^ 2 + d.ofLp 2 ^ 2)))
  --> b0 : F0 = … * F1 + …  ⊢ (long)
  generalize boys 2 _ = F2 at *
  --> F2 : ℝ;  b1 : 3 * F1 = … * F2 + …  ⊢ (long)
  generalize exp (-(p * (d 0 ^ 2 + d 1 ^ 2 + d 2 ^ 2))) = ex at *
  --> ex : ℝ;  b0 : F0 = 2 * (p * (d.ofLp 0 ^ 2 + d.ofLp 1 ^ 2 + d.ofLp 2 ^ 2)) * F1 + ex
  --> b1 : 3 * F1 = 2 * (p * (d.ofLp 0 ^ 2 + d.ofLp 1 ^ 2 + d.ofLp 2 ^ 2)) * F2 + ex  ⊢ (long)
  linear_combination (norm := (field_simp; ring)) (2 * π / p ^ 2) * b0 - (π / p ^ 2) * b1

theorem mom_eq {p : ℝ} (hp : 0 < p) (P : Space) (k : ℕ) : ∫ x, wt k x * G p P x = lo_mom k p (P 0) (P 1) (P 2) := by
  have hx : p * ((P 0 - lo_nx (k % 3)) ^ 2 + (P 1 - lo_ny (k % 3)) ^ 2 + P 2 ^ 2) = p * ‖P - nuc (k % 3)‖ ^ 2 := by
    simp [nsq, nuc]
  have h1 := fun k => mom2 hp P k 0 1 0
  --> h1 : ∀ (k : Fin 3), ∫ (x : Space), (0 * x.ofLp k ^ 2 + 1 * x.ofLp k + 0) * G p P x = (0 * (P.ofLp k ^ 2 + 1 / (2 * p)) + 1 * P.ofLp k + 0) * (π / p * √(π / p))
  have h2 := fun k => mom2 hp P k 1 0 0
  --> h2 : ∀ (k : Fin 3), ∫ (x : Space), (1 * x.ofLp k ^ 2 + 0 * x.ofLp k + 0) * G p P x = (1 * (P.ofLp k ^ 2 + 1 / (2 * p)) + 0 * P.ofLp k + 0) * (π / p * √(π / p))
  simp only [zero_mul, one_mul, zero_add, add_zero] at h1 h2
  --> h1 : ∀ (k : Fin 3), ∫ (x : Space), x.ofLp k * G p P x = P.ofLp k * (π / p * √(π / p))
  --> h2 : ∀ (k : Fin 3), ∫ (x : Space), x.ofLp k ^ 2 * G p P x = (P.ofLp k ^ 2 + 1 / (2 * p)) * (π / p * √(π / p))
  simp only [lo_mom, wt, hx]
  rw [f0_eq (by positivity)]
  split_ifs
  --> h✝ : k < 3  ⊢ ∫ (x : Space), (fun x => 1) x * G p P x = π / p * √(π / p)
  · simp only [one_mul]; /-> ⊢ ∫ (x : Space), G p P x = π / p * √(π / p) -/ exact int_G hp P
  --> h✝¹ : ¬k < 3;  h✝ : k < 6
  --> ⊢ ∫ (x : Space), (fun x => 1 / ‖x - nuc (k % 3)‖) x * G p P x = 2 * π / p * boys 0 (p * ‖P - nuc (k % 3)‖ ^ 2)
  · simp only [G_herm, hermiteGauss_coulomb hp]; rw [z3, hermiteCoulomb_zero, nsq]; /-> ⊢ 2 * π / p * ((-2 * p) ^ 0 * boys 0 (p * ((P - nuc (k % 3)).ofLp 0 ^ 2 + (P - nuc (k % 3)).ofLp 1 ^ 2 + (P - nuc (k % 3)).ofLp 2 ^ 2))) = 2 * π / p * boys 0 (p * ((P - nuc (k % 3)).ofLp 0 ^ 2 + (P - nuc (k % 3)).ofLp 1 ^ 2 + (P - nuc (k % 3)).ofLp 2 ^ 2)) -/ simp
  --> h✝² : ¬k < 3;  h✝¹ : ¬k < 6;  h✝ : k < 9
  --> ⊢ ∫ (x : Space), (fun x => ‖x - nuc (k % 3)‖) x * G p P x = π / p ^ 2 * ((2 * (p * ‖P - nuc (k % 3)‖ ^ 2) + 1) * boys 0 (p * ‖P - nuc (k % 3)‖ ^ 2) + rexp (-(p * ‖P - nuc (k % 3)‖ ^ 2)))
  · exact mom_r hp P _
  --> h✝³ : ¬k < 3;  h✝² : ¬k < 6;  h✝¹ : ¬k < 9;  h✝ : k = 9
  --> ⊢ ∫ (x : Space), (fun x => ‖x‖ ^ 2) x * G p P x = π / p * √(π / p) * (P.ofLp 0 ^ 2 + P.ofLp 1 ^ 2 + P.ofLp 2 ^ 2 + 3 / (2 * p))
  · have hi : ∀ k, Integrable fun x => x k ^ 2 * G p P x := fun k => by
      --> hx : p * ((P.ofLp 0 - lo_nx (k✝ % 3)) ^ 2 + (P.ofLp 1 - lo_ny (k✝ % 3)) ^ 2 + P.ofLp 2 ^ 2) = p * ‖P - nuc (k✝ % 3)‖ ^ 2
      --> h✝³ : ¬k✝ < 3;  h✝² : ¬k✝ < 6;  h✝¹ : ¬k✝ < 9;  h✝ : k✝ = 9;  k : Fin 3
      --> ⊢ Integrable (fun x => x.ofLp k ^ 2 * G p P x) volume
      have := trial_G hp P
      --> this : Trial (G p P)
      generalize G p P = g at *
      --> g : Space → ℝ;  h1 : ∀ (k : Fin 3), ∫ (x : Space), x.ofLp k * g x = P.ofLp k * (π / p * √(π / p))
      --> h2 : ∀ (k : Fin 3), ∫ (x : Space), x.ofLp k ^ 2 * g x = (P.ofLp k ^ 2 + 1 / (2 * p)) * (π / p * √(π / p))
      --> this : Trial g  ⊢ Integrable (fun x => x.ofLp k ^ 2 * g x) volume
      exact Rapid.integrable (by fun_prop)
    simp only [nsq, add_mul]
    --> ⊢ ∫ (x : Space), x.ofLp 0 ^ 2 * G p P x + x.ofLp 1 ^ 2 * G p P x + x.ofLp 2 ^ 2 * G p P x = …
    rw [integral_add ((hi 0).fun_add (hi 1)) (hi 2), integral_add (hi 0) (hi 1), h2, h2, h2]; /-> ⊢ (P.ofLp 0 ^ 2 + 1 / (2 * p)) * (π / p * √(π / p)) + (P.ofLp 1 ^ 2 + 1 / (2 * p)) * (π / p * √(π / p)) + (P.ofLp 2 ^ 2 + 1 / (2 * p)) * (π / p * √(π / p)) = … -/ ring
  --> h✝⁴ : ¬k < 3;  h✝³ : ¬k < 6;  h✝² : ¬k < 9;  h✝¹ : ¬k = 9;  h✝ : k = 10
  --> ⊢ ∫ (x : Space), (fun x => x.ofLp 0) x * G p P x = π / p * √(π / p) * P.ofLp 0
  all_goals (rw [h1]; ring)

def GT {a : ℝ} (ha : 0 < a) (A : Space) : TS := ⟨G a A, trial_G ha A⟩

theorem prim_eq {a b : ℝ} (ha : 0 < a) (hb : 0 < b) (A B : Space) (k : ℕ) :
    fm k (GT ha A) (GT hb B) = lo_prim k a (A 0) (A 1) (A 2) b (B 0) (B 1) (B 2) := by
  have hp := add_pos ha hb
  --> hp : 0 < a + b
  simp only [lo_prim]
  split_ifs with h1 h2
  --> h1 : k = 1
  --> ⊢ ((fm k) (GT ha A)) (GT hb B) = rexp (-(a * b / (a + b) * ((A.ofLp 0 - B.ofLp 0) ^ 2 + (A.ofLp 1 - B.ofLp 1) ^ 2 + (A.ofLp 2 - B.ofLp 2) ^ 2))) * (π / (a + b) * √(π / (a + b))) * (a * b / (a + b)) * (3 - 2 * (a * b / (a + b) * ((A.ofLp 0 - B.ofLp 0) ^ 2 + (A.ofLp 1 - B.ofLp 1) ^ 2 + (A.ofLp 2 - B.ofLp 2) ^ 2)))
  · rw [h1, fm_one, kin_eq (TS.tr _) (TS.tr _)]
    --> ⊢ (∑ k, ∫ (x : Space), pd (unit k) (↑(GT ha A)) x * pd (unit k) (↑(GT hb B)) x) / 2 = …
    have e : ∀ k x, pd (unit k) (G a A) x * pd (unit k) (G b B) x = (4 * a * b * exp (-dd a b A B)) *
        ((1 * x k ^ 2 + (-A k - B k) * x k + A k * B k) * G (a + b) (cen a b A B) x) := by
      intro k x
      --> h1 : k✝ = 1;  k : Fin 3;  x : Space
      simp only [pd_G]
      --> ⊢ -2 * a * (x.ofLp k - A.ofLp k) * G a A x * (-2 * b * (x.ofLp k - B.ofLp k) * G b B x) = …
      linear_combination (4 * a * b * (x k - A k) * (x k - B k)) * G_mul ha hb A B x
    simp only [GT, e, integral_const_mul, mom2 hp, Fin.sum_univ_three, dd]
    generalize exp _ = ex
    --> ex : ℝ  ⊢ (long)
    generalize π / (a + b) * √(π / (a + b)) = s
    --> s : ℝ  ⊢ (long)
    simp [cen]
    field_simp
    ring
  --> h1 : ¬k = 1;  h2 : k = 2
  --> ⊢ ((fm k) (GT ha A)) (GT hb B) = π * √(π / (a + b)) / (a * b) * lo_f0 (a * b / (a + b) * ((A.ofLp 0 - B.ofLp 0) ^ 2 + (A.ofLp 1 - B.ofLp 1) ^ 2 + (A.ofLp 2 - B.ofLp 2) ^ 2))
  · rw [h2, fm_two, f0_eq (by positivity)]
    --> ⊢ (∫ (x : Space) (z : Space), ↑(GT ha A) x * ↑(GT hb B) z / ‖x - z‖) / (2 * π) = π * √(π / (a + b)) / (a * b) * boys 0 …
    simp only [GT, G_herm, hermiteGauss_repulsion ha hb, add_zero]
    --> ⊢ 2 * π ^ 2 * √(π / (a + b)) / (a * b) * ((-1) ^ (0 0 + 0 1 + 0 2) * hermiteCoulomb 0 (a * b / (a + b)) 0 (A - B)) / (2 * π) = …
    rw [z3, hermiteCoulomb_zero]
    --> ⊢ … * ((-1) ^ (![0, 0, 0] 0 + ![0, 0, 0] 1 + ![0, 0, 0] 2) * ((-2 * (a * b / (a + b))) ^ 0 * boys 0 (a * b / (a + b) * ((A - B).ofLp 0 ^ 2 + (A - B).ofLp 1 ^ 2 + (A - B).ofLp 2 ^ 2)))) / (2 * π) = …
    simp
    --> ⊢ … * … / (2 * π) = π * √(π / (a + b)) / (a * b) * boys 0 (a * b / (a + b) * ((A.ofLp 0 - B.ofLp 0) ^ 2 + (A.ofLp 1 - B.ofLp 1) ^ 2 + (A.ofLp 2 - B.ofLp 2) ^ 2))
    field_simp
  --> h1 : ¬k = 1;  h2 : ¬k = 2
  --> ⊢ ((fm k) (GT ha A)) (GT hb B) = rexp (-(a * b / (a + b) * ((A.ofLp 0 - B.ofLp 0) ^ 2 + (A.ofLp 1 - B.ofLp 1) ^ 2 + (A.ofLp 2 - B.ofLp 2) ^ 2))) * lo_mom k (a + b) ((a * A.ofLp 0 + b * B.ofLp 0) / (a + b)) ((a * A.ofLp 1 + b * B.ofLp 1) / (a + b)) ((a * A.ofLp 2 + b * B.ofLp 2) / (a + b))
  · rw [fm_w h1 h2]
    --> ⊢ ∫ (x : Space), wt k x * (↑(GT ha A) x * ↑(GT hb B) x) = …
    simp only [GT, G_mul ha hb, mul_left_comm (wt k _), integral_const_mul, mom_eq hp]
    --> ⊢ rexp (-dd a b A B) * lo_mom k (a + b) ((cen a b A B).ofLp 0) ((cen a b A B).ofLp 1) ((cen a b A B).ofLp 2) = …
    simp [cen, dd]

theorem ex_pos (p i : ℕ) : 0 < lo_ex p i := lt_max_of_lt_right (by norm_num)

/-- The basis functions. -/
def gb (p i : ℕ) : TS := lo_dg p i 4 • (GT (ex_pos p i) !₂[lo_dg p i 1, lo_dg p i 2, lo_dg p i 3] +
  lo_sg p • GT (ex_pos p i) !₂[lo_dg p i 1, lo_dg p i 2, -lo_dg p i 3])

theorem prim_refl (k : ℕ) (a a0 a1 a2 b b0 b1 b2 : ℝ) :
    lo_prim k a a0 a1 (-a2) b b0 b1 b2 = (if k < 12 then 1 else -1) * lo_prim k a a0 a1 a2 b b0 b1 (-b2) := by
  have e1 : (-a2 - b2) ^ 2 = (a2 - -b2) ^ 2 := by ring
  have e2 : (a * -a2 + b * b2) / (a + b) = -((a * a2 + b * -b2) / (a + b)) := by ring
  simp only [lo_prim, lo_mom, e1, e2, even_two, Even.neg_pow]
  split_ifs <;> first | omega | ring

theorem gb_el (k p i q j : ℕ) :
    fm k (gb p i) (gb q j) = (1 + (if k < 12 then 1 else -1) * lo_sg p * lo_sg q) / 2 * lo_el k p i q j := by
  simp only [gb, map_add, map_smul, LinearMap.add_apply, LinearMap.smul_apply, smul_eq_mul, prim_eq, lo_el]
  simp only [Matrix.cons_val, prim_refl, neg_neg]
  generalize (if k < 12 then (1:ℝ) else -1) = s
  --> s : ℝ  ⊢ (long)
  generalize lo_sg p = t
  --> t : ℝ  ⊢ (long)
  unfold lo_sg
  split_ifs <;> ring

theorem gb_same {k : ℕ} (hk : k < 12) (p i j : ℕ) : fm k (gb p i) (gb p j) = lo_el k p i p j := by
  rw [gb_el, if_pos hk]; unfold lo_sg; /-> ⊢ (1 + (1 * if p = 0 then 1 else -1) * if p = 0 then 1 else -1) / 2 * lo_el k p i p j = lo_el k p i p j -/ split_ifs <;> ring

theorem gb_diff {k : ℕ} (hk : k < 12) (i j : ℕ) : fm k (gb 0 i) (gb 1 j) = 0 := by
  rw [gb_el, if_pos hk]; /-> ⊢ (1 + 1 * lo_sg 0 * lo_sg 1) / 2 * lo_el k 0 i 1 j = 0 -/ simp [lo_sg]

theorem gb_z_same (p i j : ℕ) : fm 12 (gb p i) (gb p j) = 0 := by
  rw [gb_el, if_neg (by decide)]; unfold lo_sg; /-> ⊢ (1 + (-1 * if p = 0 then 1 else -1) * if p = 0 then 1 else -1) / 2 * lo_el 12 p i p j = 0 -/ split_ifs <;> ring

theorem gb_z_diff (i j : ℕ) : fm 12 (gb 0 i) (gb 1 j) = lo_el 12 0 i 1 j := by
  rw [gb_el]; /-> ⊢ (1 + (if 12 < 12 then 1 else -1) * lo_sg 0 * lo_sg 1) / 2 * lo_el 12 0 i 1 j = lo_el 12 0 i 1 j -/ simp [lo_sg]

theorem dual_T (y f : TS) : 2 * fm 0 y f ≤ fm 1 f f + fm 2 y y := by
  rw [fm_zero, fm_one, fm_two]; /-> ⊢ 2 * ∫ (x : Space), ↑y x * ↑f x ≤ kin ↑f ↑f + (∫ (x : Space) (z : Space), ↑y x * ↑y z / ‖x - z‖) / (2 * π) -/ exact kin_dual (TS.tr y) (TS.tr f)

theorem dual_W {c : ℕ} (hc : c < 3) (y f : TS) : 2 * fm 0 y f ≤ fm (3 + c) f f + fm (6 + c) y y := by
  rw [fm_zero, fm_w (by omega) (by omega), fm_w (by omega) (by omega)]
  --> ⊢ 2 * ∫ (x : Space), ↑y x * ↑f x ≤ (∫ (x : Space), wt (3 + c) x * (↑f x * ↑f x)) + ∫ (x : Space), wt (6 + c) x * (↑y x * ↑y x)
  obtain ⟨f, hf : Trial f⟩ := f
  --> f : Space → ℝ;  hf : Trial f
  --> ⊢ 2 * ∫ (x : Space), ↑y x * ↑⟨f, hf⟩ x ≤ (∫ (x : Space), wt (3 + c) x * (↑⟨f, hf⟩ x * ↑⟨f, hf⟩ x)) + …
  obtain ⟨y, hy : Trial y⟩ := y
  --> y : Space → ℝ;  hy : Trial y
  --> ⊢ 2 * ∫ (x : Space), ↑⟨y, hy⟩ x * ↑⟨f, hf⟩ x ≤ … + ∫ (x : Space), wt (6 + c) x * (↑⟨y, hy⟩ x * ↑⟨y, hy⟩ x)
  have e1 : wt (3 + c) = fun x => 1 / ‖x - nuc c‖ := by interval_cases c <;> rfl
  have e2 : wt (6 + c) = fun x => ‖x - nuc c‖ := by interval_cases c <;> rfl
  simp only [e1, e2]
  --> ⊢ 2 * ∫ (x : Space), y x * f x ≤ (∫ (x : Space), 1 / ‖x - nuc c‖ * (f x * f x)) + ∫ (x : Space), ‖x - nuc c‖ * (y x * y x)
  rw [← integral_const_mul, ← integral_add (by fun_prop) (by fun_prop)]
  --> ⊢ ∫ (a : Space), 2 * (y a * f a) ≤ ∫ (a : Space), 1 / ‖a - nuc c‖ * (f a * f a) + ‖a - nuc c‖ * (y a * y a)
  refine integral_mono_ae (by fun_prop) (by fun_prop) ?_
  --> ⊢ (fun a => 2 * (y a * f a)) ≤ᵐ[volume] fun a => 1 / ‖a - nuc c‖ * (f a * f a) + ‖a - nuc c‖ * (y a * y a)
  filter_upwards [Measure.ae_ne volume (nuc c)] with x hx
  --> x : Space;  hx : x ≠ nuc c
  --> ⊢ 2 * (y x * f x) ≤ 1 / ‖x - nuc c‖ * (f x * f x) + ‖x - nuc c‖ * (y x * y x)
  have h : 0 < ‖x - nuc c‖ := norm_pos_iff.2 (sub_ne_zero.2 hx)
  generalize ‖x - nuc c‖ = r at *
  --> r : ℝ;  h : 0 < r  ⊢ 2 * (y x * f x) ≤ 1 / r * (f x * f x) + r * (y x * y x)
  have : 1 / r * (f x * f x) + r * (y x * y x) - 2 * (y x * f x) = (f x - r * y x) ^ 2 / r := by field_simp; /-> ⊢ f x ^ 2 + r ^ 2 * y x ^ 2 - r * f x * y x * 2 = (f x - r * y x) ^ 2 -/ ring
  have : 0 ≤ (f x - r * y x) ^ 2 / r := by positivity
  linarith

theorem fm_W {c : ℕ} (hc : c < 3) (f g : TS) : fm (3 + c) f g = ∫ x, 1 / ‖x - nuc c‖ * (f.1 x * g.1 x) := by
  rw [fm_w (by omega) (by omega)]; /-> ⊢ ∫ (x : Space), wt (3 + c) x * (↑f x * ↑g x) = ∫ (x : Space), 1 / ‖x - nuc c‖ * (↑f x * ↑g x) -/ interval_cases c <;> rfl

theorem pos_S (f : TS) : 0 ≤ fm 0 f f := by rw [fm_zero]; /-> ⊢ 0 ≤ ∫ (x : Space), ↑f x * ↑f x -/ exact integral_nonneg fun _ => mul_self_nonneg _
theorem pos_W {c : ℕ} (hc : c < 3) (f : TS) : 0 ≤ fm (3 + c) f f := by
  rw [fm_W hc]; /-> ⊢ 0 ≤ ∫ (x : Space), 1 / ‖x - nuc c‖ * (↑f x * ↑f x) -/ exact integral_nonneg fun _ => mul_nonneg (by positivity) (mul_self_nonneg _)
theorem pos_T (f : TS) : 0 ≤ fm 1 f f := by
  rw [fm_one, kin_eq (TS.tr f) (TS.tr f)]
  --> ⊢ 0 ≤ (∑ k, ∫ (x : Space), pd (unit k) (↑f) x * pd (unit k) (↑f) x) / 2
  exact div_nonneg (sum_nonneg fun _ _ => integral_nonneg fun _ => mul_self_nonneg _) two_pos.le

end Lo
end
end

-- Module LOne
def LOne.Facts : Prop :=
  (∀ «P» : ℕ, «P» < Numerics.«lo_N» → (((Numerics.«lo_ix» «P») < (Numerics.«lo_n» (Numerics.«lo_par» «P»))) ∧ ((Numerics.«lo_orb» (Numerics.«lo_par» «P») (Numerics.«lo_ix» «P»)) = «P»))) ∧
  (∀ «p» : ℕ, «p» < (2 : ℕ) → (∀ «k» : ℕ, «k» < (Numerics.«lo_n» «p») → … (the rest restates the numerics in Lean)
section
noncomputable section
namespace Lo
open QM MeasureTheory Real Finset Filter Topology Numerics
--<
theorem lo_v_e (p t k j : ℕ) : lo_v p t k j = lo_v_f p t k j := by
  unfold lo_v lo_v_0 lo_v_1; /-> ⊢ (if p = 0 then lo_v_f 0 t k j else if p = 1 then lo_v_f 1 t k j else lo_v_f p t k j) = lo_v_f p t k j -/ split_ifs with h h <;> first | rfl | rw [h]
theorem lo_u_e (p c t l j : ℕ) : lo_u p c t l j = lo_u_f p c t l j := by
  unfold lo_u lo_u_0 lo_u_1; /-> ⊢ (if p = 0 then lo_u_f 0 c t l j else if p = 1 then lo_u_f 1 c t l j else lo_u_f p c t l j) = lo_u_f p c t l j -/ split_ifs with h h <;> first | rfl | rw [h]
theorem lo_gt_e (p k i j : ℕ) : lo_gt p k i j = lo_gt_f p k i j := by
  unfold lo_gt lo_gt_0 lo_gt_1; /-> ⊢ (if p = 0 then lo_gt_f 0 k i j else if p = 1 then lo_gt_f 1 k i j else lo_gt_f p k i j) = lo_gt_f p k i j -/ split_ifs with h h <;> first | rfl | rw [h]
theorem lo_g_e (p k i j : ℕ) : lo_g p k i j = lo_g_f p k i j := by
  unfold lo_g lo_g_0 lo_g_1; /-> ⊢ (if p = 0 then lo_g_f 0 k i j else if p = 1 then lo_g_f 1 k i j else lo_g_f p k i j) = lo_g_f p k i j -/ split_ifs with h h <;> first | rfl | rw [h]
theorem lo_sv_e (p t k i : ℕ) : lo_sv p t k i = lo_sv_f p t k i := by
  unfold lo_sv lo_sv_0 lo_sv_1; /-> ⊢ (if p = 0 then lo_sv_f 0 t k i else if p = 1 then lo_sv_f 1 t k i else lo_sv_f p t k i) = lo_sv_f p t k i -/ split_ifs with h h <;> first | rfl | rw [h]
theorem lo_um_e (p c m l i : ℕ) : lo_um p c m l i = lo_um_f p c m l i := by
  unfold lo_um lo_um_0 lo_um_1; /-> ⊢ (if p = 0 then lo_um_f 0 c m l i else if p = 1 then lo_um_f 1 c m l i else lo_um_f p c m l i) = lo_um_f p c m l i -/ split_ifs with h h <;> first | rfl | rw [h]
theorem lo_NN_e (p c a b : ℕ) : lo_NN p c a b = lo_NN_f p c a b := by
  unfold lo_NN lo_NN_0 lo_NN_1; /-> ⊢ (if p = 0 then lo_NN_f 0 c a b else if p = 1 then lo_NN_f 1 c a b else lo_NN_f p c a b) = lo_NN_f p c a b -/ split_ifs with h h <;> first | rfl | rw [h]
theorem lo_Y_e (p c l i : ℕ) : lo_Y p c l i = lo_Y_f p c l i := by
  unfold lo_Y lo_Y_0 lo_Y_1; /-> ⊢ (if p = 0 then lo_Y_f 0 c l i else if p = 1 then lo_Y_f 1 c l i else lo_Y_f p c l i) = lo_Y_f p c l i -/ split_ifs with h h <;> first | rfl | rw [h]
theorem lo_B_e (p t i j : ℕ) : lo_B p t i j = lo_B_f p t i j := by
  unfold lo_B lo_B_0 lo_B_1; /-> ⊢ (if p = 0 then lo_B_f 0 t i j else if p = 1 then lo_B_f 1 t i j else lo_B_f p t i j) = lo_B_f p t i j -/ split_ifs with h h <;> first | rfl | rw [h]
theorem lo_w_e (p t k i : ℕ) : lo_w p t k i = lo_w_f p t k i := by
  unfold lo_w lo_w_0 lo_w_1; /-> ⊢ (if p = 0 then lo_w_f 0 t k i else if p = 1 then lo_w_f 1 t k i else lo_w_f p t k i) = lo_w_f p t k i -/ split_ifs with h h <;> first | rfl | rw [h]
theorem lo_yb_e (p c a l : ℕ) : lo_yb p c a l = lo_yb_f p c a l := by
  unfold lo_yb lo_yb_0 lo_yb_1; split_ifs with h h <;> first | rfl | rw [h]
theorem lo_S_e (p a k : ℕ) : lo_S p a k = lo_S_f p a k := by
  unfold lo_S lo_S_0 lo_S_1; /-> ⊢ (if p = 0 then lo_S_f 0 a k else if p = 1 then lo_S_f 1 a k else lo_S_f p a k) = lo_S_f p a k -/ split_ifs with h h <;> first | rfl | rw [h]
theorem lo_kS_e (p a k : ℕ) : lo_kS p a k = lo_kS_f p a k := by
  unfold lo_kS lo_kS_0 lo_kS_1; /-> ⊢ (if p = 0 then lo_kS_f 0 a k else if p = 1 then lo_kS_f 1 a k else lo_kS_f p a k) = lo_kS_f p a k -/ split_ifs with h h <;> first | rfl | rw [h]
theorem lo_L_e (p a b : ℕ) : lo_L p a b = lo_L_f p a b := by
  unfold lo_L lo_L_0 lo_L_1; /-> ⊢ (if p = 0 then lo_L_f 0 a b else if p = 1 then lo_L_f 1 a b else lo_L_f p a b) = lo_L_f p a b -/ split_ifs with h h <;> first | rfl | rw [h]
theorem lo_xv_e (p t k i : ℕ) : lo_xv p t k i = lo_xv_f p t k i := by
  unfold lo_xv lo_xv_0 lo_xv_1; split_ifs with h h <;> first | rfl | rw [h]
-->
def av (n : ℕ) (u F : ℕ → ℝ) : ℝ := ∑ a ∈ range n, u a * F a
def QF (n : ℕ) (u : ℕ → ℝ) (M : ℕ → ℕ → ℝ) : ℝ := ∑ a ∈ range n, ∑ b ∈ range n, u a * M a b * u b
section
variable (n : ℕ) (u F F' : ℕ → ℝ) (M M' : ℕ → ℕ → ℝ) (c : ℝ) (s : Finset ℕ)
theorem av_add : av n u (fun a => F a + F' a) = av n u F + av n u F' := by simp [av, mul_add, sum_add_distrib]
theorem av_sub : av n u (fun a => F a - F' a) = av n u F - av n u F' := by simp [av, mul_sub]
theorem av_cmul : av n u (fun a => c * F a) = c * av n u F := by simp [av, mul_sum, mul_left_comm]
theorem av_sum : av n u (fun a => ∑ i ∈ s, M a i) = ∑ i ∈ s, av n u (fun a => M a i) := by
  simp only [av, mul_sum]; /-> ⊢ ∑ x ∈ range n, ∑ i ∈ s, u x * M x i = ∑ i ∈ s, ∑ x ∈ range n, u x * M x i -/ exact sum_comm
theorem QF_add : QF n u (fun a b => M a b + M' a b) = QF n u M + QF n u M' := by simp [QF, mul_add, add_mul, sum_add_distrib]
theorem QF_sub : QF n u (fun a b => M a b - M' a b) = QF n u M - QF n u M' := by simp [QF, mul_sub, sub_mul]
theorem QF_neg : QF n u (fun a b => - M a b) = - QF n u M := by simp [QF]
theorem QF_cmul : QF n u (fun a b => c * M a b) = c * QF n u M := by
  simp only [QF, mul_sum]; exact sum_congr rfl fun _ _ => sum_congr rfl fun _ _ => by ring
theorem QF_div : QF n u (fun a b => M a b / c) = QF n u M / c := by simp only [div_eq_inv_mul, QF_cmul]
theorem QF_sum (M : ℕ → ℕ → ℕ → ℝ) : QF n u (fun a b => ∑ i ∈ s, M a b i) = ∑ i ∈ s, QF n u (fun a b => M a b i) := by
  simp only [QF, mul_sum, sum_mul]; rw [sum_comm (s := s)]; exact sum_congr rfl fun _ _ => sum_comm
theorem QF_mul : QF n u (fun a b => F a * F' b) = av n u F * av n u F' := by
  simp only [QF, av, sum_mul_sum]; exact sum_congr rfl fun _ _ => sum_congr rfl fun _ _ => by ring
theorem QF_id : QF n u (fun a b => lo_id a b) = ∑ a ∈ range n, u a ^ 2 :=
  sum_congr rfl fun a ha => by norm_num [lo_id, mem_range.1 ha, sq]
theorem psd_QF {n : ℕ} {M : ℕ → ℕ → ℝ} (h : psd n M) (u : ℕ → ℝ) : 0 ≤ QF n u M := h u
theorem tri_sum (h : ∀ i j, M i j = M j i) : ∑ i ∈ range n, u i * ∑ j ∈ range (i + 1), (2 - lo_id i j) * M i j * u j = QF n u M := by
  induction n with
  --> ⊢ ∑ i ∈ range 0, u i * ∑ j ∈ range (i + 1), (2 - lo_id i j) * M i j * u j = QF 0 u M
  | zero => simp [QF]
  | succ n ih =>
    --> ih : ∑ i ∈ range n, u i * ∑ j ∈ range (i + 1), (2 - lo_id i j) * M i j * u j = QF n u M
    --> ⊢ ∑ i ∈ range (n + 1), u i * ∑ j ∈ range (i + 1), (2 - lo_id i j) * M i j * u j = QF (n + 1) u M
    rw [sum_range_succ, ih]
    --> ⊢ QF n u M + u n * ∑ j ∈ range (n + 1), (2 - lo_id n j) * M n j * u j = QF (n + 1) u M
    simp only [QF, sum_range_succ, sum_add_distrib, mul_add]
    --> ⊢ ∑ a ∈ range n, ∑ b ∈ range n, u a * M a b * u b + (u n * ∑ j ∈ range n, (2 - lo_id n j) * M n j * u j + u n * ((2 - lo_id n n) * M n n * u n)) = ∑ a ∈ range n, ∑ b ∈ range n, u a * M a b * u b + ∑ b ∈ range n, u n * M n b * u b + (∑ x ∈ range n, u x * M x n * u n + u n * M n n * u n)
    have : u n * ∑ j ∈ range n, (2 - lo_id n j) * M n j * u j = ∑ j ∈ range n, u j * M j n * u n + ∑ j ∈ range n, u n * M n j * u j := by
      rw [mul_sum, ← sum_add_distrib]
      --> ⊢ ∑ i ∈ range n, u n * ((2 - lo_id n i) * M n i * u i) = ∑ x ∈ range n, (u x * M x n * u n + u n * M n x * u x)
      refine sum_congr rfl fun j hj => ?_
      --> j : ℕ;  hj : j ∈ range n
      --> ⊢ u n * ((2 - lo_id n j) * M n j * u j) = u j * M j n * u n + u n * M n j * u j
      norm_num [lo_id, (mem_range.1 hj).ne', h j n]; /-> ⊢ u n * (2 * M n j * u j) = u j * M n j * u n + u n * M n j * u j -/ ring
    rw [this]; norm_num [lo_id]; /-> ⊢ … + (∑ j ∈ range n, u j * M j n * u n + ∑ j ∈ range n, u n * M n j * u j + u n * (M n n * u n)) = … + ∑ j ∈ range n, u n * M n j * u j + (∑ j ∈ range n, u j * M j n * u n + u n * M n n * u n) -/ ring
end

def cb (p : ℕ) (x : ℕ → ℝ) : TS := ∑ i ∈ range (lo_n p), x i • gb p i
theorem g_eq {k : ℕ} (hk : k < 12) (p i j : ℕ) : lo_g p k i j = fm k (gb p i) (gb p j) := by
  simp only [lo_g_e, lo_g_f, lo_gt_e, lo_gt_f]
  --> ⊢ (if i ≤ j then if i ≤ j then lo_el k p i p j else 0 else if j ≤ i then lo_el k p j p i else 0) = ((fm k) (gb p i)) (gb p j)
  split_ifs with h h'
  --> h : i ≤ j  ⊢ lo_el k p i p j = ((fm k) (gb p i)) (gb p j)
  · rw [gb_same hk]
  --> h : ¬i ≤ j;  h' : j ≤ i  ⊢ lo_el k p j p i = ((fm k) (gb p i)) (gb p j)
  · rw [fm_symm, gb_same hk]
  --> h : ¬i ≤ j;  h' : ¬j ≤ i  ⊢ 0 = ((fm k) (gb p i)) (gb p j)
  · omega
theorem cb_left (k p : ℕ) (x : ℕ → ℝ) (f : TS) : ∑ i ∈ range (lo_n p), x i * fm k (gb p i) f = fm k (cb p x) f := by
  simp [cb]
theorem cb_right (k p : ℕ) (x : ℕ → ℝ) (f : TS) : ∑ i ∈ range (lo_n p), fm k f (gb p i) * x i = fm k f (cb p x) := by
  simp [cb, mul_comm]
theorem g_mul {k : ℕ} (hk : k < 12) (p i : ℕ) (x : ℕ → ℝ) : ∑ j ∈ range (lo_n p), lo_g p k i j * x j = fm k (gb p i) (cb p x) := by
  simp only [g_eq hk, cb_right]
theorem cb_orth {k : ℕ} (hk : k < 12) (x y : ℕ → ℝ) : fm k (cb 0 x) (cb 1 y) = 0 := by simp [cb, gb_diff hk]
theorem cb_orth' {k : ℕ} (hk : k < 12) (x y : ℕ → ℝ) : fm k (cb 1 x) (cb 0 y) = 0 := by rw [fm_symm, cb_orth hk]
theorem cb_av (p n : ℕ) (u : ℕ → ℝ) (M : ℕ → ℕ → ℝ) : cb p (fun i => av n u fun a => M a i) = ∑ a ∈ range n, u a • cb p (M a) := by
  simp only [cb, av, sum_smul, smul_sum, smul_smul]; /-> ⊢ ∑ x ∈ range (lo_n p), ∑ i ∈ range n, (u i * M i x) • gb p x = ∑ a ∈ range n, ∑ x ∈ range (lo_n p), (u a * M a x) • gb p x -/ exact sum_comm

theorem surj {α β : Type} (s : Finset α) (t : Finset β) (hc : s.card = t.card) (M : α → β → ℝ)
    (h : ∀ x : α → ℝ, (∀ b ∈ t, ∑ a ∈ s, x a * M a b = 0) → ∑ a ∈ s, x a ^ 2 ≤ 0) (y : β → ℝ) :
    ∃ x : α → ℝ, ∀ b ∈ t, ∑ a ∈ s, x a * M a b = y b := by
  classical
  let A : (s → ℝ) →ₗ[ℝ] (t → ℝ) := Matrix.mulVecLin (Matrix.of fun b a => M a b)
  let ex : (s → ℝ) → α → ℝ := fun x a => if h : a ∈ s then x ⟨a, h⟩ else 0
  have e : ∀ x b (hb : b ∈ t), ∑ a ∈ s, ex x a * M a b = A x ⟨b, hb⟩ := by
    intro x b hb; rw [← sum_coe_sort]; /-> x : ↥s → ℝ;  b : β;  hb : b ∈ t  ⊢ ∑ i, ex x ↑i * M (↑i) b = A x ⟨b, hb⟩ -/ simp [A, ex, Matrix.mulVec, dotProduct, mul_comm]
  have hi : Function.Injective A := by
    rw [injective_iff_map_eq_zero]
    --> ⊢ ∀ (a : ↥s → ℝ), A a = 0 → a = 0
    intro x hx
    --> x : ↥s → ℝ;  hx : A x = 0  ⊢ x = 0
    have h1 := h (ex x) fun b hb => by rw [e x b hb, hx]; /-> b : β;  hb : b ∈ t  ⊢ 0 ⟨b, hb⟩ = 0 -/ rfl
    --> h1 : ∑ a ∈ s, ex x a ^ 2 ≤ 0
    ext a
    --> a : ↥s  ⊢ x a = 0 a
    have := (single_le_sum (f := fun a => ex x a ^ 2) (fun _ _ => sq_nonneg _) a.2).trans h1
    --> this : ex x ↑a ^ 2 ≤ 0
    simpa [ex] using this
  obtain ⟨x, hx⟩ := (LinearMap.injective_iff_surjective_of_finrank_eq_finrank (by simp [hc])).1 hi fun b => y b
  --> x : ↥s → ℝ;  hx : A x = fun b => y ↑b
  exact ⟨ex x, fun b hb => by rw [e x b hb, hx]⟩

def qq (c : ℕ) (U : TS) : ℝ := fm 1 U U - lo_z c * fm (3 + c) U U + lo_b c * fm 0 U U
def NN (c : ℕ) (U : ℕ → TS) : ℝ := qq c (U 0) + (fm 1 (U 0) (U 0) - 2 * fm 0 (U 1) (U 0) + fm 2 (U 1) (U 1) +
  lo_z c * (fm (3 + c) (U 0) (U 0) - 2 * fm 0 (U 2) (U 0) + fm (6 + c) (U 2) (U 2))) / lo_eta c
def UU (p c : ℕ) (x : ℕ → ℝ) (t : ℕ) : TS := cb p fun i => av (lo_k c p) x fun a => lo_u p c t a i
theorem NN_eq {c : ℕ} (hc : c < 3) (p : ℕ) (x : ℕ → ℝ) : QF (lo_k c p) x (fun a b => lo_NN p c a b) = NN c (UU p c x) := by
  have hk : ∀ m, lo_km c m < 12 := fun m => by unfold lo_km; /-> m : ℕ  ⊢ (if m = 0 then 1 else if m = 1 then 3 + c else if m = 2 then 0 else if m = 3 then 2 else 6 + c) < 12 -/ split_ifs <;> omega
  have : ∀ t m, QF (lo_k c p) x (fun a b => lo_uf p c t m a b) = fm (lo_km c m) (UU p c x t) (UU p c x (m - 2)) := by
    intro t m
    --> t m : ℕ
    simp only [lo_uf, QF_sum, QF_mul, lo_um_e, lo_um_f, av_sum, av_cmul]
    --> ⊢ (∑ x_1 ∈ range (lo_n p), (av (lo_k c p) x fun a => lo_u p c t a x_1) * ∑ x_2 ∈ range (lo_n p), lo_g p (lo_km c m) x_1 x_2 * av (lo_k c p) x fun a => lo_u p c (m - 2) a x_2) = …
    simp only [g_mul (hk m), cb_left, UU]
  simp only [lo_NN_e, lo_NN_f, QF_add, QF_sub, QF_div, QF_cmul, this]
  norm_num [NN, qq, lo_km]
theorem NN_add {c : ℕ} (hc : c < 3) (x y : ℕ → ℝ) : NN c (fun t => UU 0 c x t + UU 1 c y t) = NN c (UU 0 c x) + NN c (UU 1 c y) := by
  simp (disch := omega) only [NN, qq, UU, map_add, LinearMap.add_apply, cb_orth, cb_orth']
  ring

theorem hyd_fun {c : ℕ} (hc : c < 3) (hz : 0 < lo_z c) : ∃ φ : ℕ × ℤ × ℕ → TS →ₗ[ℝ] ℝ,
    ∀ f, (∀ q ∈ hydrogenShells (lo_m c), φ q f = 0) → 0 ≤ qq c f := by
  have : ∀ q, ∃ φ : TS →ₗ[ℝ] ℝ, q ∈ hydrogenShells (lo_m c) → ∀ f, φ f = ∫ x, hydrogenState (lo_z c) q (x - nuc c) * f.1 x := by
    intro q
    --> q : ℕ × ℤ × ℕ
    by_cases hq : q ∈ hydrogenShells (lo_m c)
    swap; /-> hq : q ∉ hydrogenShells (lo_m c) -/ exact ⟨0, fun h => (hq h).elim⟩
    --> hq : q ∈ hydrogenShells (lo_m c)
    have := trial_hydrogenState hz hq
    --> this : Trial (hydrogenState (lo_z c) q)
    refine ⟨⟨⟨fun f => ∫ x, hydrogenState (lo_z c) q (x - nuc c) * f.1 x, ?_⟩, ?_⟩, fun _ _ => rfl⟩
    --> ⊢ ∀ (x y : ↥TS), ∫ (x_1 : Space), hydrogenState (lo_z c) q (x_1 - nuc c) * ↑(x + y) x_1 = (∫ (x_1 : Space), hydrogenState (lo_z c) q (x_1 - nuc c) * ↑x x_1) + ∫ (x : Space), … * ↑y x
    · rintro ⟨f, hf : Trial f⟩ ⟨g, hg : Trial g⟩
      --> f : Space → ℝ;  hf : Trial f;  g : Space → ℝ;  hg : Trial g
      --> ⊢ ∫ (x : Space), … * ↑(⟨f, hf⟩ + ⟨g, hg⟩) x = (∫ (x : Space), hydrogenState (lo_z c) q (x - nuc c) * ↑⟨f, hf⟩ x) + ∫ (x : Space), hydrogenState (lo_z c) q (x - nuc c) * ↑⟨g, hg⟩ x
      show ∫ x, hydrogenState (lo_z c) q (x - nuc c) * (f x + g x) = (∫ x, hydrogenState (lo_z c) q (x - nuc c) * f x) + ∫ x, hydrogenState (lo_z c) q (x - nuc c) * g x
      rw [← integral_add (by fun_prop) (by fun_prop)]; /-> ⊢ … = ∫ (a : Space), hydrogenState (lo_z c) q (a - nuc c) * f a + hydrogenState (lo_z c) q (a - nuc c) * g a -/ simp only [mul_add]
    --> ⊢ ∀ (m : ℝ) (x : ↥TS), { toFun := fun f => …, map_add' := ⋯ }.toFun (m • x) = (RingHom.id ℝ) m • { toFun := fun f => ∫ (x : Space), hydrogenState (lo_z c) q (x - nuc c) * ↑f x, map_add' := ⋯ }.toFun x
    · rintro a ⟨f, hf⟩
      --> a : ℝ;  f : Space → ℝ;  hf : f ∈ TS  ⊢ … (a • ⟨f, hf⟩) = (RingHom.id ℝ) a • … ⟨f, hf⟩
      show ∫ x, hydrogenState (lo_z c) q (x - nuc c) * (a * f x) = a * ∫ x, hydrogenState (lo_z c) q (x - nuc c) * f x
      rw [← integral_const_mul]; /-> ⊢ … = ∫ (a_1 : Space), a * (hydrogenState (lo_z c) q (a_1 - nuc c) * f a_1) -/ simp only [mul_left_comm]
  choose φ hφ using this
  --> φ : ℕ × ℤ × ℕ → ↥TS →ₗ[ℝ] ℝ
  --> hφ : ∀ q ∈ hydrogenShells (lo_m c), ∀ (f : ↥TS), (φ q) f = ∫ (x : Space), hydrogenState (lo_z c) q (x - nuc c) * ↑f x
  refine ⟨φ, fun f hf => ?_⟩
  --> f : ↥TS;  hf : ∀ q ∈ hydrogenShells (lo_m c), (φ q) f = 0
  have h := hyd_trial hz (nuc c) (lo_m c) (TS.tr f) fun q hq => by rw [← hφ q hq, hf q hq]
  --> h : bohrLevel (lo_z c) (lo_m c) * ∫ (x : Space), ↑f x ^ 2 ≤ form₁ (fun x => -lo_z c / ‖x - nuc c‖) ↑f ↑f
  rw [form_split (by fun_prop) (TS.tr f) (TS.tr f), ← kin_eq (TS.tr f) (TS.tr f)] at h
  --> h : … ≤ kin ↑f ↑f + ∫ (x : Space), -lo_z c / ‖x - nuc c‖ * (↑f x * ↑f x)
  have e : ∫ x, -lo_z c / ‖x - nuc c‖ * (f.1 x * f.1 x) = -lo_z c * ∫ x, 1 / ‖x - nuc c‖ * (f.1 x * f.1 x) := by
    rw [← integral_const_mul]; congr 1; ext x; /-> x : Space  ⊢ -lo_z c / ‖x - nuc c‖ * (↑f x * ↑f x) = -lo_z c * (1 / ‖x - nuc c‖ * (↑f x * ↑f x)) -/ ring
  rw [qq, fm_one, fm_W hc, fm_zero, lo_b]
  --> ⊢ 0 ≤ (kin ↑f ↑f - lo_z c * ∫ (x : Space), 1 / ‖x - nuc c‖ * (↑f x * ↑f x)) + (lo_z c / (↑(lo_m c) + 1)) ^ 2 / 2 * ∫ (x : Space), ↑f x * ↑f x
  simp only [e, bohrLevel, sq] at h ⊢
  --> h : -(lo_z c / (↑(lo_m c) + 1) * (lo_z c / (↑(lo_m c) + 1))) / 2 * ∫ (x : Space), ↑f x * ↑f x ≤ kin ↑f ↑f + -lo_z c * ∫ (x : Space), 1 / ‖x - nuc c‖ * (↑f x * ↑f x)
  --> ⊢ 0 ≤ … + lo_z c / (↑(lo_m c) + 1) * (lo_z c / (↑(lo_m c) + 1)) / 2 * ∫ (x : Space), ↑f x * ↑f x
  linarith

theorem stage1 (F : LOne.Facts) {c : ℕ} (hc : c < 3) (f : TS) :
    0 ≤ (1 + lo_eta c) * fm 1 f f - lo_z c * (1 - lo_eta c) * fm (3 + c) f f + lo_b c * fm 0 f f +
      ∑ l ∈ range (lo_k c 0), fm 0 (cb 0 (lo_Y 0 c l)) f ^ 2 + ∑ l ∈ range (lo_k c 1), fm 0 (cb 1 (lo_Y 1 c l)) f ^ 2 := by
  obtain ⟨-, -, -, h1, -, h2, -⟩ := F
  --> h1 : ∀ c < 3, 0 < lo_z c ∧ 0 < lo_eta c ∧ 0 < lo_rho c ∧ lo_Z c + lo_Z c ^ 2 / lo_om (c + 1) ≤ lo_rho c * lo_z c * (1 - lo_eta c) ∧ lo_k c 0 + lo_k c 1 = ∑ l ∈ range (lo_m c), (2 * l + 1) * (lo_m c - l)
  --> h2 : ∀ p < 2, ∀ c < 3, psd (lo_k c p) fun a b => -lo_NN p c a b - lo_id a b
  obtain ⟨hz, he, -, -, hk⟩ := h1 c (by simpa using hc)
  --> hz : 0 < lo_z c;  he : 0 < lo_eta c
  --> hk : lo_k c 0 + lo_k c 1 = ∑ l ∈ range (lo_m c), (2 * l + 1) * (lo_m c - l)
  obtain ⟨φ, hφ⟩ := hyd_fun hc hz
  --> φ : ℕ × ℤ × ℕ → ↥TS →ₗ[ℝ] ℝ
  --> hφ : ∀ (f : ↥TS), (∀ q ∈ hydrogenShells (lo_m c), (φ q) f = 0) → 0 ≤ qq c f
  have hN : ∀ p < 2, ∀ x, NN c (UU p c x) + ∑ a ∈ range (lo_k c p), x a ^ 2 ≤ 0 := by
    intro p hp x
    --> p : ℕ;  hp : p < 2;  x : ℕ → ℝ
    have := psd_QF (h2 p (by simpa using hp) c (by simpa using hc)) x
    --> this : 0 ≤ QF (lo_k c p) x fun a b => -lo_NN p c a b - lo_id a b
    simp only [QF_sub, QF_neg, QF_id, NN_eq hc] at this; /-> this : 0 ≤ -NN c (UU p c x) - ∑ a ∈ range (lo_k c p), x a ^ 2 -/ linarith
  let B : ℕ ⊕ ℕ → TS := Sum.elim (fun a => cb 0 (lo_u 0 c 0 a)) (fun a => cb 1 (lo_u 1 c 0 a))
  let U : (ℕ ⊕ ℕ → ℝ) → ℕ → TS := fun x t => UU 0 c (fun a => x (.inl a)) t + UU 1 c (fun a => x (.inr a)) t
  have hB : ∀ x q, ∑ a ∈ (range (lo_k c 0)).disjSum (range (lo_k c 1)), x a * φ q (B a) = φ q (U x 0) := by
    intro x q; /-> x : ℕ ⊕ ℕ → ℝ;  q : ℕ × ℤ × ℕ -/ simp [sum_disjSum, U, UU, cb_av, B]
  have hU : ∀ x, NN c (U x) + (∑ a ∈ range (lo_k c 0), x (.inl a) ^ 2 + ∑ a ∈ range (lo_k c 1), x (.inr a) ^ 2) ≤ 0 := by
    intro x; simp only [U, NN_add hc]
    --> x : ℕ ⊕ ℕ → ℝ  ⊢ NN c (UU 0 c fun a => x (Sum.inl a)) + NN c (UU 1 c fun a => x (Sum.inr a)) + … ≤ 0
    linarith [hN 0 (by omega) fun a => x (.inl a), hN 1 (by omega) fun a => x (.inr a)]
  obtain ⟨x, hx⟩ := surj ((range (lo_k c 0)).disjSum (range (lo_k c 1))) (hydrogenShells (lo_m c)) (by
    --> ⊢ #((range (lo_k c 0)).disjSum (range (lo_k c 1))) = #(hydrogenShells (lo_m c))
    rw [card_disjSum, card_range, card_range, hk]
    --> ⊢ ∑ l ∈ range (lo_m c), (2 * l + 1) * (lo_m c - l) = #(hydrogenShells (lo_m c))
    have := sum_hydrogenShells (lo_m c) (fun _ => (1 : ℝ))
    --> this : ∑ q ∈ hydrogenShells (lo_m c), 1 = ∑ l ∈ range (lo_m c), ∑ k ∈ range (2 * l + 1), ∑ j ∈ range (lo_m c - l), 1
    simp only [sum_const, card_range, nsmul_eq_mul, mul_one] at this
    --> this : ↑(#(hydrogenShells (lo_m c))) = ∑ x ∈ range (lo_m c), ↑(2 * x + 1) * ↑(lo_m c - x)
    exact_mod_cast this.symm) (fun a q => φ q (B a)) (by
    --> ⊢ ∀ (x : ℕ ⊕ ℕ → ℝ), (∀ b ∈ hydrogenShells (lo_m c), ∑ a ∈ (range (lo_k c 0)).disjSum (range (lo_k c 1)), x a * (φ b) (B a) = 0) → ∑ a ∈ (range (lo_k c 0)).disjSum (range (lo_k c 1)), x a ^ 2 ≤ 0
    intro x hx
    --> x : ℕ ⊕ ℕ → ℝ
    --> hx : ∀ b ∈ hydrogenShells (lo_m c), ∑ a ∈ (range (lo_k c 0)).disjSum (range (lo_k c 1)), x a * (φ b) (B a) = 0
    simp only [hB] at hx
    --> hx : ∀ b ∈ hydrogenShells (lo_m c), (φ b) (U x 0) = 0
    have a1 := hφ _ hx
    --> a1 : 0 ≤ qq c (U x 0)
    have a2 := hU x
    --> a2 : NN c (U x) + (∑ a ∈ range (lo_k c 0), x (Sum.inl a) ^ 2 + ∑ a ∈ range (lo_k c 1), x (Sum.inr a) ^ 2) ≤ 0
    have a3 : qq c (U x 0) ≤ NN c (U x) := le_add_of_nonneg_right (div_nonneg (add_nonneg (by linarith [dual_T (U x 1) (U x 0)])
      (mul_nonneg hz.le (by linarith [dual_W hc (U x 2) (U x 0)]))) he.le)
    rw [sum_disjSum]; linarith) (fun q => φ q f)
  --> x : ℕ ⊕ ℕ → ℝ
  --> hx : ∀ b ∈ hydrogenShells (lo_m c), ∑ a ∈ (range (lo_k c 0)).disjSum (range (lo_k c 1)), x a * (φ b) (B a) = (φ b) f
  simp only [hB] at hx
  --> hx : ∀ b ∈ hydrogenShells (lo_m c), (φ b) (U x 0) = (φ b) f
  have a1 := hφ (f - U x 0) fun q hq => by rw [map_sub, hx q hq, sub_self]
  --> a1 : 0 ≤ qq c (f - U x 0)
  have a2 := hU x
  --> a2 : NN c (U x) + (∑ a ∈ range (lo_k c 0), x (Sum.inl a) ^ 2 + ∑ a ∈ range (lo_k c 1), x (Sum.inr a) ^ 2) ≤ 0
  have hY : ∀ p (x : ℕ → ℝ), 0 ≤ ∑ l ∈ range (lo_k c p), fm 0 (cb p (lo_Y p c l)) f ^ 2 + ∑ a ∈ range (lo_k c p), x a ^ 2 +
      2 * (fm 0 (UU p c x 1) f - lo_z c * fm 0 (UU p c x 2) f + lo_b c * fm 0 (UU p c x 0) f) := by
    intro p x
    --> hx : ∀ b ∈ hydrogenShells (lo_m c), (φ b) (U x✝ 0) = (φ b) f;  a1 : 0 ≤ qq c (f - U x✝ 0)
    --> a2 : NN c (U x✝) + (∑ a ∈ range (lo_k c 0), x✝ (Sum.inl a) ^ 2 + ∑ a ∈ range (lo_k c 1), x✝ (Sum.inr a) ^ 2) ≤ 0
    --> p : ℕ;  x : ℕ → ℝ
    have : ∀ l, cb p (lo_Y p c l) = cb p (lo_u p c 1 l) - lo_z c • cb p (lo_u p c 2 l) + lo_b c • cb p (lo_u p c 0 l) := by
      intro l; simp only [cb, lo_Y_e, lo_Y_f, smul_sum, smul_smul, ← sum_sub_distrib, ← sum_add_distrib]
      --> l : ℕ
      --> ⊢ ∑ x ∈ range (lo_n p), (lo_u p c 1 l x - lo_z c * lo_u p c 2 l x + lo_b c * lo_u p c 0 l x) • gb p x = ∑ x ∈ range (lo_n p), (lo_u p c 1 l x • gb p x - (lo_z c * lo_u p c 2 l x) • gb p x + (lo_b c * lo_u p c 0 l x) • gb p x)
      exact sum_congr rfl fun _ _ => by module
    simp only [UU, cb_av, map_sum, LinearMap.sum_apply, mul_sum, ← sum_sub_distrib, ← sum_add_distrib]
    --> ⊢ 0 ≤ ∑ x_1 ∈ range (lo_k c p), (((fm 0) (cb p (lo_Y p c x_1))) f ^ 2 + x x_1 ^ 2 + 2 * (((fm 0) (x x_1 • cb p (lo_u p c 1 x_1))) f - lo_z c * ((fm 0) (x x_1 • cb p (lo_u p c 2 x_1))) f + lo_b c * ((fm 0) (x x_1 • cb p (lo_u p c 0 x_1))) f))
    refine sum_nonneg fun l _ => le_of_le_of_eq (sq_nonneg (fm 0 (cb p (lo_Y p c l)) f + x l)) ?_
    --> hx : ∀ b ∈ hydrogenShells (lo_m c), (φ b) (U x✝¹ 0) = (φ b) f;  a1 : 0 ≤ qq c (f - U x✝¹ 0)
    --> a2 : NN c (U x✝¹) + (∑ a ∈ range (lo_k c 0), x✝¹ (Sum.inl a) ^ 2 + ∑ a ∈ range (lo_k c 1), x✝¹ (Sum.inr a) ^ 2) ≤ 0
    --> l : ℕ;  x✝ : l ∈ range (lo_k c p)
    --> ⊢ (((fm 0) (cb p (lo_Y p c l))) f + x l) ^ 2 = ((fm 0) (cb p (lo_Y p c l))) f ^ 2 + x l ^ 2 + 2 * (((fm 0) (x l • cb p (lo_u p c 1 l))) f - lo_z c * ((fm 0) (x l • cb p (lo_u p c 2 l))) f + lo_b c * ((fm 0) (x l • cb p (lo_u p c 0 l))) f)
    simp only [this, map_add, map_sub, map_smul, LinearMap.add_apply, LinearMap.sub_apply, LinearMap.smul_apply, smul_eq_mul]; ring
  have a3 := add_nonneg (hY 0 fun a => x (.inl a)) (hY 1 fun a => x (.inr a))
  have a4 : ∀ t, fm 0 (UU 0 c (fun a => x (.inl a)) t) f = fm 0 (U x t) f - fm 0 (UU 1 c (fun a => x (.inr a)) t) f := by simp [U]
  simp only [a4] at a3
  generalize U x = V at a1 a2 a3
  --> V : ℕ → ↥TS;  a1 : 0 ≤ qq c (f - V 0)
  --> a2 : NN c V + (∑ a ∈ range (lo_k c 0), x (Sum.inl a) ^ 2 + ∑ a ∈ range (lo_k c 1), x (Sum.inr a) ^ 2) ≤ 0
  have d1 := dual_T (V 1) (V 0 + lo_eta c • f)
  --> d1 : 2 * ((fm 0) (V 1)) (V 0 + lo_eta c • f) ≤ ((fm 1) (V 0 + lo_eta c • f)) (V 0 + lo_eta c • f) + ((fm 2) (V 1)) (V 1)
  have d2 := mul_le_mul_of_nonneg_left (dual_W hc (V 2) (V 0 - lo_eta c • f)) hz.le
  --> d2 : lo_z c * (2 * ((fm 0) (V 2)) (V 0 - lo_eta c • f)) ≤ lo_z c * (((fm (3 + c)) (V 0 - lo_eta c • f)) (V 0 - lo_eta c • f) + ((fm (6 + c)) (V 2)) (V 2))
  simp only [qq, map_add, map_sub, map_smul, LinearMap.add_apply, LinearMap.sub_apply, LinearMap.smul_apply, smul_eq_mul, fm_symm _ f (V 0)] at a1 d1 d2
  --> a1 : 0 ≤ ((fm 1) f) f - ((fm 1) (V 0)) f - (((fm 1) (V 0)) f - ((fm 1) (V 0)) (V 0)) - lo_z c * (((fm (3 + c)) f) f - ((fm (3 + c)) (V 0)) f - (((fm (3 + c)) (V 0)) f - ((fm (3 + c)) (V 0)) (V 0))) + lo_b c * (((fm 0) f) f - ((fm 0) (V 0)) f - (((fm 0) (V 0)) f - ((fm 0) (V 0)) (V 0)))
  --> d1 : 2 * (((fm 0) (V 1)) (V 0) + lo_eta c * ((fm 0) (V 1)) f) ≤ ((fm 1) (V 0)) (V 0) + lo_eta c * ((fm 1) (V 0)) f + lo_eta c * (((fm 1) (V 0)) f + lo_eta c * ((fm 1) f) f) + ((fm 2) (V 1)) (V 1)
  --> d2 : lo_z c * (2 * (((fm 0) (V 2)) (V 0) - lo_eta c * ((fm 0) (V 2)) f)) ≤ lo_z c * (((fm (3 + c)) (V 0)) (V 0) - lo_eta c * ((fm (3 + c)) (V 0)) f - lo_eta c * (((fm (3 + c)) (V 0)) f - lo_eta c * ((fm (3 + c)) f) f) + ((fm (6 + c)) (V 2)) (V 2))
  have a5 : 2 * fm 0 (V 1) f - 2 * fm 1 (V 0) f - lo_eta c * fm 1 f f + lo_z c * (2 * fm (3 + c) (V 0) f - 2 * fm 0 (V 2) f - lo_eta c * fm (3 + c) f f) ≤ NN c V - qq c (V 0) := by
    rw [NN, add_sub_cancel_left, le_div_iff₀ he]; /-> ⊢ (… + …) * lo_eta c ≤ ((fm 1) (V 0)) (V 0) - 2 * ((fm 0) (V 1)) (V 0) + ((fm 2) (V 1)) (V 1) + lo_z c * (((fm (3 + c)) (V 0)) (V 0) - 2 * ((fm 0) (V 2)) (V 0) + ((fm (6 + c)) (V 2)) (V 2)) -/ linarith
  rw [qq] at a5
  --> a5 : … ≤ NN c V - (((fm 1) (V 0)) (V 0) - lo_z c * ((fm (3 + c)) (V 0)) (V 0) + lo_b c * ((fm 0) (V 0)) (V 0))
  linarith

def VV (p : ℕ) (u : ℕ → ℝ) (t : ℕ) : TS := cb p fun i => av (lo_n p) u fun a => lo_v p t a i
theorem sv_av (p t i : ℕ) (u : ℕ → ℝ) : av (lo_n p) u (fun a => lo_sv p t a i) = fm 0 (gb p i) (VV p u t) := by
  simp only [lo_sv_e, lo_sv_f, av_sum, av_cmul]; /-> ⊢ (∑ x ∈ range (lo_n p), lo_g p 0 i x * av (lo_n p) u fun a => lo_v p t a x) = ((fm 0) (gb p i)) (VV p u t) -/ exact g_mul (by omega) _ _ _
theorem S_QF (p : ℕ) (u : ℕ → ℝ) : QF (lo_n p) u (fun a b => lo_S p b a) = fm 0 (VV p u 0) (VV p u 0) := by
  simp only [lo_S_e, lo_S_f, QF_sum, QF_mul, sv_av, cb_left]; /-> ⊢ ((fm 0) (cb p fun i => av (lo_n p) u fun a => lo_v p 0 a i)) (VV p u 0) = ((fm 0) (VV p u 0)) (VV p u 0) -/ rfl
theorem L_QF (p : ℕ) (u : ℕ → ℝ) : QF (lo_n p) u (fun a b => lo_L p a b) =
    ∑ t ∈ range 5, (∑ k ∈ range 9, lo_co t k * fm k (VV p u (t + 1)) (VV p u (t + 1)) + lo_a1 t * fm 0 (VV p u (t + 1)) (VV p u 1) + lo_a0 t * fm 0 (VV p u (t + 1)) (VV p u 0))
    - ∑ c ∈ range 3, lo_rho c * ∑ l ∈ range (lo_k c p), (fm 0 (cb p (lo_Y p c l)) (VV p u 0) - fm 0 (cb p (lo_Y p c l)) (VV p u 1)) ^ 2
    - ∑ k ∈ range (lo_n p), (lo_eps (lo_orb p k) + lo_mu) * fm 0 (cb p (lo_v p 0 k)) (VV p u 0) ^ 2 := by
  simp only [lo_L_e, lo_L_f, QF_sub, QF_sum, QF_cmul, QF_mul]
  --> ⊢ (((∑ x ∈ range 5, ∑ x_1 ∈ range (lo_n p), (av (lo_n p) u fun a => lo_v p (x + 1) a x_1) * av (lo_n p) u fun b => lo_w p x b x_1) - ∑ x ∈ range 3, lo_rho x * ∑ x_1 ∈ range (lo_k x p), (av (lo_n p) u fun a => lo_yb p x a x_1) * av (lo_n p) u fun a => lo_yb p x a x_1) - ∑ x ∈ range (lo_n p), (av (lo_n p) u fun a => lo_kS p a x) * av (lo_n p) u fun b => lo_S p b x) = …
  refine congrArg₂ _ (congrArg₂ _ (sum_congr rfl fun t _ => ?_) ?_) ?_
  --> t : ℕ;  x✝ : t ∈ range 5
  --> ⊢ (∑ x ∈ range (lo_n p), (av (lo_n p) u fun a => lo_v p (t + 1) a x) * av (lo_n p) u fun b => lo_w p t b x) = … + …
  · simp only [lo_w_e, lo_w_f, av_add, av_sum, av_cmul, sv_av, mul_add, sum_add_distrib, mul_left_comm _ (lo_a1 t), mul_left_comm _ (lo_a0 t), ← mul_sum, cb_left]
    --> ⊢ (∑ x ∈ range (lo_n p), … * ∑ x_1 ∈ range (x + 1), lo_B p t x x_1 * av (lo_n p) u fun a => lo_v p (t + 1) a x_1) + lo_a1 t * ((fm 0) (cb p fun i => av (lo_n p) u fun a => lo_v p (t + 1) a i)) (VV p u 1) + lo_a0 t * ((fm 0) (cb p fun i => av (lo_n p) u fun a => lo_v p (t + 1) a i)) (VV p u 0) = …
    refine congrArg₂ _ (congrArg₂ _ ?_ rfl) rfl
    --> ⊢ (∑ x ∈ range (lo_n p), (av (lo_n p) u fun a => lo_v p (t + 1) a x) * ∑ x_1 ∈ range (x + 1), lo_B p t x x_1 * av (lo_n p) u fun a => lo_v p (t + 1) a x_1) = ∑ k ∈ range 9, lo_co t k * ((fm k) (VV p u (t + 1))) (VV p u (t + 1))
    simp only [lo_B_e, lo_B_f]
    --> ⊢ (∑ x ∈ range (lo_n p), … * ∑ x_1 ∈ range (x + 1), ((2 - lo_id x x_1) * ∑ k ∈ range 9, lo_co t k * lo_g p k x x_1) * …) = …
    rw [tri_sum _ _ (fun i j => ∑ k ∈ range 9, lo_co t k * lo_g p k i j) fun i j => sum_congr rfl fun k hk => by
      --> i j k : ℕ;  hk : k ∈ range 9  ⊢ lo_co t k * lo_g p k i j = lo_co t k * lo_g p k j i
      have : k < 12 := by have := mem_range.1 hk; /-> this : k < 9 -/ omega
      rw [g_eq this, g_eq this, fm_symm], QF_sum]
    --> ⊢ (∑ i ∈ range 9, QF (lo_n p) (fun x => av (lo_n p) u fun a => lo_v p (t + 1) a x) fun a b => lo_co t i * lo_g p i a b) = …
    refine sum_congr rfl fun k hk => ?_
    --> k : ℕ;  hk : k ∈ range 9  ⊢ (QF (lo_n p) … fun a b => lo_co t k * lo_g p k a b) = …
    have : k < 12 := by have := mem_range.1 hk; omega
    rw [QF_cmul]; simp only [QF, mul_assoc, ← mul_sum, g_mul this, cb_left]; /-> ⊢ lo_co t k * ((fm k) (cb p fun j => av (lo_n p) u fun a => lo_v p (t + 1) a j)) (cb p fun j => av (lo_n p) u fun a => lo_v p (t + 1) a j) = … -/ rfl
  --> ⊢ (∑ x ∈ range 3, …) = …
  · simp only [lo_yb_e, lo_yb_f, av_sum, av_cmul, av_sub, sv_av, ← map_sub, cb_left, sq]
  --> ⊢ (∑ x ∈ range (lo_n p), …) = …
  · simp only [lo_kS_e, lo_kS_f, lo_S_e, lo_S_f, av_sum, av_cmul, sv_av, cb_left, sq, mul_assoc]

theorem proj (F : LOne.Facts) {p : ℕ} (hp : p < 2) (f : TS) : ∃ u, ∀ x, fm 0 (cb p x) (VV p u 0) = fm 0 (cb p x) f := by
  obtain ⟨-, -, -, -, -, -, h, -⟩ := F
  --> h : ∀ p < 2, (psd (lo_n p) fun a b => lo_id a b - lo_S p b a) ∧ psd (lo_n p) fun a b => 2 * lo_S p b a - lo_id a b
  obtain ⟨u, hu⟩ := surj (range (lo_n p)) (range (lo_n p)) rfl (lo_sv p 0) (by
    --> ⊢ ∀ (x : ℕ → ℝ), (∀ b ∈ range (lo_n p), ∑ a ∈ range (lo_n p), x a * lo_sv p 0 a b = 0) → ∑ a ∈ range (lo_n p), x a ^ 2 ≤ 0
    intro u hu
    --> u : ℕ → ℝ;  hu : ∀ b ∈ range (lo_n p), ∑ a ∈ range (lo_n p), u a * lo_sv p 0 a b = 0
    --> ⊢ ∑ a ∈ range (lo_n p), u a ^ 2 ≤ 0
    have h1 := psd_QF (h p (by simpa using hp)).2 u
    --> h1 : 0 ≤ QF (lo_n p) u fun a b => 2 * lo_S p b a - lo_id a b
    simp only [QF_sub, QF_cmul, QF_id, S_QF] at h1
    --> h1 : 0 ≤ 2 * ((fm 0) (VV p u 0)) (VV p u 0) - ∑ a ∈ range (lo_n p), u a ^ 2
    have : fm 0 (VV p u 0) (VV p u 0) = 0 := by
      refine (cb_left _ _ _ _).symm.trans (sum_eq_zero fun i hi => ?_)
      --> i : ℕ;  hi : i ∈ range (lo_n p)
      --> ⊢ (av (lo_n p) u fun a => lo_v p 0 a i) * ((fm 0) (gb p i)) (VV p u 0) = 0
      rw [← sv_av]; /-> ⊢ ((av (lo_n p) u fun a => lo_v p 0 a i) * av (lo_n p) u fun a => lo_sv p 0 a i) = 0 -/ exact mul_eq_zero_of_right _ (hu i hi)
    linarith) (fun i => fm 0 (gb p i) f)
  --> u : ℕ → ℝ;  hu : ∀ b ∈ range (lo_n p), ∑ a ∈ range (lo_n p), u a * lo_sv p 0 a b = ((fm 0) (gb p b)) f
  refine ⟨u, fun x => ?_⟩
  --> x : ℕ → ℝ
  rw [← cb_left, ← cb_left]
  --> ⊢ ∑ i ∈ range (lo_n p), x i * ((fm 0) (gb p i)) (VV p u 0) = ∑ i ∈ range (lo_n p), x i * ((fm 0) (gb p i)) f
  exact sum_congr rfl fun i hi => by rw [← sv_av, ← hu i hi]; /-> i : ℕ;  hi : i ∈ range (lo_n p)  ⊢ (x i * av (lo_n p) u fun a => lo_sv p 0 a i) = x i * ∑ a ∈ range (lo_n p), u a * lo_sv p 0 a i -/ rfl

def eg (P : ℕ) : TS := cb (lo_par P) (lo_v (lo_par P) 0 (lo_ix P))
theorem par_lt (P : ℕ) : lo_par P < 2 := Nat.mod_lt _ (by omega)
theorem sum_orb (F : LOne.Facts) {M : Type} [AddCommMonoid M] (f : ℕ → ℕ → ℕ → M) :
    ∑ P ∈ range lo_N, f P (lo_par P) (lo_ix P) = ∑ k ∈ range (lo_n 0), f (lo_orb 0 k) 0 k + ∑ k ∈ range (lo_n 1), f (lo_orb 1 k) 1 k := by
  obtain ⟨h1, h2, -⟩ := F
  --> h1 : ∀ P < lo_N, lo_ix P < lo_n (lo_par P) ∧ lo_orb (lo_par P) (lo_ix P) = P
  --> h2 : ∀ p < 2, ∀ k < lo_n p, lo_orb p k < lo_N ∧ lo_par (lo_orb p k) = p ∧ lo_ix (lo_orb p k) = k
  try simp only [mem_range] at h1 h2
  have : ∑ P ∈ range lo_N, f P (lo_par P) (lo_ix P) = ∑ p ∈ range 2, ∑ k ∈ range (lo_n p), f (lo_orb p k) p k := by
    rw [sum_sigma']
    --> ⊢ … = ∑ x ∈ (range 2).sigma fun p => range (lo_n p), f (lo_orb x.fst x.snd) x.fst x.snd
    refine sum_bij' (fun P _ => ⟨lo_par P, lo_ix P⟩) (fun x _ => lo_orb x.1 x.2) ?_ ?_ ?_ ?_ ?_ <;> simp only [mem_sigma, mem_range]
    --> ⊢ ∀ a < lo_N, lo_par a < 2 ∧ lo_ix a < lo_n (lo_par a)
    · exact fun P h => ⟨par_lt P, (h1 P h).1⟩
    --> ⊢ ∀ (a : (_ : ℕ) × ℕ), a.fst < 2 ∧ a.snd < lo_n a.fst → lo_orb a.fst a.snd < lo_N
    · exact fun x h => (h2 _ h.1 _ h.2).1
    --> ⊢ ∀ a < lo_N, lo_orb (lo_par a) (lo_ix a) = a
    · exact fun P h => (h1 P h).2
    --> ⊢ ∀ (a : (_ : ℕ) × ℕ), a.fst < 2 ∧ a.snd < lo_n a.fst → ⟨lo_par (lo_orb a.fst a.snd), lo_ix (lo_orb a.fst a.snd)⟩ = a
    · intro x h; /-> x : (_ : ℕ) × ℕ;  h : x.fst < 2 ∧ x.snd < lo_n x.fst  ⊢ ⟨lo_par (lo_orb x.fst x.snd), lo_ix (lo_orb x.fst x.snd)⟩ = x -/ rw [(h2 _ h.1 _ h.2).2.1, (h2 _ h.1 _ h.2).2.2]
    --> ⊢ ∀ a < lo_N, f a (lo_par a) (lo_ix a) = f (lo_orb (lo_par a) (lo_ix a)) (lo_par a) (lo_ix a)
    · intro P h; /-> P : ℕ;  h : P < lo_N  ⊢ f P (lo_par P) (lo_ix P) = f (lo_orb (lo_par P) (lo_ix P)) (lo_par P) (lo_ix P) -/ rw [(h1 P h).2]
  rw [this, sum_range_succ, sum_range_one]

theorem bessel (F : LOne.Facts) (u : ℕ → ℝ) :
    fm 0 (∑ P ∈ range lo_N, u P • eg P) (∑ P ∈ range lo_N, u P • eg P) ≤ ∑ P ∈ range lo_N, u P ^ 2 := by
  have e := sum_orb F fun P p k => u P • cb p (lo_v p 0 k)
  --> e : ∑ P ∈ range lo_N, u P • cb (lo_par P) (lo_v (lo_par P) 0 (lo_ix P)) = ∑ k ∈ range (lo_n 0), u (lo_orb 0 k) • cb 0 (lo_v 0 0 k) + ∑ k ∈ range (lo_n 1), u (lo_orb 1 k) • cb 1 (lo_v 1 0 k)
  simp only [eg]
  --> ⊢ ((fm 0) (∑ P ∈ range lo_N, u P • cb (lo_par P) (lo_v (lo_par P) 0 (lo_ix P)))) (∑ P ∈ range lo_N, u P • cb (lo_par P) (lo_v (lo_par P) 0 (lo_ix P))) ≤ ∑ P ∈ range lo_N, u P ^ 2
  rw [e, sum_orb F fun P _ _ => u P ^ 2, ← cb_av, ← cb_av]
  --> ⊢ ((fm 0) ((cb 0 fun i => av (lo_n 0) (fun k => u (lo_orb 0 k)) fun a => lo_v 0 0 a i) + cb 1 fun i => av (lo_n 1) (fun k => u (lo_orb 1 k)) fun a => lo_v 1 0 a i)) ((cb 0 fun i => av (lo_n 0) (fun k => u (lo_orb 0 k)) fun a => lo_v 0 0 a i) + cb 1 fun i => av (lo_n 1) (fun k => u (lo_orb 1 k)) fun a => lo_v 1 0 a i) ≤ ∑ k ∈ range (lo_n 0), u (lo_orb 0 k) ^ 2 + ∑ k ∈ range (lo_n 1), u (lo_orb 1 k) ^ 2
  obtain ⟨-, -, -, -, -, -, h, -⟩ := F
  --> h : ∀ p < 2, (psd (lo_n p) fun a b => lo_id a b - lo_S p b a) ∧ psd (lo_n p) fun a b => 2 * lo_S p b a - lo_id a b
  have h0 := psd_QF (h 0 (by simp)).1 fun k => u (lo_orb 0 k)
  --> h0 : 0 ≤ QF (lo_n 0) (fun k => u (lo_orb 0 k)) fun a b => lo_id a b - lo_S 0 b a
  have h1 := psd_QF (h 1 (by simp)).1 fun k => u (lo_orb 1 k)
  --> h1 : 0 ≤ QF (lo_n 1) (fun k => u (lo_orb 1 k)) fun a b => lo_id a b - lo_S 1 b a
  simp only [QF_sub, QF_id, S_QF, VV] at h0 h1
  --> h0 : 0 ≤ ∑ a ∈ range (lo_n 0), u (lo_orb 0 a) ^ 2 - ((fm 0) (cb 0 fun i => av (lo_n 0) (fun k => u (lo_orb 0 k)) fun a => lo_v 0 0 a i)) (cb 0 fun i => av (lo_n 0) (fun k => u (lo_orb 0 k)) fun a => lo_v 0 0 a i)
  --> h1 : 0 ≤ ∑ a ∈ range (lo_n 1), u (lo_orb 1 a) ^ 2 - ((fm 0) (cb 1 fun i => av (lo_n 1) (fun k => u (lo_orb 1 k)) fun a => lo_v 1 0 a i)) (cb 1 fun i => av (lo_n 1) (fun k => u (lo_orb 1 k)) fun a => lo_v 1 0 a i)
  simp (disch := omega) only [map_add, LinearMap.add_apply, cb_orth, cb_orth']
  --> ⊢ ((fm 0) …) … + 0 + (0 + ((fm 0) (cb 1 …)) (cb 1 fun i => av (lo_n 1) (fun k => u (lo_orb 1 k)) fun a => lo_v 1 0 a i)) ≤ …
  linarith

theorem split_le (k k' : ℕ) (h : ∀ y f, 2 * fm 0 y f ≤ fm k f f + fm k' y y) (Z : ℝ) {ω : ℝ} (hω : 0 < ω) (P q y : TS) :
    (Z - ω) * fm k P P + 2 * ω * fm 0 y P + 2 * Z * fm 0 y q - ω * fm k' y y + (Z - Z ^ 2 / ω) * fm k q q ≤ Z * fm k (P + q) (P + q) := by
  obtain ⟨c, rfl⟩ : ∃ c, Z = ω * c := ⟨Z / ω, by field_simp⟩
  --> ⊢ (ω * c - ω) * ((fm k) P) P + 2 * ω * ((fm 0) y) P + 2 * (ω * c) * ((fm 0) y) q - ω * ((fm k') y) y + (ω * c - (ω * c) ^ 2 / ω) * ((fm k) q) q ≤ ω * c * ((fm k) (P + q)) (P + q)
  have := mul_le_mul_of_nonneg_left (h y (P + c • q)) hω.le
  --> this : ω * (2 * ((fm 0) y) (P + c • q)) ≤ ω * (((fm k) (P + c • q)) (P + c • q) + ((fm k') y) y)
  rw [show (ω * c) ^ 2 / ω = ω * c ^ 2 by field_simp]
  --> ⊢ … + (ω * c - ω * c ^ 2) * ((fm k) q) q ≤ ω * c * ((fm k) (P + q)) (P + q)
  simp only [map_add, map_smul, LinearMap.add_apply, LinearMap.smul_apply, smul_eq_mul, fm_symm _ q P] at this ⊢
  --> this : ω * (2 * (((fm 0) y) P + c * ((fm 0) y) q)) ≤ ω * (((fm k) P) P + c * ((fm k) P) q + c * (((fm k) P) q + c * ((fm k) q) q) + ((fm k') y) y)
  --> ⊢ … ≤ ω * c * (((fm k) P) P + ((fm k) P) q + (((fm k) P) q + ((fm k) q) q))
  linarith

theorem onebody (F : LOne.Facts) (f : TS) : ∑ P ∈ range lo_N, (lo_eps P + lo_mu) * fm 0 (eg P) f ^ 2 ≤
    fm 1 f f - 4 * fm 3 f f - fm 4 f f - fm 5 f f + lo_mu * fm 0 f f := by
  refine (sum_orb F fun P p k => (lo_eps P + lo_mu) * fm 0 (cb p (lo_v p 0 k)) f ^ 2).trans_le ?_
  --> ⊢ ∑ k ∈ range (lo_n 0), (lo_eps (lo_orb 0 k) + lo_mu) * ((fm 0) (cb 0 (lo_v 0 0 k))) f ^ 2 + ∑ k ∈ range (lo_n 1), (lo_eps (lo_orb 1 k) + lo_mu) * ((fm 0) (cb 1 (lo_v 1 0 k))) f ^ 2 ≤ …
  obtain ⟨u0, hu0⟩ := proj F (p := 0) (by omega) f
  --> u0 : ℕ → ℝ;  hu0 : ∀ (x : ℕ → ℝ), ((fm 0) (cb 0 x)) (VV 0 u0 0) = ((fm 0) (cb 0 x)) f
  obtain ⟨u1, hu1⟩ := proj F (p := 1) (by omega) f
  --> u1 : ℕ → ℝ;  hu1 : ∀ (x : ℕ → ℝ), ((fm 0) (cb 1 x)) (VV 1 u1 0) = ((fm 0) (cb 1 x)) f
  let V : ℕ → TS := fun t => VV 0 u0 t + VV 1 u1 t
  obtain ⟨q, rfl⟩ : ∃ q, f = V 1 + q := ⟨f - V 1, by abel⟩
  --> ⊢ ∑ k ∈ range (lo_n 0), (lo_eps (lo_orb 0 k) + lo_mu) * ((fm 0) (cb 0 (lo_v 0 0 k))) (V 1 + q) ^ 2 + ∑ k ∈ range (lo_n 1), (lo_eps (lo_orb 1 k) + lo_mu) * ((fm 0) (cb 1 (lo_v 1 0 k))) (V 1 + q) ^ 2 ≤ ((fm 1) (V 1 + q)) (V 1 + q) - 4 * ((fm 3) (V 1 + q)) (V 1 + q) - ((fm 4) (V 1 + q)) (V 1 + q) - ((fm 5) (V 1 + q)) (V 1 + q) + lo_mu * ((fm 0) (V 1 + q)) (V 1 + q)
  have ⟨_, _, ho, hc, ⟨hT, hS⟩, _, _, hL, _⟩ := F
  --> left✝³ : ∀ P < lo_N, lo_ix P < lo_n (lo_par P) ∧ lo_orb (lo_par P) (lo_ix P) = P
  --> left✝² : ∀ p < 2, ∀ k < lo_n p, lo_orb p k < lo_N ∧ lo_par (lo_orb p k) = p ∧ lo_ix (lo_orb p k) = k
  --> ho : ∀ i < 4, 0 < lo_om i
  --> hc : ∀ c < 3, 0 < lo_z c ∧ 0 < lo_eta c ∧ 0 < lo_rho c ∧ lo_Z c + lo_Z c ^ 2 / lo_om (c + 1) ≤ lo_rho c * lo_z c * (1 - lo_eta c) ∧ lo_k c 0 + lo_k c 1 = ∑ l ∈ range (lo_m c), (2 * l + 1) * (lo_m c - l)
  --> hT : ∑ c ∈ range 3, lo_rho c * (1 + lo_eta c) ≤ 1 - 1 / lo_om 0
  --> hS : ∑ c ∈ range 3, lo_rho c * lo_b c ≤ lo_mu
  --> left✝¹ : ∀ p < 2, ∀ c < 3, psd (lo_k c p) fun a b => -lo_NN p c a b - lo_id a b
  --> left✝ : ∀ p < 2, (psd (lo_n p) fun a b => lo_id a b - lo_S p b a) ∧ psd (lo_n p) fun a b => 2 * lo_S p b a - lo_id a b
  --> hL : ∀ p < 2, psd (lo_n p) fun a b => lo_L p a b;  right✝ : True
  have L0 := psd_QF (hL 0 (by simp)) u0
  --> L0 : 0 ≤ QF (lo_n 0) u0 fun a b => lo_L 0 a b
  have L1 := psd_QF (hL 1 (by simp)) u1
  --> L1 : 0 ≤ QF (lo_n 1) u1 fun a b => lo_L 1 a b
  have s0 := split_le 1 2 dual_T 1 (ho 0 (by simp)) (V 1) q (V 2)
  --> s0 : (1 - lo_om 0) * ((fm 1) (V 1)) (V 1) + 2 * lo_om 0 * ((fm 0) (V 2)) (V 1) + 2 * 1 * ((fm 0) (V 2)) q - lo_om 0 * ((fm 2) (V 2)) (V 2) + (1 - 1 ^ 2 / lo_om 0) * ((fm 1) q) q ≤ 1 * ((fm 1) (V 1 + q)) (V 1 + q)
  have s1 := split_le 3 6 (dual_W (c := 0) (by omega)) (-4) (ho 1 (by simp)) (V 1) q (V 3)
  --> s1 : (-4 - lo_om 1) * ((fm 3) (V 1)) (V 1) + 2 * lo_om 1 * ((fm 0) (V 3)) (V 1) + 2 * -4 * ((fm 0) (V 3)) q - lo_om 1 * ((fm 6) (V 3)) (V 3) + (-4 - (-4) ^ 2 / lo_om 1) * ((fm 3) q) q ≤ -4 * ((fm 3) (V 1 + q)) (V 1 + q)
  have s2 := split_le 4 7 (dual_W (c := 1) (by omega)) (-1) (ho 2 (by simp)) (V 1) q (V 4)
  --> s2 : (-1 - lo_om 2) * ((fm 4) (V 1)) (V 1) + 2 * lo_om 2 * ((fm 0) (V 4)) (V 1) + 2 * -1 * ((fm 0) (V 4)) q - lo_om 2 * ((fm 7) (V 4)) (V 4) + (-1 - (-1) ^ 2 / lo_om 2) * ((fm 4) q) q ≤ -1 * ((fm 4) (V 1 + q)) (V 1 + q)
  have s3 := split_le 5 8 (dual_W (c := 2) (by omega)) (-1) (ho 3 (by simp)) (V 1) q (V 5)
  --> s3 : (-1 - lo_om 3) * ((fm 5) (V 1)) (V 1) + 2 * lo_om 3 * ((fm 0) (V 5)) (V 1) + 2 * -1 * ((fm 0) (V 5)) q - lo_om 3 * ((fm 8) (V 5)) (V 5) + (-1 - (-1) ^ 2 / lo_om 3) * ((fm 5) q) q ≤ -1 * ((fm 5) (V 1 + q)) (V 1 + q)
  have t := fun c (h : c < 3) => add_le_add (mul_nonneg (hc c (by simpa using h)).2.2.1.le (stage1 F h q))
    (mul_le_mul_of_nonneg_right (hc c (by simpa using h)).2.2.2.1 (pos_W h q))
  --> t : ∀ c < 3, 0 + (lo_Z c + lo_Z c ^ 2 / lo_om (c + 1)) * ((fm (3 + c)) q) q ≤ lo_rho c * ((1 + lo_eta c) * ((fm 1) q) q - lo_z c * (1 - lo_eta c) * ((fm (3 + c)) q) q + lo_b c * ((fm 0) q) q + ∑ l ∈ range (lo_k c 0), ((fm 0) (cb 0 (lo_Y 0 c l))) q ^ 2 + ∑ l ∈ range (lo_k c 1), ((fm 0) (cb 1 (lo_Y 1 c l))) q ^ 2) + lo_rho c * lo_z c * (1 - lo_eta c) * ((fm (3 + c)) q) q
  have t0 := t 0 (by omega)
  --> t0 : 0 + (lo_Z 0 + lo_Z 0 ^ 2 / lo_om (0 + 1)) * ((fm (3 + 0)) q) q ≤ lo_rho 0 * ((1 + lo_eta 0) * ((fm 1) q) q - lo_z 0 * (1 - lo_eta 0) * ((fm (3 + 0)) q) q + lo_b 0 * ((fm 0) q) q + ∑ l ∈ range (lo_k 0 0), ((fm 0) (cb 0 (lo_Y 0 0 l))) q ^ 2 + ∑ l ∈ range (lo_k 0 1), ((fm 0) (cb 1 (lo_Y 1 0 l))) q ^ 2) + lo_rho 0 * lo_z 0 * (1 - lo_eta 0) * ((fm (3 + 0)) q) q
  have t1 := t 1 (by omega)
  --> t1 : 0 + (lo_Z 1 + lo_Z 1 ^ 2 / lo_om (1 + 1)) * ((fm (3 + 1)) q) q ≤ lo_rho 1 * ((1 + lo_eta 1) * ((fm 1) q) q - lo_z 1 * (1 - lo_eta 1) * ((fm (3 + 1)) q) q + lo_b 1 * ((fm 0) q) q + ∑ l ∈ range (lo_k 1 0), ((fm 0) (cb 0 (lo_Y 0 1 l))) q ^ 2 + ∑ l ∈ range (lo_k 1 1), ((fm 0) (cb 1 (lo_Y 1 1 l))) q ^ 2) + lo_rho 1 * lo_z 1 * (1 - lo_eta 1) * ((fm (3 + 1)) q) q
  have t2 := t 2 (by omega)
  --> t2 : 0 + (lo_Z 2 + lo_Z 2 ^ 2 / lo_om (2 + 1)) * ((fm (3 + 2)) q) q ≤ lo_rho 2 * ((1 + lo_eta 2) * ((fm 1) q) q - lo_z 2 * (1 - lo_eta 2) * ((fm (3 + 2)) q) q + lo_b 2 * ((fm 0) q) q + ∑ l ∈ range (lo_k 2 0), ((fm 0) (cb 0 (lo_Y 0 2 l))) q ^ 2 + ∑ l ∈ range (lo_k 2 1), ((fm 0) (cb 1 (lo_Y 1 2 l))) q ^ 2) + lo_rho 2 * lo_z 2 * (1 - lo_eta 2) * ((fm (3 + 2)) q) q
  have t3 := mul_le_mul_of_nonneg_right hT (pos_T q)
  --> t3 : (∑ c ∈ range 3, lo_rho c * (1 + lo_eta c)) * ((fm 1) q) q ≤ (1 - 1 / lo_om 0) * ((fm 1) q) q
  have t4 := mul_le_mul_of_nonneg_right hS (pos_S q)
  --> t4 : (∑ c ∈ range 3, lo_rho c * lo_b c) * ((fm 0) q) q ≤ lo_mu * ((fm 0) q) q
  rw [L_QF] at L0 L1
  generalize VV 0 u0 0 = E0 at hu0 L0
  --> E0 : ↥TS;  hu0 : ∀ (x : ℕ → ℝ), ((fm 0) (cb 0 x)) E0 = ((fm 0) (cb 0 x)) (V 1 + q)
  --> L0 : 0 ≤ ∑ t ∈ range 5, (∑ k ∈ range 9, lo_co t k * ((fm k) (VV 0 u0 (t + 1))) (VV 0 u0 (t + 1)) + lo_a1 t * ((fm 0) (VV 0 u0 (t + 1))) (VV 0 u0 1) + lo_a0 t * ((fm 0) (VV 0 u0 (t + 1))) E0) - ∑ c ∈ range 3, lo_rho c * ∑ l ∈ range (lo_k c 0), (((fm 0) (cb 0 (lo_Y 0 c l))) E0 - ((fm 0) (cb 0 (lo_Y 0 c l))) (VV 0 u0 1)) ^ 2 - ∑ k ∈ range (lo_n 0), (lo_eps (lo_orb 0 k) + lo_mu) * ((fm 0) (cb 0 (lo_v 0 0 k))) E0 ^ 2
  generalize VV 1 u1 0 = E1 at hu1 L1
  --> E1 : ↥TS;  hu1 : ∀ (x : ℕ → ℝ), ((fm 0) (cb 1 x)) E1 = ((fm 0) (cb 1 x)) (V 1 + q)
  --> L1 : 0 ≤ ∑ t ∈ range 5, (∑ k ∈ range 9, lo_co t k * ((fm k) (VV 1 u1 (t + 1))) (VV 1 u1 (t + 1)) + lo_a1 t * ((fm 0) (VV 1 u1 (t + 1))) (VV 1 u1 1) + lo_a0 t * ((fm 0) (VV 1 u1 (t + 1))) E1) - ∑ c ∈ range 3, lo_rho c * ∑ l ∈ range (lo_k c 1), (((fm 0) (cb 1 (lo_Y 1 c l))) E1 - ((fm 0) (cb 1 (lo_Y 1 c l))) (VV 1 u1 1)) ^ 2 - ∑ k ∈ range (lo_n 1), (lo_eps (lo_orb 1 k) + lo_mu) * ((fm 0) (cb 1 (lo_v 1 0 k))) E1 ^ 2
  simp only [VV, hu0, hu1] at L0 L1
  simp (disch := omega) only [V, VV, map_add, LinearMap.add_apply, cb_orth, cb_orth', add_zero, zero_add, add_sub_cancel_left] at L0 L1 s0 s1 s2 s3 ⊢
  simp only [sum_range_succ, sum_range_zero, lo_co, lo_a0, lo_a1, lo_Zs, lo_Z, Nat.reduceAdd, Nat.reduceSub, Nat.reduceEqDiff, Nat.reduceLeDiff, if_true, if_false,
    Nat.cast_ofNat, Nat.cast_one, and_true, and_false, le_refl, zero_le, one_ne_zero, zero_ne_one, OfNat.ofNat_ne_zero, OfNat.zero_ne_ofNat] at L0 L1 t0 t1 t2 t3 t4
  --> t0 : 0 + (4 + 4 ^ 2 / lo_om 1) * ((fm 3) q) q ≤ lo_rho 0 * ((1 + lo_eta 0) * ((fm 1) q) q - lo_z 0 * (1 - lo_eta 0) * ((fm 3) q) q + lo_b 0 * ((fm 0) q) q + … + …) + lo_rho 0 * lo_z 0 * (1 - lo_eta 0) * ((fm 3) q) q
  --> t1 : 0 + (1 + 1 ^ 2 / lo_om 2) * ((fm 4) q) q ≤ lo_rho 1 * ((1 + lo_eta 1) * ((fm 1) q) q - lo_z 1 * (1 - lo_eta 1) * ((fm 4) q) q + lo_b 1 * ((fm 0) q) q + … + …) + lo_rho 1 * lo_z 1 * (1 - lo_eta 1) * ((fm 4) q) q
  --> t2 : 0 + (1 + 1 ^ 2 / lo_om 3) * ((fm 5) q) q ≤ lo_rho 2 * ((1 + lo_eta 2) * ((fm 1) q) q - lo_z 2 * (1 - lo_eta 2) * ((fm 5) q) q + lo_b 2 * ((fm 0) q) q + … + …) + lo_rho 2 * lo_z 2 * (1 - lo_eta 2) * ((fm 5) q) q
  --> t3 : (0 + lo_rho 0 * (1 + lo_eta 0) + lo_rho 1 * (1 + lo_eta 1) + lo_rho 2 * (1 + lo_eta 2)) * ((fm 1) q) q ≤ (1 - 1 / lo_om 0) * ((fm 1) q) q
  --> t4 : (0 + lo_rho 0 * lo_b 0 + lo_rho 1 * lo_b 1 + lo_rho 2 * lo_b 2) * ((fm 0) q) q ≤ lo_mu * ((fm 0) q) q
  --> ⊢ (long)
  simp only [fm_symm 0 q (cb _ _)]
  linarith

theorem lo_X_eq {t : ℕ} (ht : t < 4) (P Q : ℕ) : lo_X t P Q = fm (9 + t) (eg P) (eg Q) := by
  have hz : ∀ a b, lo_xzz a b = fm 12 (cb 0 (lo_v 0 0 a)) (cb 1 (lo_v 1 0 b)) := by
    intro a b; /-> a b : ℕ -/ simp only [lo_xzz, lo_xz, lo_gz, ← gb_z_diff, cb_right, cb_left]
  have : ∀ p < 2, ∀ q < 2, ∀ a b, lo_xr t p a q b = fm (9 + t) (cb p (lo_v p 0 a)) (cb q (lo_v q 0 b)) := by
    intro p hp q hq a b
    --> p : ℕ;  hp : p < 2;  q : ℕ;  hq : q < 2;  a b : ℕ
    unfold lo_xr
    --> ⊢ (if p = q then if t = 3 then 0 else ∑ i ∈ range (lo_n p), lo_v p 0 a i * lo_xv p t b i else if t = 3 then if p = 0 then lo_xzz a b else lo_xzz b a else 0) = …
    split_ifs with h1 h2 h2 h3
    --> h1 : p = q;  h2 : t = 3  ⊢ 0 = ((fm (9 + t)) (cb p (lo_v p 0 a))) (cb q (lo_v q 0 b))
    · subst h1 h2; /-> hq : p < 2;  ht : 3 < 4  ⊢ 0 = ((fm (9 + 3)) (cb p (lo_v p 0 a))) (cb p (lo_v p 0 b)) -/ simp [cb, gb_z_same]
    --> h1 : p = q;  h2 : ¬t = 3
    --> ⊢ ∑ i ∈ range (lo_n p), lo_v p 0 a i * lo_xv p t b i = ((fm (9 + t)) (cb p (lo_v p 0 a))) (cb q (lo_v q 0 b))
    · subst h1; /-> hq : p < 2  ⊢ ∑ i ∈ range (lo_n p), lo_v p 0 a i * lo_xv p t b i = ((fm (9 + t)) (cb p (lo_v p 0 a))) (cb p (lo_v p 0 b)) -/ simp only [lo_xv_e, lo_xv_f, g_mul (show 9 + t < 12 by omega), cb_left]
    --> h1 : ¬p = q;  h2 : t = 3;  h3 : p = 0
    --> ⊢ lo_xzz a b = ((fm (9 + t)) (cb p (lo_v p 0 a))) (cb q (lo_v q 0 b))
    · obtain rfl : q = 1 := by omega
      --> ⊢ lo_xzz a b = ((fm (9 + t)) (cb p (lo_v p 0 a))) (cb 1 (lo_v 1 0 b))
      subst h2 h3; /-> ht : 3 < 4;  hp : 0 < 2;  h1 : ¬0 = 1  ⊢ lo_xzz a b = ((fm (9 + 3)) (cb 0 (lo_v 0 0 a))) (cb 1 (lo_v 1 0 b)) -/ exact hz a b
    --> h1 : ¬p = q;  h2 : t = 3;  h3 : ¬p = 0
    --> ⊢ lo_xzz b a = ((fm (9 + t)) (cb p (lo_v p 0 a))) (cb q (lo_v q 0 b))
    · obtain rfl : q = 0 := by omega
      --> ⊢ lo_xzz b a = ((fm (9 + t)) (cb p (lo_v p 0 a))) (cb 0 (lo_v 0 0 b))
      obtain rfl : p = 1 := by omega
      --> ⊢ lo_xzz b a = ((fm (9 + t)) (cb 1 (lo_v 1 0 a))) (cb 0 (lo_v 0 0 b))
      subst h2; rw [fm_symm]; /-> ht : 3 < 4  ⊢ lo_xzz b a = ((fm (9 + 3)) (cb 0 (lo_v 0 0 b))) (cb 1 (lo_v 1 0 a)) -/ exact hz b a
    --> h1 : ¬p = q;  h2 : ¬t = 3  ⊢ 0 = ((fm (9 + t)) (cb p (lo_v p 0 a))) (cb q (lo_v q 0 b))
    · have : 9 + t < 12 := by omega
      obtain ⟨rfl, rfl⟩ | ⟨rfl, rfl⟩ : p = 0 ∧ q = 1 ∨ p = 1 ∧ q = 0 := by omega
      --> ⊢ 0 = ((fm (9 + t)) (cb 0 (lo_v 0 0 a))) (cb 1 (lo_v 1 0 b))
      · rw [cb_orth this]
      --> ⊢ 0 = ((fm (9 + t)) (cb 1 (lo_v 1 0 a))) (cb 0 (lo_v 0 0 b))
      · rw [cb_orth' this]
  simp only [lo_X, lo_Xt, this _ (par_lt _) _ (par_lt _)]
  --> ⊢ (if P ≤ Q then if P ≤ Q then ((fm (9 + t)) (cb (lo_par P) (lo_v (lo_par P) 0 (lo_ix P)))) (cb (lo_par Q) (lo_v (lo_par Q) 0 (lo_ix Q))) else 0 else if Q ≤ P then ((fm (9 + t)) (cb (lo_par Q) (lo_v (lo_par Q) 0 (lo_ix Q)))) (cb (lo_par P) (lo_v (lo_par P) 0 (lo_ix P))) else 0) = ((fm (9 + t)) (eg P)) (eg Q)
  split_ifs with h h'
  --> h : P ≤ Q  ⊢ … = ((fm (9 + t)) (eg P)) (eg Q)
  · rfl
  --> h : ¬P ≤ Q;  h' : Q ≤ P  ⊢ … = ((fm (9 + t)) (eg P)) (eg Q)
  · exact fm_symm _ _ _
  --> h : ¬P ≤ Q;  h' : ¬Q ≤ P  ⊢ 0 = ((fm (9 + t)) (eg P)) (eg Q)
  · omega
end Lo
end
end

-- Module LAlg
def LAlg.Facts : Prop :=
  (∀ «j» : ℕ, «j» < Numerics.«tw_J» → (((0 : ℝ) < (Numerics.«tw_w» «j»)) ∧ ((0 : ℝ) < (Numerics.«tw_s» «j»)))) ∧
  (((Numerics.«tw_gr» (0 : ℕ)) * (Numerics.«tw_f» (0 : ℝ))) ≤ (1 : ℝ)) ∧
  ((∑ «j» ∈ Finset.range Numerics.«tw_J», (Numerics.«tw_w» «j»)) ≤ (Numerics.«tw_gr» Numerics.«tw_ng»)) ∧
  (∀ «i» : ℕ, «i» < Numerics.«tw_ng» → ((((Numerics.«tw_gr» «i») * (Numerics.«tw_f» ((Numerics.«tw_gr» «i») ^ (2 : ℕ)))) ≤ (1 : ℝ)) ∧ ((((2 : ℝ) * ((Numerics.«tw_gr» «i») ^ (3 : ℕ))) * (Numerics.«tw_f» ((Numerics.«tw_gr» («i» + (1 : ℕ))) ^ (2 : ℕ)))) ≤ (((3 : ℝ) * ((Numerics.«tw_gr» «i») ^ (2 : ℕ))) - ((Numerics.«tw_gr» («i» + (1 : ℕ))) ^ (2 : ℕ)))))) ∧
  True
section
noncomputable section
namespace Lo
open QM MeasureTheory Real Finset Filter Topology Numerics
open LinearMap (BilinForm)
--<

-->
macro "sumc" : tactic => `(tactic| repeat (with_reducible refine Finset.sum_congr rfl fun _ _ => ?_))
abbrev Mat := ℕ → ℕ → ℝ
def SP (n : ℕ) (S : Mat) : Prop := (∀ i j, S i j = S j i) ∧ ∀ u, 0 ≤ QF n u S
theorem id_eq' (i j : ℕ) : lo_id i j = if i = j then 1 else 0 := by
  unfold lo_id; split_ifs <;> norm_num
theorem id_symm' (i j : ℕ) : lo_id i j = lo_id j i := by simp only [id_eq', eq_comm]
open scoped MatrixOrder in
theorem SP.fact {n : ℕ} {S : Mat} (h : SP n S) :
    ∃ L : Mat, ∀ i ∈ range n, ∀ j ∈ range n, S i j = ∑ k ∈ range n, L k i * L k j := by
  let A : Matrix (Fin n) (Fin n) ℝ := Matrix.of fun i j => S i j
  have : A.PosSemidef := by
    refine Matrix.PosSemidef.of_dotProduct_mulVec_nonneg (by ext i j; simpa [A] using h.1 _ _) fun x => ?_
    --> x : Fin n → ℝ  ⊢ 0 ≤ star x ⬝ᵥ A.mulVec x
    have := h.2 fun i => if h : i < n then x ⟨i, h⟩ else 0
    --> this : 0 ≤ QF n (fun i => if h : i < n then x ⟨i, h⟩ else 0) S
    simpa [QF, Finset.sum_range, dotProduct, Matrix.mulVec, A, mul_sum, mul_assoc] using this
  obtain ⟨B, hB⟩ := CStarAlgebra.nonneg_iff_eq_star_mul_self.1 this.nonneg
  --> B : Matrix (Fin n) (Fin n) ℝ;  hB : A = star B * B
  refine ⟨fun k i => if h : k < n ∧ i < n then B ⟨k, h.1⟩ ⟨i, h.2⟩ else 0, fun i hi j hj => ?_⟩
  --> i : ℕ;  hi : i ∈ range n;  j : ℕ;  hj : j ∈ range n
  --> ⊢ S i j = ∑ k ∈ range n, (fun k i => if h : k < n ∧ i < n then B ⟨k, ⋯⟩ ⟨i, ⋯⟩ else 0) k i * (fun k i => if h : k < n ∧ i < n then B ⟨k, ⋯⟩ ⟨i, ⋯⟩ else 0) k j
  rw [Finset.mem_range] at hi hj
  --> hi : i < n;  hj : j < n
  have := congrFun (congrFun hB ⟨i, hi⟩) ⟨j, hj⟩
  --> this : A ⟨i, hi⟩ ⟨j, hj⟩ = (star B * B) ⟨i, hi⟩ ⟨j, hj⟩
  simpa [Finset.sum_range, A, Matrix.mul_apply, hi, hj] using this
section
variable {M : Type*} [AddCommGroup M] [Module ℝ M] {n : ℕ} {S : Mat} {B B' : BilinForm ℝ M}
def ten (n : ℕ) (S : Mat) (B : BilinForm ℝ M) : BilinForm ℝ (ℕ → M) :=
  ∑ i ∈ range n, ∑ j ∈ range n, S i j • B.compl₁₂ (LinearMap.proj i) (LinearMap.proj j)
theorem ten_apply (u v : ℕ → M) : ten n S B u v = ∑ i ∈ range n, ∑ j ∈ range n, S i j * B (u i) (v j) := by
  simp [ten]
theorem bil_sum (B : BilinForm ℝ M) {ι : Type*} (s t : Finset ι) (a b : ι → ℝ) (u v : ι → M) :
    B (∑ i ∈ s, a i • u i) (∑ j ∈ t, b j • v j) = ∑ i ∈ s, ∑ j ∈ t, a i * b j * B (u i) (v j) := by
  rw [LinearMap.BilinForm.sum_left]; refine sum_congr rfl fun _ _ => ?_; rw [map_sum]; refine sum_congr rfl fun _ _ => ?_; simp; /-> x✝³ : ι;  x✝² : x✝³ ∈ s;  x✝¹ : ι;  x✝ : x✝¹ ∈ t  ⊢ b x✝¹ * (a x✝³ * (B (u x✝³)) (v x✝¹)) = a x✝³ * b x✝¹ * (B (u x✝³)) (v x✝¹) -/ ring
theorem ten_pos (h : SP n S) (hB : ∀ x, 0 ≤ B x x) (u : ℕ → M) : 0 ≤ ten n S B u u := by
  obtain ⟨L, hL⟩ := h.fact
  --> L : Mat;  hL : ∀ i ∈ range n, ∀ j ∈ range n, S i j = ∑ k ∈ range n, L k i * L k j
  refine (sum_nonneg fun k (_ : k ∈ range n) => hB (∑ i ∈ range n, L k i • u i)).trans_eq ?_
  --> ⊢ ∑ i ∈ range n, (B (∑ i_1 ∈ range n, L i i_1 • u i_1)) (∑ i_1 ∈ range n, L i i_1 • u i_1) = ((ten n S B) u) u
  simp only [bil_sum, ten_apply]
  --> ⊢ ∑ x ∈ range n, ∑ i ∈ range n, ∑ j ∈ range n, L x i * L x j * (B (u i)) (u j) = ∑ i ∈ range n, ∑ j ∈ range n, S i j * (B (u i)) (u j)
  rw [sum_comm]; refine sum_congr rfl fun i hi => ?_
  --> i : ℕ;  hi : i ∈ range n
  --> ⊢ ∑ x ∈ range n, ∑ j ∈ range n, L x i * L x j * (B (u i)) (u j) = ∑ j ∈ range n, S i j * (B (u i)) (u j)
  rw [sum_comm]; refine sum_congr rfl fun j hj => ?_
  --> j : ℕ;  hj : j ∈ range n  ⊢ ∑ x ∈ range n, L x i * L x j * (B (u i)) (u j) = S i j * (B (u i)) (u j)
  rw [hL i hi j hj, sum_mul]
theorem ten_id (u v : ℕ → M) : ten n lo_id B u v = ∑ i ∈ range n, B (u i) (v i) := by
  rw [ten_apply]; refine sum_congr rfl fun i hi => ?_
  --> i : ℕ;  hi : i ∈ range n  ⊢ ∑ j ∈ range n, lo_id i j * (B (u i)) (v j) = (B (u i)) (v i)
  simp only [id_eq', ite_mul, one_mul, zero_mul, sum_ite_eq, hi, if_true]
theorem dom {σ : ℕ → ℝ} (hs : ∀ i j, S i j = S j i) (h : psd n fun i j => σ i * lo_id i j - S i j) (hB : ∀ x, 0 ≤ B x x) (u : ℕ → M) :
    ten n S B u u ≤ ∑ i ∈ range n, σ i * B (u i) (u i) := by
  have := ten_pos (S := fun i j => σ i * lo_id i j - S i j) ⟨fun i j => by
    --> i j : ℕ  ⊢ (fun i j => σ i * lo_id i j - S i j) i j = (fun i j => σ i * lo_id i j - S i j) j i
    by_cases e : i = j
    --> e : i = j
    · rw [e]
    --> e : ¬i = j
    · simp [id_eq', e, Ne.symm e, hs i j], h⟩ hB u
  --> this : 0 ≤ ((ten n (fun i j => σ i * lo_id i j - S i j) B) u) u
  simp only [ten_apply, sub_mul, sum_sub_distrib, sub_nonneg] at this ⊢
  --> this : ∑ x ∈ range n, ∑ x_1 ∈ range n, S x x_1 * (B (u x)) (u x_1) ≤ ∑ x ∈ range n, ∑ x_1 ∈ range n, σ x * lo_id x x_1 * (B (u x)) (u x_1)
  --> ⊢ ∑ i ∈ range n, ∑ j ∈ range n, S i j * (B (u i)) (u j) ≤ ∑ i ∈ range n, σ i * (B (u i)) (u i)
  refine this.trans_eq (sum_congr rfl fun i hi => ?_)
  --> i : ℕ;  hi : i ∈ range n  ⊢ ∑ x ∈ range n, σ i * lo_id i x * (B (u i)) (u x) = σ i * (B (u i)) (u i)
  simp only [id_eq', ite_mul, mul_ite, mul_one, mul_zero, zero_mul, sum_ite_eq, hi, if_true]
theorem ten_mono (h : SP n S) (hB : ∀ x, B x x ≤ B' x x) (u : ℕ → M) : ten n S B u u ≤ ten n S B' u u := by
  have := ten_pos (B := B' - B) h (fun x => by simpa using hB x) u
  --> this : 0 ≤ ((ten n S (B' - B)) u) u
  simpa only [ten_apply, LinearMap.sub_apply, mul_sub, sum_sub_distrib, sub_nonneg] using this
end
def KK (A B : Mat) : BilinForm ℝ Mat := ten lo_N A (ten lo_N B (LinearMap.mul ℝ ℝ))
theorem KK_apply (A B u v : Mat) : KK A B u v = ∑ p ∈ range lo_N, ∑ p' ∈ range lo_N, ∑ q ∈ range lo_N, ∑ q' ∈ range lo_N,
    A p p' * B q q' * (u p q * v p' q') := by
  simp only [KK, ten_apply, mul_sum, LinearMap.mul_apply', mul_assoc]
def BXf (X : ℕ → Mat) (S : Mat) : BilinForm ℝ Mat :=
  KK (X 0) S + KK S (X 0) - (2 : ℝ) • (KK (X 1) (X 1) + KK (X 2) (X 2) + KK (X 3) (X 3))
theorem BXf_apply (X : ℕ → Mat) (S u v : Mat) : BXf X S u v =
  KK (X 0) S u v + KK S (X 0) u v - 2 * (KK (X 1) (X 1) u v + KK (X 2) (X 2) u v + KK (X 3) (X 3) u v) := rfl
def ip : BilinForm ℝ Mat := (1 / 2 : ℝ) • KK lo_id lo_id
def RX (X : ℕ → Mat) : BilinForm ℝ Mat := (1 / 2 : ℝ) • BXf X lo_id
theorem ip_KK (u v : Mat) : ip u v = 1 / 2 * KK lo_id lo_id u v := rfl
theorem RX_BX (X : ℕ → Mat) (u v : Mat) : RX X u v = 1 / 2 * BXf X lo_id u v := rfl
theorem ip_apply (u v : Mat) : ip u v = 1 / 2 * ∑ p ∈ range lo_N, ∑ q ∈ range lo_N, u p q * v p q := by
  simp only [ip_KK, KK, ten_id, LinearMap.mul_apply']
def Fn (R : BilinForm ℝ Mat) (v : ℕ → Mat) (c : Mat) : ℝ :=
  ∑ j ∈ range tw_J, tw_w j * (2 * ip (v j) c - (R (v j) (v j) + tw_s j * ip (v j) (v j)))
def S2 (L : ℕ) (f : Mat) : ℝ := ∑ q ∈ range L, ∑ p ∈ range q, f p q
def S3 (L : ℕ) (f : ℕ → Mat) : ℝ := ∑ r ∈ range L, S2 r fun p q => f p q r
def S4 (L : ℕ) (f : ℕ → ℕ → Mat) : ℝ := ∑ s ∈ range L, S3 s fun p q r => f p q r s
theorem sh11 (L : ℕ) (f : Mat) : ∑ p ∈ range L, ∑ q ∈ range L, f p q = S2 L (fun p q => f p q + f q p) + ∑ p ∈ range L, f p p := by
  induction L with
  --> ⊢ ∑ p ∈ range 0, ∑ q ∈ range 0, f p q = (S2 0 fun p q => f p q + f q p) + ∑ p ∈ range 0, f p p
  | zero => simp [S2]
  --> ih : ∑ p ∈ range L, ∑ q ∈ range L, f p q = (S2 L fun p q => f p q + f q p) + ∑ p ∈ range L, f p p
  --> ⊢ ∑ p ∈ range (L + 1), ∑ q ∈ range (L + 1), f p q = (S2 (L + 1) fun p q => f p q + f q p) + ∑ p ∈ range (L + 1), f p p
  | succ L ih => simp only [S2, sum_range_succ, sum_add_distrib] at ih ⊢; /-> ih : ∑ p ∈ range L, ∑ q ∈ range L, f p q = ∑ x ∈ range L, ∑ x_1 ∈ range x, f x_1 x + ∑ x ∈ range L, ∑ x_1 ∈ range x, f x x_1 + ∑ p ∈ range L, f p p  ⊢ ∑ x ∈ range L, ∑ q ∈ range L, f x q + ∑ q ∈ range L, f L q + (∑ x ∈ range L, f x L + f L L) = ∑ x ∈ range L, ∑ x_1 ∈ range x, f x_1 x + ∑ x ∈ range L, f x L + (∑ x ∈ range L, ∑ x_1 ∈ range x, f x x_1 + ∑ q ∈ range L, f L q) + (∑ p ∈ range L, f p p + f L L) -/ linarith
theorem sh21 (L : ℕ) (f : ℕ → Mat) (h1 : ∀ p q, f p q p = 0) (h2 : ∀ p q, f p q q = 0) :
    ∑ r ∈ range L, S2 L (fun p q => f p q r) = S3 L fun p q r => f p q r + f p r q + f q r p := by
  induction L with
  --> ⊢ (∑ r ∈ range 0, S2 0 fun p q => f p q r) = S3 0 fun p q r => f p q r + f p r q + f q r p
  | zero => simp [S3]
  | succ L ih =>
    --> ih : (∑ r ∈ range L, S2 L fun p q => f p q r) = S3 L fun p q r => f p q r + f p r q + f q r p
    --> ⊢ (∑ r ∈ range (L + 1), S2 (L + 1) fun p q => f p q r) = S3 (L + 1) fun p q r => f p q r + f p r q + f q r p
    have := sh11 L fun r p => f p L r
    --> this : ∑ p ∈ range L, ∑ q ∈ range L, f q L p = (S2 L fun p q => f q L p + f p L q) + ∑ p ∈ range L, f p L p
    simp only [S3, S2, sum_range_succ, sum_add_distrib, h1, h2, sum_const_zero] at ih this ⊢; /-> ih : ∑ r ∈ range L, ∑ x ∈ range L, ∑ x_1 ∈ range x, f x_1 x r = ∑ x ∈ range L, ∑ x_1 ∈ range x, ∑ x_2 ∈ range x_1, f x_2 x_1 x + ∑ x ∈ range L, ∑ x_1 ∈ range x, ∑ x_2 ∈ range x_1, f x_2 x x_1 + ∑ x ∈ range L, ∑ x_1 ∈ range x, ∑ x_2 ∈ range x_1, f x_1 x x_2;  this : … = ∑ x ∈ range L, ∑ x_1 ∈ range x, f x L x_1 + ∑ x ∈ range L, ∑ x_1 ∈ range x, f x_1 L x + 0  ⊢ (long) -/ linarith
theorem sh22 (L : ℕ) (f : ℕ → ℕ → Mat) (h1 : ∀ p q s, f p q p s = 0) (h2 : ∀ p q s, f p q q s = 0)
    (h3 : ∀ p q r, f p q r p = 0) (h4 : ∀ p q r, f p q r q = 0) :
    S2 L (fun r s => S2 L fun p q => f p q r s) =
      S4 L fun p q r s => f p q r s + f p r q s + f p s q r + f q r p s + f q s p r + f r s p q := by
  induction L with
  --> ⊢ (S2 0 fun r s => S2 0 fun p q => f p q r s) = S4 0 …
  | zero => simp [S4, S2]
  | succ L ih =>
    --> ih : (S2 L fun r s => S2 L fun p q => f p q r s) = S4 L fun p q r s => f p q r s + f p r q s + f p s q r + f q r p s + f q s p r + f r s p q
    --> ⊢ (S2 (L + 1) fun r s => S2 (L + 1) fun p q => f p q r s) = S4 (L + 1) …
    have a := sh21 L (fun p q r => f p q r L) (by simp [h1]) (by simp [h2])
    --> a : (∑ r ∈ range L, S2 L fun p q => f p q r L) = S3 L fun p q r => f p q r L + f p r q L + f q r p L
    have b := sh21 L (fun r s p => f p L r s) (by simp [h1]) (by simp [h3])
    --> b : (∑ r ∈ range L, S2 L fun p q => f r L p q) = S3 L fun p q r => f r L p q + f q L p r + f p L q r
    have c : ∑ p ∈ range L, S2 L (fun r s => f p L r s) = S2 L fun r s => ∑ p ∈ range L, f p L r s := by
      unfold S2; rw [sum_comm]; sumc; /-> x✝ : x✝¹ ∈ range L  ⊢ ∑ x ∈ range L, ∑ p ∈ range x✝¹, (fun r s => f x L r s) p x✝¹ = ∑ p ∈ range x✝¹, (fun r s => ∑ p ∈ range L, f p L r s) p x✝¹ -/ rw [sum_comm]
    simp only [S4, S3, S2, sum_range_succ, sum_add_distrib, h4, sum_const_zero] at ih a b c ⊢; linarith
theorem sq_S2 (L : ℕ) (f : Mat) (h : ∀ p q, f q p = f p q) (h0 : ∀ p, f p p = 0) :
    ∑ p ∈ range L, ∑ q ∈ range L, f p q = 2 * S2 L f := by
  rw [sh11]; simp only [h0, sum_const_zero, add_zero, S2, mul_sum]
  --> ⊢ ∑ x ∈ range L, ∑ x_1 ∈ range x, (f x_1 x + f x x_1) = ∑ x ∈ range L, ∑ i ∈ range x, 2 * f i x
  refine sum_congr rfl fun q _ => sum_congr rfl fun p _ => ?_
  --> q : ℕ;  x✝¹ : q ∈ range L;  p : ℕ;  x✝ : p ∈ range q  ⊢ f p q + f q p = 2 * f p q
  rw [h p q]; /-> ⊢ f p q + f p q = 2 * f p q -/ ring
structure Anti (c : ℕ → ℕ → Mat) : Prop where
  a : ∀ p q r s, c q p r s = -c p q r s
  b : ∀ p q r s, c p r q s = -c p q r s
  d : ∀ p q r s, c p q s r = -c p q r s
theorem Anti.zero {c : ℕ → ℕ → Mat} (h : Anti c) (p q r : ℕ) :
    c p p q r = 0 ∧ c p q p r = 0 ∧ c p q r p = 0 ∧ c q p p r = 0 ∧ c q p r p = 0 ∧ c q r p p = 0 := by
  have := h.a p p q r; have := h.b p p q r; have := h.d p q p r; have := h.b q p p r; have := h.d q p p r; have := h.d q r p p
  --> this✝⁴ : c p p q r = -c p p q r;  this✝³ : c p q p r = -c p p q r;  this✝² : c p q r p = -c p q p r
  --> this✝¹ : c q p p r = -c q p p r;  this✝ : c q p r p = -c q p p r;  this : c q r p p = -c q r p p
  refine ⟨?_, ?_, ?_, ?_, ?_, ?_⟩ <;> linarith
theorem Anti.shuf {c : ℕ → ℕ → Mat} (h : Anti c) (p q r s : ℕ) :
    c p r q s = -c p q r s ∧ c p s q r = c p q r s ∧ c q r p s = c p q r s ∧ c q s p r = -c p q r s ∧ c r s p q = c p q r s := by
  have := h.b p q r s; have := h.d p q r s; have := h.b p q s r; have := h.a p q r s; have := h.b q p r s
  --> this✝³ : c p r q s = -c p q r s;  this✝² : c p q s r = -c p q r s;  this✝¹ : c p s q r = -c p q s r
  --> this✝ : c q p r s = -c p q r s;  this : c q r p s = -c q p r s
  have := h.d q p r s; have := h.b q p s r; have := h.a p r q s; have := h.d r p q s; have := h.b r p s q
  --> this✝³ : c q p s r = -c q p r s;  this✝² : c q s p r = -c q p s r;  this✝¹ : c r p q s = -c p r q s
  --> this✝ : c r p s q = -c r p q s;  this : c r s p q = -c r p s q
  refine ⟨?_, ?_, ?_, ?_, ?_⟩ <;> linarith
theorem Anti.sum {c : ℕ → ℕ → Mat} (h : Anti c) (L : ℕ) (g : ℕ → ℕ → Mat) :
    S2 L (fun r s => S2 L fun p q => g p q r s * c p q r s) =
      S4 L fun p q r s => (g p q r s - g p r q s + g p s q r + g q r p s - g q s p r + g r s p q) * c p q r s := by
  rw [sh22 L (fun p q r s => g p q r s * c p q r s)]
  --> ⊢ (S4 L fun p q r s => g p q r s * c p q r s + g p r q s * c p r q s + g p s q r * c p s q r + g q r p s * c q r p s + g q s p r * c q s p r + g r s p q * c r s p q) = …
  · congr 1; funext p q r s
    --> p q r s : ℕ
    --> ⊢ g p q r s * c p q r s + g p r q s * c p r q s + g p s q r * c p s q r + g q r p s * c q r p s + g q s p r * c q s p r + g r s p q * c r s p q = (g p q r s - g p r q s + g p s q r + g q r p s - g q s p r + g r s p q) * c p q r s
    obtain ⟨a, b, d, e, f⟩ := h.shuf p q r s
    --> a : c p r q s = -c p q r s;  b : c p s q r = c p q r s;  d : c q r p s = c p q r s
    --> e : c q s p r = -c p q r s;  f : c r s p q = c p q r s
    rw [a, b, d, e, f]; /-> ⊢ g p q r s * c p q r s + g p r q s * -c p q r s + g p s q r * c p q r s + g q r p s * c p q r s + g q s p r * -c p q r s + g r s p q * c p q r s = … -/ ring
  --> ⊢ ∀ (p q s : ℕ), g p q p s * c p q p s = 0
  all_goals intros; simp [h.zero]
def ep (p : ℕ) : ℝ := if p < lo_N then lo_eps p else -lo_mu
def DD (E : ℝ) (p q r s : ℕ) : ℝ := ep p + ep q + ep r + ep s - E
def Good (R : BilinForm ℝ Mat) (E : ℝ) (L : ℕ) (c : ℕ → ℕ → Mat) : Prop :=
  ∃ v : ℕ → ℕ → ℕ → Mat, 0 ≤ S4 L (fun p q r s => DD E p q r s * c p q r s ^ 2) + S2 L fun r s => Fn R (v r s) fun p q => c p q r s
theorem ws_pos (F : LAlg.Facts) {j : ℕ} (hj : j ∈ range tw_J) : 0 < tw_w j ∧ 0 < tw_s j := F.1 j (by simpa using hj)
theorem kernel_le (F : LAlg.Facts) {r : ℝ} (hr : 0 < r) : tw_f (r ^ 2) ≤ 1 / r := by
  have ⟨_, h0, h1, h2, _⟩ := F
  --> left✝ : ∀ j < tw_J, 0 < tw_w j ∧ 0 < tw_s j;  h0 : tw_gr 0 * tw_f 0 ≤ 1
  --> h1 : ∑ j ∈ range tw_J, tw_w j ≤ tw_gr tw_ng
  --> h2 : ∀ i < tw_ng, tw_gr i * tw_f (tw_gr i ^ 2) ≤ 1 ∧ 2 * tw_gr i ^ 3 * tw_f (tw_gr (i + 1) ^ 2) ≤ 3 * tw_gr i ^ 2 - tw_gr (i + 1) ^ 2
  --> right✝ : True
  have gp : ∀ i, 0 < tw_gr i := fun i => exp_pos _
  rw [le_div_iff₀ hr]
  --> ⊢ tw_f (r ^ 2) * r ≤ 1
  have key : ∀ n ≤ tw_ng, r ≤ tw_gr n → tw_f (r ^ 2) * r ≤ 1 := by
    intro n
    --> n : ℕ  ⊢ n ≤ tw_ng → r ≤ tw_gr n → tw_f (r ^ 2) * r ≤ 1
    induction n with
    | zero =>
      --> ⊢ 0 ≤ tw_ng → r ≤ tw_gr 0 → tw_f (r ^ 2) * r ≤ 1
      intro _ h
      --> a✝ : 0 ≤ tw_ng;  h : r ≤ tw_gr 0
      refine le_trans ?_ h0
      --> ⊢ tw_f (r ^ 2) * r ≤ tw_gr 0 * tw_f 0
      simp only [tw_f, sum_mul, mul_sum]
      --> ⊢ ∑ i ∈ range tw_J, tw_w i / (r ^ 2 + tw_s i) * r ≤ ∑ i ∈ range tw_J, tw_gr 0 * (tw_w i / (0 + tw_s i))
      refine sum_le_sum fun j hj => ?_
      --> j : ℕ;  hj : j ∈ range tw_J  ⊢ tw_w j / (r ^ 2 + tw_s j) * r ≤ tw_gr 0 * (tw_w j / (0 + tw_s j))
      have ⟨_, _⟩ := ws_pos F hj
      --> left✝ : 0 < tw_w j;  right✝ : 0 < tw_s j
      have := gp 0
      --> this : 0 < tw_gr 0
      rw [mul_comm]; gcongr; /-> ⊢ 0 ≤ r ^ 2 -/ positivity
    | succ n ih =>
      --> ih : n ≤ tw_ng → r ≤ tw_gr n → tw_f (r ^ 2) * r ≤ 1
      --> ⊢ n + 1 ≤ tw_ng → r ≤ tw_gr (n + 1) → tw_f (r ^ 2) * r ≤ 1
      intro hn hb
      --> hn : n + 1 ≤ tw_ng;  hb : r ≤ tw_gr (n + 1)
      rcases le_or_gt r (tw_gr n) with ha | ha
      --> ha : r ≤ tw_gr n
      · exact ih (by omega) ha
      --> ha : tw_gr n < r
      have ⟨x, y⟩ := h2 n (by first | omega | simp; omega)
      --> x : tw_gr n * tw_f (tw_gr n ^ 2) ≤ 1
      --> y : 2 * tw_gr n ^ 3 * tw_f (tw_gr (n + 1) ^ 2) ≤ 3 * tw_gr n ^ 2 - tw_gr (n + 1) ^ 2
      have a0 := gp n
      --> a0 : 0 < tw_gr n
      generalize tw_gr n = a at *
      --> a : ℝ;  ih : n ≤ tw_ng → r ≤ a → tw_f (r ^ 2) * r ≤ 1;  ha : a < r;  x : a * tw_f (a ^ 2) ≤ 1
      --> y : 2 * a ^ 3 * tw_f (tw_gr (n + 1) ^ 2) ≤ 3 * a ^ 2 - tw_gr (n + 1) ^ 2;  a0 : 0 < a
      generalize tw_gr (n + 1) = b at *
      --> b : ℝ;  hb : r ≤ b;  y : 2 * a ^ 3 * tw_f (b ^ 2) ≤ 3 * a ^ 2 - b ^ 2
      have d1 : 0 < r ^ 2 - a ^ 2 := by nlinarith
      have d2 : 0 ≤ b ^ 2 - r ^ 2 := by nlinarith
      have d3 : 0 < b ^ 2 - a ^ 2 := by linarith
      have cv : (b ^ 2 - a ^ 2) * tw_f (r ^ 2) ≤ (b ^ 2 - r ^ 2) * tw_f (a ^ 2) + (r ^ 2 - a ^ 2) * tw_f (b ^ 2) := by
        simp only [tw_f, mul_sum, ← sum_add_distrib]
        --> ⊢ ∑ i ∈ range tw_J, (b ^ 2 - a ^ 2) * (tw_w i / (r ^ 2 + tw_s i)) ≤ ∑ x ∈ range tw_J, ((b ^ 2 - r ^ 2) * (tw_w x / (a ^ 2 + tw_s x)) + (r ^ 2 - a ^ 2) * (tw_w x / (b ^ 2 + tw_s x)))
        refine sum_le_sum fun j hj => ?_
        --> j : ℕ;  hj : j ∈ range tw_J
        --> ⊢ (b ^ 2 - a ^ 2) * (tw_w j / (r ^ 2 + tw_s j)) ≤ (b ^ 2 - r ^ 2) * (tw_w j / (a ^ 2 + tw_s j)) + (r ^ 2 - a ^ 2) * (tw_w j / (b ^ 2 + tw_s j))
        have ⟨_, _⟩ := ws_pos F hj
        --> left✝ : 0 < tw_w j;  right✝ : 0 < tw_s j
        rw [← sub_nonneg]
        --> ⊢ 0 ≤ … - (b ^ 2 - a ^ 2) * (tw_w j / (r ^ 2 + tw_s j))
        have : 0 ≤ tw_w j * (r ^ 2 - a ^ 2) * (b ^ 2 - r ^ 2) * (b ^ 2 - a ^ 2) / ((a ^ 2 + tw_s j) * (b ^ 2 + tw_s j) * (r ^ 2 + tw_s j)) := by positivity
        refine this.trans_eq ?_
        --> ⊢ tw_w j * (r ^ 2 - a ^ 2) * (b ^ 2 - r ^ 2) * (b ^ 2 - a ^ 2) / ((a ^ 2 + tw_s j) * (b ^ 2 + tw_s j) * (r ^ 2 + tw_s j)) = …
        field_simp; /-> ⊢ (r ^ 2 - a ^ 2) * (b ^ 2 - r ^ 2) * (b ^ 2 - a ^ 2) = (r ^ 2 + tw_s j) * ((b ^ 2 - r ^ 2) * (b ^ 2 + tw_s j) + (r ^ 2 - a ^ 2) * (a ^ 2 + tw_s j)) - (b ^ 2 - a ^ 2) * (a ^ 2 + tw_s j) * (b ^ 2 + tw_s j) -/ ring
      have l : 2 * a ^ 3 * tw_f (r ^ 2) ≤ 3 * a ^ 2 - r ^ 2 := by
        refine le_of_mul_le_mul_left ?_ d3
        --> ⊢ (b ^ 2 - a ^ 2) * (2 * a ^ 3 * tw_f (r ^ 2)) ≤ (b ^ 2 - a ^ 2) * (3 * a ^ 2 - r ^ 2)
        linarith [mul_le_mul_of_nonneg_left cv (by positivity : 0 ≤ 2 * a ^ 3), mul_le_mul_of_nonneg_left y d1.le,
          mul_le_mul_of_nonneg_left x (by positivity : 0 ≤ 2 * a ^ 2 * (b ^ 2 - r ^ 2))]
      refine le_of_mul_le_mul_left ?_ (by positivity : 0 < 2 * a ^ 3)
      --> ⊢ 2 * a ^ 3 * (tw_f (r ^ 2) * r) ≤ 2 * a ^ 3 * 1
      linarith [mul_le_mul_of_nonneg_left l hr.le, (by positivity : 0 ≤ (r - a) ^ 2 * (r + 2 * a))]
  rcases le_or_gt r (tw_gr tw_ng) with h | h
  --> h : r ≤ tw_gr tw_ng
  · exact key _ le_rfl h
  --> h : tw_gr tw_ng < r
  refine le_of_mul_le_mul_right ?_ hr
  --> ⊢ tw_f (r ^ 2) * r * r ≤ 1 * r
  refine le_trans ?_ (h1.trans (by linarith))
  --> ⊢ tw_f (r ^ 2) * r * r ≤ ∑ j ∈ range tw_J, tw_w j
  simp only [tw_f, sum_mul]
  --> ⊢ ∑ i ∈ range tw_J, tw_w i / (r ^ 2 + tw_s i) * r * r ≤ ∑ j ∈ range tw_J, tw_w j
  refine sum_le_sum fun j hj => ?_
  --> j : ℕ;  hj : j ∈ range tw_J  ⊢ tw_w j / (r ^ 2 + tw_s j) * r * r ≤ tw_w j
  have ⟨a, b⟩ := ws_pos F hj
  --> a : 0 < tw_w j;  b : 0 < tw_s j
  rw [div_mul_eq_mul_div, div_mul_eq_mul_div, div_le_iff₀ (by positivity)]
  --> ⊢ tw_w j * r * r ≤ tw_w j * (r ^ 2 + tw_s j)
  linarith [mul_pos a b]
end Lo
end
end

-- Module LMat
def LMat.Facts : Prop :=
  (∀ «e» : ℕ, «e» < (2 : ℕ) → ((Numerics.«tw_ln» «e» (0 : ℕ)) = (0 : ℕ))) ∧
  (∀ «e» : ℕ, «e» < (2 : ℕ) → (∀ «M» : ℕ, «M» < Numerics.«lo_N» → ((Numerics.«tw_ln» «e» («M» + (1 : ℕ))) = ((Numerics.«tw_ln» «e» «M») + (if ((Numerics.«lo_par» «M») = «e») then (1 : ℕ) else (0 : … (the rest restates the numerics in Lean)
section
noncomputable section
namespace Lo
open QM MeasureTheory Real Finset Filter Topology Numerics
open LinearMap (BilinForm)
def AS (u : Mat) : Prop := ∀ p q, u q p = - u p q
def MM (A u : Mat) : Mat := fun p q => ∑ r ∈ range lo_N, A p r * u r q
def MMM (A u B : Mat) : Mat := fun p q => ∑ r ∈ range lo_N, MM A u p r * B q r
def RA (X : ℕ → Mat) (b : Mat) : Mat := fun p q =>
  MM (X 0) b p q - MM (X 0) b q p - 2 * ∑ t ∈ range 3, MMM (X (t+1)) b (X (t+1)) p q
theorem KK_MM (A B u v : Mat) : KK A B u v = ∑ p ∈ range lo_N, ∑ q ∈ range lo_N, u p q * MMM A v B p q := by
  rw [KK_apply]; refine sum_congr rfl fun p _ => ?_
  --> p : ℕ;  x✝ : p ∈ range lo_N
  --> ⊢ ∑ p' ∈ range lo_N, ∑ q ∈ range lo_N, ∑ q' ∈ range lo_N, A p p' * B q q' * (u p q * v p' q') = …
  rw [sum_comm]; refine sum_congr rfl fun q _ => ?_
  --> q : ℕ;  x✝ : q ∈ range lo_N
  --> ⊢ ∑ x ∈ range lo_N, ∑ q' ∈ range lo_N, A p x * B q q' * (u p q * v x q') = u p q * MMM A v B p q
  rw [sum_comm, MMM, mul_sum]; refine sum_congr rfl fun r _ => ?_
  --> r : ℕ;  x✝ : r ∈ range lo_N
  --> ⊢ ∑ x ∈ range lo_N, A p x * B q r * (u p q * v x r) = u p q * (MM A v p r * B q r)
  rw [MM, sum_mul, mul_sum]; /-> ⊢ ∑ x ∈ range lo_N, A p x * B q r * (u p q * v x r) = ∑ i ∈ range lo_N, u p q * (A p i * v i r * B q r) -/ exact sum_congr rfl fun _ _ => by ring
theorem MMM_as {A B v : Mat} (h : AS v) (p q : ℕ) : MMM A v B p q = - MMM B v A q p := by
  simp only [MMM, MM, sum_mul]; rw [sum_comm]; simp only [← sum_neg_distrib]
  --> ⊢ ∑ y ∈ range lo_N, ∑ x ∈ range lo_N, A p y * v y x * B q x = ∑ x ∈ range lo_N, ∑ x_1 ∈ range lo_N, -(B q x_1 * v x_1 x * A p x)
  exact sum_congr rfl fun a _ => sum_congr rfl fun b _ => by rw [h a b]; /-> a : ℕ;  x✝¹ : a ∈ range lo_N;  b : ℕ;  x✝ : b ∈ range lo_N  ⊢ A p a * v a b * B q b = -(B q b * -v a b * A p a) -/ ring
theorem MMM_id (A v : Mat) (p : ℕ) {q : ℕ} (h : q ∈ range lo_N) : MMM A v lo_id p q = MM A v p q := by
  simp only [MMM, id_eq', mul_ite, mul_one, mul_zero, sum_ite_eq, h, if_true]
theorem RX_RA (X : ℕ → Mat) (u : Mat) {b : Mat} (h : AS b) : RX X u b = ip u (RA X b) := by
  rw [RX_BX, BXf_apply, ip_apply]; congr 1
  --> ⊢ ((KK (X 0) lo_id) u) b + ((KK lo_id (X 0)) u) b - 2 * (((KK (X 1) (X 1)) u) b + ((KK (X 2) (X 2)) u) b + ((KK (X 3) (X 3)) u) b) = ∑ p ∈ range lo_N, ∑ q ∈ range lo_N, u p q * RA X b p q
  simp only [KK_MM, ← sum_add_distrib, mul_sum, ← sum_sub_distrib]
  --> ⊢ ∑ x ∈ range lo_N, ∑ x_1 ∈ range lo_N, (u x x_1 * MMM (X 0) b lo_id x x_1 + u x x_1 * MMM lo_id b (X 0) x x_1 - 2 * (u x x_1 * MMM (X 1) b (X 1) x x_1 + u x x_1 * MMM (X 2) b (X 2) x x_1 + u x x_1 * MMM (X 3) b (X 3) x x_1)) = …
  refine sum_congr rfl fun p hp => sum_congr rfl fun q hq => ?_
  --> p : ℕ;  hp : p ∈ range lo_N;  q : ℕ;  hq : q ∈ range lo_N
  --> ⊢ u p q * MMM (X 0) b lo_id p q + u p q * MMM lo_id b (X 0) p q - 2 * (u p q * MMM (X 1) b (X 1) p q + u p q * MMM (X 2) b (X 2) p q + u p q * MMM (X 3) b (X 3) p q) = u p q * RA X b p q
  rw [MMM_as (A := lo_id) h, MMM_id _ _ _ hp, MMM_id _ _ _ hq, RA]
  --> ⊢ u p q * MM (X 0) b p q + u p q * -MM (X 0) b q p - … = u p q * (MM (X 0) b p q - MM (X 0) b q p - 2 * ∑ t ∈ range 3, MMM (X (t + 1)) b (X (t + 1)) p q)
  simp only [sum_range_succ, sum_range_zero]; /-> ⊢ … = u p q * (MM (X 0) b p q - MM (X 0) b q p - 2 * (0 + MMM (X (0 + 1)) b (X (0 + 1)) p q + MMM (X (1 + 1)) b (X (1 + 1)) p q + MMM (X (2 + 1)) b (X (2 + 1)) p q)) -/ ring
theorem RA_as (X : ℕ → Mat) {b : Mat} (h : AS b) : AS (RA X b) := fun p q => by
  --> ⊢ RA X b q p = -RA X b p q
  simp only [RA, MMM_as h q p, sum_neg_distrib]; /-> ⊢ MM (X 0) b q p - MM (X 0) b p q - 2 * -∑ x ∈ range 3, MMM (X (x + 1)) b (X (x + 1)) p q = -(MM (X 0) b p q - MM (X 0) b q p - 2 * ∑ x ∈ range 3, MMM (X (x + 1)) b (X (x + 1)) p q) -/ ring
theorem KK_sym {A B : Mat} (hA : ∀ p q, A p q = A q p) (hB : ∀ p q, B p q = B q p) (u v : Mat) : KK A B u v = KK A B v u := by
  rw [KK_apply, KK_apply, sum_comm]
  --> ⊢ ∑ y ∈ range lo_N, ∑ x ∈ range lo_N, ∑ q ∈ range lo_N, ∑ q' ∈ range lo_N, A x y * B q q' * (u x q * v y q') = ∑ p ∈ range lo_N, ∑ p' ∈ range lo_N, ∑ q ∈ range lo_N, ∑ q' ∈ range lo_N, A p p' * B q q' * (v p q * u p' q')
  refine sum_congr rfl fun p _ => sum_congr rfl fun p' _ => ?_
  --> p : ℕ;  x✝¹ : p ∈ range lo_N;  p' : ℕ;  x✝ : p' ∈ range lo_N
  --> ⊢ ∑ q ∈ range lo_N, ∑ q' ∈ range lo_N, A p' p * B q q' * (u p' q * v p q') = …
  rw [sum_comm]; refine sum_congr rfl fun q _ => sum_congr rfl fun q' _ => ?_
  --> q : ℕ;  x✝¹ : q ∈ range lo_N;  q' : ℕ;  x✝ : q' ∈ range lo_N
  --> ⊢ A p' p * B q' q * (u p' q' * v p q) = A p p' * B q q' * (v p q * u p' q')
  rw [hA p, hB q]; /-> ⊢ A p' p * B q' q * (u p' q' * v p q) = A p' p * B q' q * (v p q * u p' q') -/ ring
theorem tX_sym (t p q : ℕ) : tw_X t p q = tw_X t q p := by
  unfold tw_X tw_xi; /-> ⊢ tw_sc t * (↑(if (lo_par p + lo_par q + t / 3) % 2 = 0 then min (tw_xr t (min p q) (max p q)) 137438953472 else 68719476736) - 68719476736) = tw_sc t * (↑(if (lo_par q + lo_par p + t / 3) % 2 = 0 then min (tw_xr t (min q p) (max q p)) 137438953472 else 68719476736) - 68719476736) -/ rw [min_comm p q, max_comm p q, add_comm (lo_par p)]
theorem tX_par {t p q : ℕ} (h : (lo_par p + lo_par q + t / 3) % 2 ≠ 0) : tw_X t p q = 0 := by
  unfold tw_X tw_xi; rw [if_neg h]; /-> ⊢ tw_sc t * (↑68719476736 - 68719476736) = 0 -/ norm_num
def RT : BilinForm ℝ Mat := RX tw_X
theorem ip_sym (u v : Mat) : ip u v = ip v u := by rw [ip_KK, ip_KK, KK_sym id_symm' id_symm']
theorem RT_sym (u v : Mat) : RT u v = RT v u := by
  simp only [RT, RX_BX, BXf_apply, KK_sym (tX_sym _) (tX_sym _) u v, KK_sym id_symm' (tX_sym _) u v, KK_sym (tX_sym _) id_symm' u v]
theorem ip_nn (u : Mat) : 0 ≤ ip u u := by
  rw [ip_apply]; /-> ⊢ 0 ≤ 1 / 2 * ∑ p ∈ range lo_N, ∑ q ∈ range lo_N, u p q * u p q -/ exact mul_nonneg (by norm_num) (sum_nonneg fun _ _ => sum_nonneg fun _ _ => mul_self_nonneg _)
def fro (A : Mat) : ℝ := √(∑ p ∈ range lo_N, ∑ q ∈ range lo_N, A p q ^ 2)
theorem KK_fro (A B u : Mat) : |KK A B u u| ≤ fro A * fro B * (2 * ip u u) := by
  have h0 := ip_nn u
  --> h0 : 0 ≤ (ip u) u
  refine abs_le_of_sq_le_sq ?_ (by unfold fro; /-> ⊢ 0 ≤ √(∑ p ∈ range lo_N, ∑ q ∈ range lo_N, A p q ^ 2) * √(∑ p ∈ range lo_N, ∑ q ∈ range lo_N, B p q ^ 2) * (2 * (ip u) u) -/ positivity)
  --> ⊢ ((KK A B) u) u ^ 2 ≤ (fro A * fro B * (2 * (ip u) u)) ^ 2
  have h := sum_mul_sq_le_sq_mul_sq (range lo_N ×ˢ range lo_N ×ˢ range lo_N ×ˢ range lo_N)
    (fun x => A x.1 x.2.1 * B x.2.2.1 x.2.2.2) (fun x => u x.1 x.2.2.1 * u x.2.1 x.2.2.2)
  --> h : (∑ i ∈ range lo_N ×ˢ range lo_N ×ˢ range lo_N ×ˢ range lo_N, A i.1 i.2.1 * B i.2.2.1 i.2.2.2 * (u i.1 i.2.2.1 * u i.2.1 i.2.2.2)) ^ 2 ≤ (∑ i ∈ range lo_N ×ˢ range lo_N ×ˢ range lo_N ×ˢ range lo_N, (A i.1 i.2.1 * B i.2.2.1 i.2.2.2) ^ 2) * ∑ i ∈ range lo_N ×ˢ range lo_N ×ˢ range lo_N ×ˢ range lo_N, (u i.1 i.2.2.1 * u i.2.1 i.2.2.2) ^ 2
  simp only [sum_product] at h
  --> h : (∑ x ∈ range lo_N, ∑ x_1 ∈ range lo_N, ∑ x_2 ∈ range lo_N, ∑ x_3 ∈ range lo_N, A x x_1 * B x_2 x_3 * (u x x_2 * u x_1 x_3)) ^ 2 ≤ (∑ x ∈ range lo_N, ∑ x_1 ∈ range lo_N, ∑ x_2 ∈ range lo_N, ∑ x_3 ∈ range lo_N, (A x x_1 * B x_2 x_3) ^ 2) * ∑ x ∈ range lo_N, ∑ x_1 ∈ range lo_N, ∑ x_2 ∈ range lo_N, ∑ x_3 ∈ range lo_N, (u x x_2 * u x_1 x_3) ^ 2
  rw [KK_apply]; refine h.trans (le_of_eq ?_)
  --> ⊢ (∑ x ∈ range lo_N, ∑ x_1 ∈ range lo_N, ∑ x_2 ∈ range lo_N, ∑ x_3 ∈ range lo_N, (A x x_1 * B x_2 x_3) ^ 2) * ∑ x ∈ range lo_N, ∑ x_1 ∈ range lo_N, ∑ x_2 ∈ range lo_N, ∑ x_3 ∈ range lo_N, (u x x_2 * u x_1 x_3) ^ 2 = …
  rw [mul_pow, mul_pow, fro, fro, sq_sqrt (by positivity), sq_sqrt (by positivity)]
  --> ⊢ … = ((∑ p ∈ range lo_N, ∑ q ∈ range lo_N, A p q ^ 2) * ∑ p ∈ range lo_N, ∑ q ∈ range lo_N, B p q ^ 2) * (2 * (ip u) u) ^ 2
  congr 1
  --> ⊢ ∑ x ∈ range lo_N, … = … * …
  · simp only [mul_pow, ← mul_sum, ← sum_mul]
  --> ⊢ … = (2 * (ip u) u) ^ 2
  · simp only [mul_pow, ← mul_sum, ← sum_mul, ip_apply, ← sq]; /-> ⊢ (∑ i ∈ range lo_N, ∑ i_1 ∈ range lo_N, u i i_1 ^ 2) ^ 2 = 2 ^ 2 * ((1 / 2) ^ 2 * (∑ x ∈ range lo_N, ∑ x_1 ∈ range lo_N, u x x_1 ^ 2) ^ 2) -/ ring
theorem RT_ge (H : LMat.Facts) (u : Mat) : RX lo_X u u ≤ RT u u := by
  have h := mul_le_mul_of_nonneg_right H.2.2.2.2.2.2.1 (ip_nn u)
  --> h : (tw_fa 0 (tw_et 0) * tw_fi + ∑ t ∈ range 3, tw_fa (t + 1) 0 * (tw_fb (t + 1) + tw_fc (t + 1))) * (ip u) u ≤ tw_et 0 * (ip u) u
  let D (t : ℕ) (h : ℝ) : Mat := fun p q => tw_X t p q - lo_X t p q - h * lo_id p q
  have ea (t h) : tw_fa t h = fro (D t h) := rfl
  have eb (t) : tw_fb t = fro (tw_X t) := rfl
  have ec (t) : tw_fc t = fro (lo_X t) := rfl
  have ei : tw_fi = fro lo_id := rfl
  simp only [ea, eb, ec, ei, sum_range_succ, sum_range_zero, Nat.cast_zero, zero_add, Nat.reduceAdd] at h
  --> h : (fro (D 0 (tw_et 0)) * fro lo_id + (fro (D 1 0) * (fro (tw_X 1) + fro (lo_X 1)) + fro (D 2 0) * (fro (tw_X 2) + fro (lo_X 2)) + fro (D 3 0) * (fro (tw_X 3) + fro (lo_X 3)))) * (ip u) u ≤ tw_et 0 * (ip u) u
  have e1 : KK (tw_X 0) lo_id u u = KK (lo_X 0) lo_id u u + KK (D 0 (tw_et 0)) lo_id u u + tw_et 0 * KK lo_id lo_id u u := by
    simp only [KK_apply, mul_sum, ← sum_add_distrib, D]; sumc; ring
  have e2 : KK lo_id (tw_X 0) u u = KK lo_id (lo_X 0) u u + KK lo_id (D 0 (tw_et 0)) u u + tw_et 0 * KK lo_id lo_id u u := by
    simp only [KK_apply, mul_sum, ← sum_add_distrib, D]; sumc; ring
  have e3 (t) : KK (tw_X t) (tw_X t) u u ≤ KK (lo_X t) (lo_X t) u u + fro (D t 0) * (fro (tw_X t) + fro (lo_X t)) * (2 * ip u u) := by
    have : KK (tw_X t) (tw_X t) u u = KK (lo_X t) (lo_X t) u u + KK (D t 0) (tw_X t) u u + KK (lo_X t) (D t 0) u u := by
      simp only [KK_apply, ← sum_add_distrib, D]; sumc; /-> x✝⁶ : x✝⁷ ∈ range lo_N;  x✝⁴ : x✝⁵ ∈ range lo_N;  x✝² : x✝³ ∈ range lo_N;  x✝ : x✝¹ ∈ range lo_N  ⊢ tw_X t x✝⁷ x✝⁵ * tw_X t x✝³ x✝¹ * (u x✝⁷ x✝³ * u x✝⁵ x✝¹) = lo_X t x✝⁷ x✝⁵ * lo_X t x✝³ x✝¹ * (u x✝⁷ x✝³ * u x✝⁵ x✝¹) + (tw_X t x✝⁷ x✝⁵ - lo_X t x✝⁷ x✝⁵ - 0 * lo_id x✝⁷ x✝⁵) * tw_X t x✝³ x✝¹ * (u x✝⁷ x✝³ * u x✝⁵ x✝¹) + lo_X t x✝⁷ x✝⁵ * (tw_X t x✝³ x✝¹ - lo_X t x✝³ x✝¹ - 0 * lo_id x✝³ x✝¹) * (u x✝⁷ x✝³ * u x✝⁵ x✝¹) -/ ring
    linarith [(abs_le.1 (KK_fro (D t 0) (tw_X t) u)).2, (abs_le.1 (KK_fro (lo_X t) (D t 0) u)).2]
  have e4 : KK lo_id lo_id u u = 2 * ip u u := by rw [ip_KK]; /-> ⊢ ((KK lo_id lo_id) u) u = 2 * (1 / 2 * ((KK lo_id lo_id) u) u) -/ ring
  rw [RT, RX_BX, RX_BX, BXf_apply, BXf_apply, e1, e2, e4]
  linarith [e3 1, e3 2, e3 3, (abs_le.1 (KK_fro (D 0 (tw_et 0)) lo_id u)).1, (abs_le.1 (KK_fro lo_id (D 0 (tw_et 0)) u)).1]
theorem bu_le (i p q : ℕ) : tw_bu i p q ≤ 262144 := by unfold tw_bu; /-> ⊢ (if p < tw_mg i ∧ q < tw_M i ∧ (lo_par p + lo_par q + tw_md i 2) % 2 = 0 then min (tw_uz (tw_raw i p q) 131072) 262144 else 131072) ≤ 262144 -/ split_ifs <;> omega
theorem bn_le (i p q : ℕ) : tw_bn i p q ≤ 262144 := by have := bu_le i p q; unfold tw_bn; /-> this : tw_bu i p q ≤ 262144  ⊢ (if p < q then tw_bu i p q else if q < p then 262144 - tw_bu i q p else 131072) ≤ 262144 -/ split_ifs <;> omega
theorem xi_le (t p q : ℕ) : tw_xi t p q ≤ 137438953472 := by unfold tw_xi; /-> ⊢ (if (lo_par p + lo_par q + t / 3) % 2 = 0 then min (tw_xr t (min p q) (max p q)) 137438953472 else 68719476736) ≤ 137438953472 -/ split_ifs <;> omega
theorem M_le (i : ℕ) : tw_mg i ≤ tw_M i ∧ tw_M i ≤ lo_N := ⟨min_le_right _ _, min_le_right _ _⟩
theorem b_as (i : ℕ) : AS (tw_b i) := fun p q => by
  --> ⊢ tw_b i q p = -tw_b i p q
  unfold tw_b tw_bn
  --> ⊢ ↑(if q < p then tw_bu i q p else if p < q then 262144 - tw_bu i p q else 131072) - 131072 = -(↑(if p < q then tw_bu i p q else if q < p then 262144 - tw_bu i q p else 131072) - 131072)
  split_ifs <;> first | omega | (push_cast [Nat.cast_sub (bu_le _ _ _)]; ring)
theorem b_zero {i p q : ℕ} (h : tw_M i ≤ q ∨ tw_top i q ≤ p ∨ lo_par p ≠ tw_e i q) : tw_b i p q = 0 := by
  have := M_le i; have := par_lt p
  --> this✝ : tw_mg i ≤ tw_M i ∧ tw_M i ≤ lo_N;  this : lo_par p < 2
  have : tw_bn i p q = 131072 := by
    unfold tw_top tw_e at h; unfold tw_bn tw_bu
    --> h : tw_M i ≤ q ∨ (if q < tw_mg i then tw_M i else tw_mg i) ≤ p ∨ lo_par p ≠ (lo_par q + tw_md i 2) % 2
    --> ⊢ (if p < q then if p < tw_mg i ∧ q < tw_M i ∧ (lo_par p + lo_par q + tw_md i 2) % 2 = 0 then min (tw_uz (tw_raw i p q) 131072) 262144 else 131072 else if q < p then 262144 - if q < tw_mg i ∧ p < tw_M i ∧ (lo_par q + lo_par p + tw_md i 2) % 2 = 0 then min (tw_uz (tw_raw i q p) 131072) 262144 else 131072 else 131072) = 131072
    split_ifs at h ⊢ <;> omega
  rw [tw_b, this]; /-> ⊢ ↑131072 - 131072 = 0 -/ norm_num
theorem sum_shrink {M N : ℕ} (h : M ≤ N) {f : ℕ → ℝ} (hf : ∀ p, M ≤ p → p < N → f p = 0) : ∑ p ∈ range N, f p = ∑ p ∈ range M, f p :=
  (sum_subset (range_mono h) fun p a b => hf p (by simpa using b) (mem_range.1 a)).symm
theorem sum_len (H : LMat.Facts) {e M : ℕ} (he : e < 2) (h : M ≤ lo_N) {f : ℕ → ℝ} (hf : ∀ p, lo_par p ≠ e → f p = 0) :
    ∑ p ∈ range M, f p = ∑ k ∈ range (tw_ln e M), f (tw_orb e k) := by
  induction M with
  --> h : 0 ≤ lo_N  ⊢ ∑ p ∈ range 0, f p = ∑ k ∈ range (tw_ln e 0), f (tw_orb e k)
  | zero => rw [H.1 e he]; /-> ⊢ ∑ p ∈ range 0, f p = ∑ k ∈ range 0, f (tw_orb e k) -/ rfl
  | succ M ih =>
    --> ih : M ≤ lo_N → ∑ p ∈ range M, f p = ∑ k ∈ range (tw_ln e M), f (tw_orb e k);  h : M + 1 ≤ lo_N
    --> ⊢ ∑ p ∈ range (M + 1), f p = ∑ k ∈ range (tw_ln e (M + 1)), f (tw_orb e k)
    rw [sum_range_succ, ih (by omega), H.2.1 e he M h]
    --> ⊢ ∑ k ∈ range (tw_ln e M), f (tw_orb e k) + f M = ∑ k ∈ range (tw_ln e M + if lo_par M = e then 1 else 0), f (tw_orb e k)
    split_ifs with g
    --> g : lo_par M = e
    --> ⊢ ∑ k ∈ range (tw_ln e M), f (tw_orb e k) + f M = ∑ k ∈ range (tw_ln e M + 1), f (tw_orb e k)
    · rw [sum_range_succ, ← g, H.2.2.1 M h]
    --> g : ¬lo_par M = e
    --> ⊢ ∑ k ∈ range (tw_ln e M), f (tw_orb e k) + f M = ∑ k ∈ range (tw_ln e M + 0), f (tw_orb e k)
    · rw [hf M g]; /-> ⊢ ∑ k ∈ range (tw_ln e M), f (tw_orb e k) + 0 = ∑ k ∈ range (tw_ln e M + 0), f (tw_orb e k) -/ simp
theorem e_lt (i q : ℕ) : tw_e i q < 2 := Nat.mod_lt _ two_pos
theorem top_le' (i q : ℕ) : tw_top i q ≤ lo_N := by have := M_le i; unfold tw_top; /-> this : tw_mg i ≤ tw_M i ∧ tw_M i ≤ lo_N  ⊢ (if q < tw_mg i then tw_M i else tw_mg i) ≤ lo_N -/ split_ifs <;> omega
theorem sum_supp (H : LMat.Facts) (i q : ℕ) (f : ℕ → ℝ) : ∑ p ∈ range lo_N, f p * tw_b i p q =
    ∑ k ∈ range (tw_len i q), f (tw_orb (tw_e i q) k) * tw_b i (tw_orb (tw_e i q) k) q := by
  rw [sum_shrink (top_le' i q) fun p h _ => by rw [b_zero (.inr (.inl h)), mul_zero]]
  --> ⊢ ∑ p ∈ range (tw_top i q), f p * tw_b i p q = …
  exact sum_len H (e_lt i q) (top_le' i q) (f := fun p => f p * tw_b i p q) fun p h => by simp only [b_zero (.inr (.inr h)), mul_zero]
theorem sm_eq {a b : ℕ} (ha : a ≤ 137438953472) (hb : b ≤ 262144) :
    (tw_sm a b : ℝ) = 2 * (((a : ℝ) - 68719476736) * ((b : ℝ) - 131072)) + 18014398509481984 := by
  unfold tw_sm; push_cast [Nat.cast_sub ha, Nat.cast_sub hb]; /-> ⊢ ↑a * ↑b + (137438953472 - ↑a) * (262144 - ↑b) = 2 * ((↑a - 68719476736) * (↑b - 131072)) + 18014398509481984 -/ ring
theorem Xb_zero {i t p q : ℕ} (h : ¬(q < tw_M i ∧ (lo_par p + t / 3) % 2 = tw_e i q)) : tw_Xb i t p q = 0 := by
  unfold tw_Xb; /-> ⊢ (if q < tw_M i ∧ (lo_par p + t / 3) % 2 = tw_e i q then tw_dot (tw_xo t p) (tw_bo i q) (tw_len i q) else 0) = 0 -/ rw [if_neg h] <;> simp
theorem Xb_eq (H : LMat.Facts) {i t p : ℕ} (hi : i < tw_nm) (ht : t < 4) (hp : p < lo_N) (q : ℕ) :
    MM (tw_X t) (tw_b i) p q = tw_sc t / 2 * tw_Xb i t p q := by
  by_cases h : q < tw_M i ∧ (lo_par p + t / 3) % 2 = tw_e i q
  --> h : q < tw_M i ∧ (lo_par p + t / 3) % 2 = tw_e i q
  · rw [MM, sum_supp H, tw_Xb, if_pos h, tw_dot]; push_cast
    --> ⊢ ∑ k ∈ range (tw_len i q), tw_X t p (tw_orb (tw_e i q) k) * tw_b i (tw_orb (tw_e i q) k) q = tw_sc t / 2 * (∑ x ∈ range (tw_len i q), ↑(tw_sm (tw_xa (tw_xo t p + x)) (tw_ba (tw_bo i q + x))) - ↑(tw_len i q) * 18014398509481984)
    rw [show (tw_len i q : ℝ) * 18014398509481984 = ∑ k ∈ range (tw_len i q), 18014398509481984 by simp, ← sum_sub_distrib, mul_sum]
    --> ⊢ … = ∑ i_1 ∈ range (tw_len i q), tw_sc t / 2 * (↑(tw_sm (tw_xa (tw_xo t p + i_1)) (tw_ba (tw_bo i q + i_1))) - 18014398509481984)
    refine sum_congr rfl fun k hk => ?_
    --> k : ℕ;  hk : k ∈ range (tw_len i q)
    --> ⊢ … = tw_sc t / 2 * (↑(tw_sm (tw_xa (tw_xo t p + k)) (tw_ba (tw_bo i q + k))) - 18014398509481984)
    have hk := mem_range.1 hk
    --> hk : k < tw_len i q
    rw [H.2.2.2.2.1 p hp t ht k (hk.trans_le (H.2.2.2.1 _ (e_lt i q) _ (Nat.lt_succ_of_le (top_le' i q)))),
      H.2.2.2.2.2.1 i hi q h.1 k hk, tw_xk, h.2, sm_eq (xi_le _ _ _) (bn_le _ _ _), tw_X, tw_b]
    --> ⊢ tw_sc t * (↑(tw_xi t p (tw_orb (tw_e i q) k)) - 68719476736) * (↑(tw_bn i (tw_orb (tw_e i q) k) q) - 131072) = tw_sc t / 2 * (2 * ((↑(tw_xi t p (tw_orb (tw_e i q) k)) - 68719476736) * (↑(tw_bn i (tw_orb (tw_e i q) k) q) - 131072)) + 18014398509481984 - 18014398509481984)
    push_cast; ring
  --> h : ¬(q < tw_M i ∧ (lo_par p + t / 3) % 2 = tw_e i q)
  · rw [Xb_zero h, mul_zero]; refine sum_eq_zero fun r _ => ?_
    --> r : ℕ;  x✝ : r ∈ range lo_N  ⊢ tw_X t p r * tw_b i r q = 0
    by_cases g : (lo_par p + lo_par r + t / 3) % 2 = 0
    --> g : (lo_par p + lo_par r + t / 3) % 2 = 0
    · have := par_lt r; /-> this : lo_par r < 2 -/ rw [b_zero (by omega), mul_zero]
    --> g : ¬(lo_par p + lo_par r + t / 3) % 2 = 0
    · rw [tX_par g, zero_mul]
theorem Oq_eq (H : LMat.Facts) (j i : ℕ) : ip (tw_b j) (tw_b i) = tw_Oq j i := by
  rw [ip_apply, sum_comm, tw_Oq]; simp only [sum_supp H]; push_cast; /-> ⊢ 1 / 2 * ∑ x ∈ range lo_N, ∑ k ∈ range (tw_len i x), tw_b j (tw_orb (tw_e i x) k) x * tw_b i (tw_orb (tw_e i x) k) x = (∑ x ∈ range lo_N, ∑ k ∈ range (tw_len i x), tw_b j (tw_orb (tw_e i x) k) x * tw_b i (tw_orb (tw_e i x) k) x) / 2 -/ ring
theorem Rl_eq (H : LMat.Facts) {i p q : ℕ} (hi : i < tw_nm) (hp : p < q) (hq : q < lo_N) : RA tw_X (tw_b i) p q = tw_Rl i p q := by
  rw [tw_Rl, if_pos hp, RA, Xb_eq H hi (by omega) hq, Xb_eq H hi (by omega) (hp.trans hq), mul_sum]
  --> ⊢ tw_sc 0 / 2 * tw_Xb i 0 p q - tw_sc 0 / 2 * tw_Xb i 0 q p - ∑ i_1 ∈ range 3, 2 * MMM (tw_X (i_1 + 1)) (tw_b i) (tw_X (i_1 + 1)) p q = tw_sc 0 / 2 * (tw_Xb i 0 p q - tw_Xb i 0 q p) - ∑ t ∈ range 3, tw_sc (t + 1) * ∑ r ∈ range (tw_M i), tw_Xl i t p r * tw_xl t q r
  congr 1
  --> ⊢ tw_sc 0 / 2 * tw_Xb i 0 p q - tw_sc 0 / 2 * tw_Xb i 0 q p = tw_sc 0 / 2 * (tw_Xb i 0 p q - tw_Xb i 0 q p)
  · push_cast; ring
  --> ⊢ ∑ i_1 ∈ range 3, 2 * MMM (tw_X (i_1 + 1)) (tw_b i) (tw_X (i_1 + 1)) p q = ∑ t ∈ range 3, tw_sc (t + 1) * ∑ r ∈ range (tw_M i), tw_Xl i t p r * tw_xl t q r
  refine sum_congr rfl fun t ht => ?_
  --> t : ℕ;  ht : t ∈ range 3  ⊢ 2 * MMM (tw_X (t + 1)) (tw_b i) (tw_X (t + 1)) p q = …
  have ht : t + 1 < 4 := by have := mem_range.1 ht; /-> this : t < 3 -/ omega
  simp only [MMM, Xb_eq H hi ht (hp.trans hq), tw_Xl, tw_xl]
  --> ⊢ 2 * ∑ x ∈ range lo_N, tw_sc (t + 1) / 2 * tw_Xb i (t + 1) p x * tw_X (t + 1) q x = tw_sc (t + 1) * ∑ r ∈ range (tw_M i), tw_Xb i (t + 1) p r * tw_X (t + 1) q r
  rw [sum_shrink (M_le i).2 fun r h _ => by rw [Xb_zero (by omega)]; ring, mul_sum, mul_sum]
  --> ⊢ ∑ i_1 ∈ range (tw_M i), 2 * (tw_sc (t + 1) / 2 * tw_Xb i (t + 1) p i_1 * tw_X (t + 1) q i_1) = ∑ i_1 ∈ range (tw_M i), tw_sc (t + 1) * (tw_Xb i (t + 1) p i_1 * tw_X (t + 1) q i_1)
  exact sum_congr rfl fun _ _ => by ring
theorem Rr_eq (H : LMat.Facts) {i t : ℕ} (hi : i < tw_nm) (ht : t + 1 < 4) :
    KK (tw_X (t+1)) (tw_X (t+1)) (tw_b i) (tw_b i) = -((tw_sc (t+1) / 2) ^ 2 * ∑ q ∈ range lo_N, tw_Rr i t q) := by
  have e : ∑ q ∈ range lo_N, tw_Rr i t q = ∑ p ∈ range lo_N, ∑ q ∈ range lo_N, tw_XX i (t+1) p q := by
    rw [sh11, S2, ← sum_add_distrib]; refine sum_congr rfl fun q hq => ?_
    --> q : ℕ;  hq : q ∈ range lo_N
    --> ⊢ tw_Rr i t q = ∑ p ∈ range q, (tw_XX i (t + 1) p q + tw_XX i (t + 1) q p) + tw_XX i (t + 1) q q
    unfold tw_Rr; split_ifs with h
    --> h : q < tw_M i  ⊢ tw_Rt i (t + 1) q ((tw_e i q + (t + 1) / 3) % 2) = …
    · rw [tw_Rt, ← sum_len H (Nat.mod_lt _ two_pos) (mem_range.1 hq).le (f := fun p => tw_XX i (t+1) p q), mul_sum]
      --> ⊢ ∑ i_1 ∈ range q, 2 * tw_XX i (t + 1) i_1 q + tw_XX i (t + 1) q q = …
      · congr 1; /-> ⊢ ∑ i_1 ∈ range q, 2 * tw_XX i (t + 1) i_1 q = ∑ p ∈ range q, (tw_XX i (t + 1) p q + tw_XX i (t + 1) q p) -/ exact sum_congr rfl fun _ _ => by simp only [tw_XX]; push_cast; /-> x✝ : x✝¹ ∈ range q  ⊢ 2 * (tw_Xb i (t + 1) x✝¹ q * tw_Xb i (t + 1) q x✝¹) = tw_Xb i (t + 1) x✝¹ q * tw_Xb i (t + 1) q x✝¹ + tw_Xb i (t + 1) q x✝¹ * tw_Xb i (t + 1) x✝¹ q -/ ring
      --> ⊢ ∀ (p : ℕ), lo_par p ≠ (tw_e i q + (t + 1) / 3) % 2 → tw_XX i (t + 1) p q = 0
      · intro p h; have := par_lt p; simp only [tw_XX]; /-> p : ℕ;  h : lo_par p ≠ (tw_e i q + (t + 1) / 3) % 2;  this : lo_par p < 2  ⊢ tw_Xb i (t + 1) p q * tw_Xb i (t + 1) q p = 0 -/ rw [Xb_zero (p := p) (by omega), zero_mul]
    --> h : ¬q < tw_M i
    --> ⊢ 0 = ∑ p ∈ range q, (tw_XX i (t + 1) p q + tw_XX i (t + 1) q p) + tw_XX i (t + 1) q q
    · simp [tw_XX, fun p => Xb_zero (i := i) (t := t+1) (p := p) (q := q) (by omega)]
  rw [e, KK_MM, mul_sum, ← sum_neg_distrib]; refine sum_congr rfl fun p hp => ?_
  --> p : ℕ;  hp : p ∈ range lo_N
  --> ⊢ ∑ q ∈ range lo_N, tw_b i p q * MMM (tw_X (t + 1)) (tw_b i) (tw_X (t + 1)) p q = -((tw_sc (t + 1) / 2) ^ 2 * ∑ q ∈ range lo_N, tw_XX i (t + 1) p q)
  simp only [MMM, mul_sum]; rw [sum_comm, ← sum_neg_distrib]; refine sum_congr rfl fun q hq => ?_
  --> q : ℕ;  hq : q ∈ range lo_N
  --> ⊢ ∑ x ∈ range lo_N, tw_b i p x * (MM (tw_X (t + 1)) (tw_b i) p q * tw_X (t + 1) x q) = -((tw_sc (t + 1) / 2) ^ 2 * tw_XX i (t + 1) p q)
  trans -(MM (tw_X (t+1)) (tw_b i) p q * MM (tw_X (t+1)) (tw_b i) q p)
  --> ⊢ … = -(MM (tw_X (t + 1)) (tw_b i) p q * MM (tw_X (t + 1)) (tw_b i) q p)
  · generalize MM (tw_X (t+1)) (tw_b i) p q = z
    --> z : ℝ
    --> ⊢ ∑ x ∈ range lo_N, tw_b i p x * (z * tw_X (t + 1) x q) = -(z * MM (tw_X (t + 1)) (tw_b i) q p)
    rw [MM, mul_sum, ← sum_neg_distrib]; /-> ⊢ … = ∑ x ∈ range lo_N, -(z * (tw_X (t + 1) q x * tw_b i x p)) -/ exact sum_congr rfl fun r _ => by rw [b_as i p r, tX_sym _ q]; /-> r : ℕ;  x✝ : r ∈ range lo_N  ⊢ tw_b i p r * (z * tw_X (t + 1) r q) = -(z * (tw_X (t + 1) r q * -tw_b i p r)) -/ ring
  --> ⊢ -(MM (tw_X (t + 1)) (tw_b i) p q * MM (tw_X (t + 1)) (tw_b i) q p) = …
  · rw [Xb_eq H hi ht (mem_range.1 hp), Xb_eq H hi ht (mem_range.1 hq), tw_XX]; /-> ⊢ -(tw_sc (t + 1) / 2 * tw_Xb i (t + 1) p q * (tw_sc (t + 1) / 2 * tw_Xb i (t + 1) q p)) = -((tw_sc (t + 1) / 2) ^ 2 * (tw_Xb i (t + 1) p q * tw_Xb i (t + 1) q p)) -/ ring
theorem Rq_eq (H : LMat.Facts) {i : ℕ} (hi : i < tw_nm) : RT (tw_b i) (tw_b i) = tw_Rq i := by
  have e1 : KK lo_id (tw_X 0) (tw_b i) (tw_b i) = KK (tw_X 0) lo_id (tw_b i) (tw_b i) := by
    rw [KK_MM, KK_MM, sum_comm]; refine sum_congr rfl fun p _ => sum_congr rfl fun q _ => ?_
    --> p : ℕ;  x✝¹ : p ∈ range lo_N;  q : ℕ;  x✝ : q ∈ range lo_N
    --> ⊢ tw_b i q p * MMM lo_id (tw_b i) (tw_X 0) q p = tw_b i p q * MMM (tw_X 0) (tw_b i) lo_id p q
    rw [MMM_as (b_as i), b_as i p q]; /-> ⊢ -tw_b i p q * -MMM (tw_X 0) (tw_b i) lo_id p q = tw_b i p q * MMM (tw_X 0) (tw_b i) lo_id p q -/ ring
  have e2 : KK (tw_X 0) lo_id (tw_b i) (tw_b i) = tw_sc 0 / 2 * ∑ q ∈ range lo_N, tw_R0 i q := by
    rw [KK_MM, sum_comm, mul_sum]; refine sum_congr rfl fun q hq => ?_
    --> q : ℕ;  hq : q ∈ range lo_N
    --> ⊢ ∑ x ∈ range lo_N, tw_b i x q * MMM (tw_X 0) (tw_b i) lo_id x q = tw_sc 0 / 2 * tw_R0 i q
    rw [tw_R0, ← sum_supp H i q (fun p => tw_Xb i 0 p q), mul_sum]; refine sum_congr rfl fun p hp => ?_
    --> p : ℕ;  hp : p ∈ range lo_N
    --> ⊢ tw_b i p q * MMM (tw_X 0) (tw_b i) lo_id p q = tw_sc 0 / 2 * (tw_Xb i 0 p q * tw_b i p q)
    rw [MMM_id _ _ _ hq, Xb_eq H hi (by omega) (mem_range.1 hp)]; /-> ⊢ tw_b i p q * (tw_sc 0 / 2 * tw_Xb i 0 p q) = tw_sc 0 / 2 * (tw_Xb i 0 p q * tw_b i p q) -/ ring
  have a := Rr_eq H hi (t := 0) (by omega)
  --> a : ((KK (tw_X (0 + 1)) (tw_X (0 + 1))) (tw_b i)) (tw_b i) = -((tw_sc (0 + 1) / 2) ^ 2 * ∑ q ∈ range lo_N, tw_Rr i 0 q)
  have b := Rr_eq H hi (t := 1) (by omega)
  --> b : ((KK (tw_X (1 + 1)) (tw_X (1 + 1))) (tw_b i)) (tw_b i) = -((tw_sc (1 + 1) / 2) ^ 2 * ∑ q ∈ range lo_N, tw_Rr i 1 q)
  have c := Rr_eq H hi (t := 2) (by omega)
  --> c : ((KK (tw_X (2 + 1)) (tw_X (2 + 1))) (tw_b i)) (tw_b i) = -((tw_sc (2 + 1) / 2) ^ 2 * ∑ q ∈ range lo_N, tw_Rr i 2 q)
  rw [RT, RX_BX, BXf_apply, e1, e2, a, b, c, tw_Rq]; simp only [sum_range_succ, sum_range_zero]; push_cast; ring
end Lo
end
end

-- Module LGem
def LGem.Facts : Prop :=
  (∀ «q» : ℕ, «q» < Numerics.«lo_N» → (∀ «P» : ℕ, «P» < (2 : ℕ) → (∀ «c» : ℕ, «c» < (7 : ℕ) → (∀ «n» : ℕ, «n» < (Numerics.«tw_nG» «P» «c») → (∀ «p» : ℕ, «p» < «q» → ((Numerics.«tw_bn» (Numerics.«tw_mid» (Numerics.«tw_g» «P» «c» «n»)) «p» «q») = (if («n» < (Numerics.«tw_cnt» … (the rest restates the numerics in Lean)
section
noncomputable section
namespace Lo
open QM MeasureTheory Real Finset Filter Topology Numerics
open LinearMap (BilinForm)

def Bj (j : ℕ) : BilinForm ℝ Mat := RT + tw_s j • ip
theorem Bj_apply (j : ℕ) (u v : Mat) : Bj j u v = RT u v + tw_s j * ip u v := rfl
def BB : BilinForm ℝ (ℕ → Mat) := ∑ j ∈ range tw_J, tw_w j • (Bj j).compl₁₂ (LinearMap.proj j) (LinearMap.proj j)
theorem BB_apply (u v : ℕ → Mat) : BB u v = ∑ j ∈ range tw_J, tw_w j * Bj j (u j) (v j) := by
  simp [BB, LinearMap.sum_apply]
def bM (i : ℕ) : Mat := tw_b i
def VG (g : ℕ) : ℕ → Mat := fun j => ∑ k ∈ range (tw_K g), tw_la g j k • bM (tw_mid g + k)
def v0 (P r s : ℕ) : ℕ → Mat := ∑ n ∈ range (tw_nG P (tw_cls P s r)), tw_sp P s r n • VG (tw_g P (tw_cls P s r) n)
theorem bil_left {M : Type} [AddCommGroup M] [Module ℝ M] (B : BilinForm ℝ M) (s : Finset ℕ) (a : ℕ → ℝ) (u : ℕ → M) (v : M) :
    B (∑ i ∈ s, a i • u i) v = ∑ i ∈ s, a i * B (u i) v := by simp [LinearMap.sum_apply]
theorem v0_apply (P r s j : ℕ) : v0 P r s j = ∑ n ∈ range (tw_nG P (tw_cls P s r)), tw_sp P s r n • VG (tw_g P (tw_cls P s r) n) j := by
  unfold v0; rw [Finset.sum_apply]; /-> ⊢ ∑ c ∈ range (tw_nG P (tw_cls P s r)), (tw_sp P s r c • VG (tw_g P (tw_cls P s r) c)) j = … -/ rfl
theorem cut {M N : ℕ} {f : ℕ → ℝ} (h : M ≤ N) (z : ∀ p, M ≤ p → p < N → f p = 0) : ∑ p ∈ range N, f p = ∑ p ∈ range M, f p :=
  (sum_subset (range_mono h) fun p a b => z p (by simpa using b) (mem_range.1 a)).symm
theorem NP_le (P : ℕ) : tw_NP P ≤ lo_N := min_le_right _ _
theorem nG_zero (P : ℕ) : tw_nG P 0 = 0 := by simp [tw_nG]
theorem nG_le (P c : ℕ) : tw_nG P c ≤ 100 := by unfold tw_nG; /-> ⊢ (if c = 0 then 0 else min (tw_gd P c 0) 100) ≤ 100 -/ split_ifs <;> omega
theorem cls_lt (P s r : ℕ) : tw_cls P s r < 7 := by
  unfold tw_cls; split_ifs
  --> h✝ : r < s ∧ s < tw_NP P ∧ r < tw_ra P (tw_cr P s r) ∧ tw_lv r s ≤ tw_hs (tw_cr P s r)
  --> ⊢ tw_cr P s r < 7
  · unfold tw_cr; /-> ⊢ tw_cq P s r % 7 < 7 -/ omega
  --> h✝ : ¬(r < s ∧ s < tw_NP P ∧ r < tw_ra P (tw_cr P s r) ∧ tw_lv r s ≤ tw_hs (tw_cr P s r))  ⊢ 0 < 7
  · omega
theorem cls_ne {P s r : ℕ} (h : tw_cls P s r ≠ 0) : s < tw_NP P ∧ r < tw_ra P (tw_cls P s r) ∧ tw_lv r s ≤ tw_hs (tw_cls P s r) := by
  unfold tw_cls at *; split_ifs at * with a
  --> a : r < s ∧ s < tw_NP P ∧ r < tw_ra P (tw_cr P s r) ∧ tw_lv r s ≤ tw_hs (tw_cr P s r)
  --> h : tw_cr P s r ≠ 0  ⊢ s < tw_NP P ∧ r < tw_ra P (tw_cr P s r) ∧ tw_lv r s ≤ tw_hs (tw_cr P s r)
  · tauto
  --> a : ¬(r < s ∧ s < tw_NP P ∧ r < tw_ra P (tw_cr P s r) ∧ tw_lv r s ≤ tw_hs (tw_cr P s r));  h : 0 ≠ 0
  --> ⊢ s < tw_NP P ∧ r < tw_ra P 0 ∧ tw_lv r s ≤ tw_hs 0
  · exact absurd rfl h
theorem cls_big {P s : ℕ} (h : tw_NP P ≤ s) (r : ℕ) : tw_cls P s r = 0 := by
  by_contra a; have := (cls_ne a).1; /-> a : ¬tw_cls P s r = 0;  this : s < tw_NP P  ⊢ False -/ omega
theorem cnt_le (P c q p : ℕ) : tw_cnt P c q p ≤ tw_nG P c := by unfold tw_cnt; /-> ⊢ (if q < tw_NP P ∧ tw_lv p q + tw_hs c ≤ 2 then min (tw_cw P c q p) (tw_nG P c) else 0) ≤ tw_nG P c -/ split_ifs <;> omega
theorem cnt_ne {P c q p : ℕ} (h : tw_cnt P c q p ≠ 0) : q < tw_NP P ∧ tw_lv p q + tw_hs c ≤ 2 := by
  unfold tw_cnt at h; split_ifs at h with a
  --> a : q < tw_NP P ∧ tw_lv p q + tw_hs c ≤ 2;  h : min (tw_cw P c q p) (tw_nG P c) ≠ 0
  · exact a
  --> a : ¬(q < tw_NP P ∧ tw_lv p q + tw_hs c ≤ 2);  h : 0 ≠ 0
  · exact absurd rfl h
theorem Yn_zero {P p q r s : ℕ} (h : tw_NP P ≤ q ∨ tw_NP P ≤ s ∨ 2 < tw_lv p q + tw_lv r s) : tw_Yn P p q r s = 1801439850948198400 := by
  have : tw_cnt P (tw_cls P s r) q p = 0 := by
    by_contra a
    --> a : ¬tw_cnt P (tw_cls P s r) q p = 0  ⊢ False
    have b := cnt_ne a
    --> b : q < tw_NP P ∧ tw_lv p q + tw_hs (tw_cls P s r) ≤ 2
    have c : tw_cls P s r ≠ 0 := fun e => by have := cnt_le P 0 q p; rw [nG_zero] at this; rw [e] at a; /-> a : ¬tw_cnt P 0 q p = 0;  e : tw_cls P s r = 0;  this : tw_cnt P 0 q p ≤ 0 -/ omega
    have := cls_ne c; /-> this : s < tw_NP P ∧ r < tw_ra P (tw_cls P s r) ∧ tw_lv r s ≤ tw_hs (tw_cls P s r) -/ omega
  simp [tw_Yn, tw_Yc, this, tw_Yd]
theorem y_zero {P p q r s : ℕ} (a : q < r) (b : r < s) (h : tw_NP P ≤ s ∨ tw_m1 ≤ q) : tw_y P p q r s = 0 := by
  unfold tw_y
  --> ⊢ ↑(tw_Yn P p q r s + tw_Yn P p s q r + tw_Yn P q r p s + tw_Yn P r s p q) - ↑(tw_Yn P p r q s + tw_Yn P q s p r + 3602879701896396800) = 0
  rw [@Yn_zero P p q r s, @Yn_zero P p s q r, @Yn_zero P q r p s, @Yn_zero P r s p q, @Yn_zero P p r q s, @Yn_zero P q s p r]
  --> ⊢ ↑(1801439850948198400 + 1801439850948198400 + 1801439850948198400 + 1801439850948198400) - ↑(1801439850948198400 + 1801439850948198400 + 3602879701896396800) = 0
  · norm_num
  --> ⊢ tw_NP P ≤ s ∨ tw_NP P ≤ r ∨ 2 < tw_lv q s + tw_lv p r
  all_goals (unfold tw_lv; split_ifs <;> omega)
def YY (P p q r s : ℕ) : ℝ := ∑ n ∈ range (tw_nG P (tw_cls P s r)), tw_sp P s r n * tw_b (tw_mid (tw_g P (tw_cls P s r) n)) p q
theorem b_big (i p : ℕ) {q : ℕ} (h : lo_N ≤ q) : tw_b i p q = 0 := b_zero (Or.inl ((M_le i).2.trans h))
theorem Yn_eq (K : LGem.Facts) {P p q : ℕ} (hP : P < 2) (h : p < q) (r s : ℕ) : (tw_Yn P p q r s : ℝ) = YY P p q r s + 1801439850948198400 := by
  rcases le_or_gt lo_N q with hq | hq
  --> hq : lo_N ≤ q
  · rw [Yn_zero (Or.inl ((NP_le P).trans hq))]; /-> ⊢ ↑1801439850948198400 = YY P p q r s + 1801439850948198400 -/ simp [YY, b_big _ _ hq]
  --> hq : q < lo_N
  have t := fun n hn => K.1 q hq P hP _ (cls_lt P s r) n hn p h
  --> t : ∀ n < tw_nG P (tw_cls P s r), tw_bn (tw_mid (tw_g P (tw_cls P s r) n)) p q = if n < tw_cnt P (tw_cls P s r) q p then tw_gt (tw_go P (tw_cls P s r) q p + n) else 131072
  have l := cnt_le P (tw_cls P s r) q p
  --> l : tw_cnt P (tw_cls P s r) q p ≤ tw_nG P (tw_cls P s r)
  unfold YY tw_Yn tw_Yc tw_Yd
  --> ⊢ ↑(∑ k ∈ range (tw_cnt P (tw_cls P s r) q p), tw_sm (tw_st (tw_so P s r + k)) (tw_gt (tw_go P (tw_cls P s r) q p + k)) + (100 - tw_cnt P (tw_cls P s r) q p) * 18014398509481984) = ∑ n ∈ range (tw_nG P (tw_cls P s r)), tw_sp P s r n * tw_b (tw_mid (tw_g P (tw_cls P s r) n)) p q + 1801439850948198400
  rw [cut l fun n a b => by unfold tw_b; rw [t n b, if_neg (by omega)]; /-> n : ℕ;  a : tw_cnt P (tw_cls P s r) q p ≤ n;  b : n < tw_nG P (tw_cls P s r)  ⊢ tw_sp P s r n * (↑131072 - 131072) = 0 -/ norm_num]
  --> ⊢ … = ∑ p_1 ∈ range (tw_cnt P (tw_cls P s r) q p), tw_sp P s r p_1 * tw_b (tw_mid (tw_g P (tw_cls P s r) p_1)) p q + 1801439850948198400
  rw [Nat.cast_add, Nat.cast_mul, Nat.cast_sub (l.trans (nG_le _ _)), Nat.cast_sum,
    sum_congr rfl (g := fun n => tw_sp P s r n * tw_b (tw_mid (tw_g P (tw_cls P s r) n)) p q + 18014398509481984)]
  --> ⊢ ∑ n ∈ range (tw_cnt P (tw_cls P s r) q p), (tw_sp P s r n * tw_b (tw_mid (tw_g P (tw_cls P s r) n)) p q + 18014398509481984) + (↑100 - ↑(tw_cnt P (tw_cls P s r) q p)) * ↑18014398509481984 = …
  · rw [sum_add_distrib, sum_const, card_range, nsmul_eq_mul]; push_cast; /-> ⊢ ∑ x ∈ range (tw_cnt P (tw_cls P s r) q p), tw_sp P s r x * tw_b (tw_mid (tw_g P (tw_cls P s r) x)) p q + ↑(tw_cnt P (tw_cls P s r) q p) * 18014398509481984 + (100 - ↑(tw_cnt P (tw_cls P s r) q p)) * 18014398509481984 = ∑ x ∈ range (tw_cnt P (tw_cls P s r) q p), tw_sp P s r x * tw_b (tw_mid (tw_g P (tw_cls P s r) x)) p q + 1801439850948198400 -/ ring
  --> ⊢ ∀ x ∈ range (tw_cnt P (tw_cls P s r) q p), ↑(tw_sm (tw_st (tw_so P s r + x)) (tw_gt (tw_go P (tw_cls P s r) q p + x))) = tw_sp P s r x * tw_b (tw_mid (tw_g P (tw_cls P s r) x)) p q + 18014398509481984
  intro n hn
  --> n : ℕ;  hn : n ∈ range (tw_cnt P (tw_cls P s r) q p)
  --> ⊢ ↑(tw_sm (tw_st (tw_so P s r + n)) (tw_gt (tw_go P (tw_cls P s r) q p + n))) = tw_sp P s r n * tw_b (tw_mid (tw_g P (tw_cls P s r) n)) p q + 18014398509481984
  have e := t n ((mem_range.1 hn).trans_le l)
  --> e : tw_bn (tw_mid (tw_g P (tw_cls P s r) n)) p q = if n < tw_cnt P (tw_cls P s r) q p then tw_gt (tw_go P (tw_cls P s r) q p + n) else 131072
  rw [if_pos (mem_range.1 hn)] at e
  --> e : tw_bn (tw_mid (tw_g P (tw_cls P s r) n)) p q = tw_gt (tw_go P (tw_cls P s r) q p + n)
  rw [← e, sm_eq (a := tw_st _) (by unfold tw_st; exact min_le_right _ _) (bn_le _ _ _)]
  --> ⊢ 2 * ((↑(tw_st (tw_so P s r + n)) - 68719476736) * (↑(tw_bn (tw_mid (tw_g P (tw_cls P s r) n)) p q) - 131072)) + 18014398509481984 = …
  unfold tw_sp tw_b; push_cast; /-> ⊢ … = (2 * ↑(tw_st (tw_so P s r + n)) - 137438953472) * (↑(tw_bn (tw_mid (tw_g P (tw_cls P s r) n)) p q) - 131072) + 18014398509481984 -/ ring
theorem la_sum (K : LGem.Facts) (g k : ℕ) : ∑ j ∈ range tw_J, tw_w j * tw_la g j k = lo_id k 0 := by
  have w : 0 < tw_W := K.2.2.2.1.1
  simp only [tw_la, mul_add, sum_add_distrib, ← sum_mul]
  --> ⊢ ∑ i ∈ range tw_J, tw_w i * tw_lr g i k + (∑ i ∈ range tw_J, tw_w i) * ((lo_id k 0 - ∑ i ∈ range tw_J, tw_w i * tw_lr g i k) / tw_W) = lo_id k 0
  rw [show ∑ j ∈ range tw_J, tw_w j = tw_W from rfl, mul_div_cancel₀ _ w.ne']; /-> ⊢ ∑ i ∈ range tw_J, tw_w i * tw_lr g i k + (lo_id k 0 - ∑ i ∈ range tw_J, tw_w i * tw_lr g i k) = lo_id k 0 -/ ring
theorem VV_lin (K : LGem.Facts) (g : ℕ) (u : Mat) : ∑ j ∈ range tw_J, tw_w j * ip (VG g j) u = ip (tw_b (tw_mid g)) u := by
  simp only [VG, bil_left, mul_sum]
  --> ⊢ ∑ x ∈ range tw_J, ∑ i ∈ range (tw_K g), tw_w x * (tw_la g x i * (ip (bM (tw_mid g + i))) u) = (ip (tw_b (tw_mid g))) u
  rw [sum_comm]
  --> ⊢ ∑ y ∈ range (tw_K g), ∑ x ∈ range tw_J, tw_w x * (tw_la g x y * (ip (bM (tw_mid g + y))) u) = (ip (tw_b (tw_mid g))) u
  simp only [← mul_assoc, ← sum_mul, la_sum K, id_eq']
  --> ⊢ ∑ x ∈ range (tw_K g), (if x = 0 then 1 else 0) * (ip (bM (tw_mid g + x))) u = (ip (tw_b (tw_mid g))) u
  simp [tw_K, bM]
theorem ip_S2 (i : ℕ) {u : Mat} (h : AS u) {L : ℕ} (hL : lo_N ≤ L) : ip (tw_b i) u = S2 L fun p q => tw_b i p q * u p q := by
  rw [ip_apply, sq_S2]
  --> ⊢ 1 / 2 * (2 * S2 lo_N fun p q => tw_b i p q * u p q) = S2 L fun p q => tw_b i p q * u p q
  · unfold S2; rw [cut hL fun q a _ => by simp [b_big _ _ a]]; /-> ⊢ 1 / 2 * (2 * ∑ q ∈ range lo_N, ∑ p ∈ range q, (fun p q => tw_b i p q * u p q) p q) = ∑ p ∈ range lo_N, ∑ p_1 ∈ range p, (fun p q => tw_b i p q * u p q) p_1 p -/ ring
  --> ⊢ ∀ (p q : ℕ), tw_b i q p * u q p = tw_b i p q * u p q
  · intro p q; rw [h p q, b_as i p q]; /-> p q : ℕ  ⊢ -tw_b i p q * -u p q = tw_b i p q * u p q -/ ring
  --> ⊢ ∀ (p : ℕ), tw_b i p p * u p p = 0
  · intro p; /-> p : ℕ -/ rw [show u p p = 0 by linarith [h p p], mul_zero]
theorem Anti.as {c : ℕ → ℕ → Mat} (an : Anti c) (r s : ℕ) : AS fun p q => c p q r s := fun p q => by
  --> ⊢ (fun p q => c p q r s) q p = -(fun p q => c p q r s) p q
  have := an.a p q r s; have := an.a q p r s; dsimp only; /-> this✝ : c q p r s = -c p q r s;  this : c p q r s = -c q p r s  ⊢ c q p r s = -c p q r s -/ linarith
theorem gem_lin (K : LGem.Facts) {P L : ℕ} (hP : P < 2) (hL : lo_N ≤ L) {c : ℕ → ℕ → Mat} (an : Anti c) :
    S2 L (fun r s => ∑ j ∈ range tw_J, tw_w j * ip (v0 P r s j) fun p q => c p q r s) = S4 L fun p q r s => tw_y P p q r s * c p q r s := by
  refine Eq.trans ?_ ((an.sum L (YY P)).trans ?_)
  --> ⊢ … = S2 L fun r s => S2 L fun p q => YY P p q r s * c p q r s
  · congr 1; funext r s
    --> r s : ℕ
    --> ⊢ (∑ j ∈ range tw_J, tw_w j * (ip (v0 P r s j)) fun p q => c p q r s) = S2 L fun p q => YY P p q r s * c p q r s
    simp only [v0_apply, bil_left, mul_sum]
    --> ⊢ ∑ x ∈ range tw_J, ∑ i ∈ range (tw_nG P (tw_cls P s r)), tw_w x * (tw_sp P s r i * (ip (VG (tw_g P (tw_cls P s r) i) x)) fun p q => c p q r s) = …
    rw [sum_comm]
    --> ⊢ ∑ y ∈ range (tw_nG P (tw_cls P s r)), ∑ x ∈ range tw_J, tw_w x * (tw_sp P s r y * (ip (VG (tw_g P (tw_cls P s r) y) x)) fun p q => c p q r s) = …
    simp only [mul_left_comm (tw_w _), ← mul_sum, VV_lin K, ip_S2 _ (an.as r s) hL]
    --> ⊢ (∑ x ∈ range (tw_nG P (tw_cls P s r)), tw_sp P s r x * S2 L fun p q => tw_b (tw_mid (tw_g P (tw_cls P s r) x)) p q * c p q r s) = …
    simp only [S2, YY, mul_sum, sum_mul, mul_assoc]
    --> ⊢ ∑ x ∈ range (tw_nG P (tw_cls P s r)), ∑ x_1 ∈ range L, ∑ i ∈ range x_1, tw_sp P s r x * (tw_b (tw_mid (tw_g P (tw_cls P s r) x)) i x_1 * c i x_1 r s) = ∑ x ∈ range L, ∑ p ∈ range x, ∑ x_1 ∈ range (tw_nG P (tw_cls P s r)), tw_sp P s r x_1 * (tw_b (tw_mid (tw_g P (tw_cls P s r) x_1)) p x * c p x r s)
    rw [sum_comm]; /-> ⊢ ∑ y ∈ range L, ∑ x ∈ range (tw_nG P (tw_cls P s r)), ∑ i ∈ range y, tw_sp P s r x * (tw_b (tw_mid (tw_g P (tw_cls P s r) x)) i y * c i y r s) = … -/ exact sum_congr rfl fun _ _ => sum_comm
  --> ⊢ (S4 L fun p q r s => (YY P p q r s - YY P p r q s + YY P p s q r + YY P q r p s - YY P q s p r + YY P r s p q) * c p q r s) = …
  simp only [S4, S3, S2]
  --> ⊢ ∑ s ∈ range L, ∑ r ∈ range s, ∑ x ∈ range r, ∑ x_1 ∈ range x, (YY P x_1 x r s - YY P x_1 r x s + YY P x_1 s x r + YY P x r x_1 s - YY P x s x_1 r + YY P r s x_1 x) * c x_1 x r s = ∑ s ∈ range L, ∑ r ∈ range s, ∑ x ∈ range r, ∑ x_1 ∈ range x, tw_y P x_1 x r s * c x_1 x r s
  refine sum_congr rfl fun s _ => sum_congr rfl fun r a => sum_congr rfl fun q b => sum_congr rfl fun p d => ?_
  --> s : ℕ;  x✝ : s ∈ range L;  r : ℕ;  a : r ∈ range s;  q : ℕ;  b : q ∈ range r;  p : ℕ;  d : p ∈ range q
  --> ⊢ (YY P p q r s - YY P p r q s + YY P p s q r + YY P q r p s - YY P q s p r + YY P r s p q) * c p q r s = tw_y P p q r s * c p q r s
  rw [mem_range] at a b d
  --> a : r < s;  b : q < r;  d : p < q
  simp only [tw_y, Nat.cast_add, Yn_eq K hP a, Yn_eq K hP b, Yn_eq K hP d, Yn_eq K hP (b.trans a), Yn_eq K hP (d.trans b), Yn_eq K hP ((d.trans b).trans a)]
  --> ⊢ … = (YY P p q r s + 1801439850948198400 + (YY P p s q r + 1801439850948198400) + (YY P q r p s + 1801439850948198400) + (YY P r s p q + 1801439850948198400) - (YY P p r q s + 1801439850948198400 + (YY P q s p r + 1801439850948198400) + ↑3602879701896396800)) * c p q r s
  push_cast; /-> ⊢ … = (… - (… + 3602879701896396800)) * c p q r s -/ ring
theorem BB_nn (G : LAlg.Facts) (hR : ∀ u, 0 ≤ RT u u) (u : ℕ → Mat) : 0 ≤ BB u u := by
  rw [BB_apply]
  --> ⊢ 0 ≤ ∑ j ∈ range tw_J, tw_w j * ((Bj j) (u j)) (u j)
  exact sum_nonneg fun j hj => mul_nonneg (ws_pos G hj).1.le (add_nonneg (hR _) (mul_nonneg (ws_pos G hj).2.le (ip_nn _)))
theorem VV_quad (B : BilinForm ℝ Mat) (w : ℕ → ℝ) (g : ℕ) : ∑ j ∈ range tw_J, w j * B (VG g j) (VG g j) =
    ∑ k ∈ range (tw_K g), ∑ l ∈ range (tw_K g), (∑ j ∈ range tw_J, w j * (tw_la g j k * tw_la g j l)) * B (bM (tw_mid g + k)) (bM (tw_mid g + l)) := by
  simp only [VG, bil_sum, mul_sum, sum_mul]
  --> ⊢ ∑ x ∈ range tw_J, ∑ x_1 ∈ range (tw_K g), ∑ i ∈ range (tw_K g), w x * (tw_la g x x_1 * tw_la g x i * (B (bM (tw_mid g + x_1))) (bM (tw_mid g + i))) = ∑ x ∈ range (tw_K g), ∑ x_1 ∈ range (tw_K g), ∑ i ∈ range tw_J, w i * (tw_la g i x * tw_la g i x_1) * (B (bM (tw_mid g + x))) (bM (tw_mid g + x_1))
  rw [sum_comm]; refine sum_congr rfl fun _ _ => ?_
  --> x✝ : x✝¹ ∈ range (tw_K g)
  --> ⊢ ∑ x ∈ range tw_J, ∑ i ∈ range (tw_K g), w x * (tw_la g x x✝¹ * tw_la g x i * (B (bM (tw_mid g + x✝¹))) (bM (tw_mid g + i))) = ∑ x ∈ range (tw_K g), ∑ i ∈ range tw_J, w i * (tw_la g i x✝¹ * tw_la g i x) * (B (bM (tw_mid g + x✝¹))) (bM (tw_mid g + x))
  rw [sum_comm]; sumc; /-> x✝⁴ : x✝⁵ ∈ range (tw_K g);  x✝² : x✝³ ∈ range (tw_K g);  x✝ : x✝¹ ∈ range tw_J  ⊢ w x✝¹ * (tw_la g x✝¹ x✝⁵ * tw_la g x✝¹ x✝³ * (B (bM (tw_mid g + x✝⁵))) (bM (tw_mid g + x✝³))) = w x✝¹ * (tw_la g x✝¹ x✝⁵ * tw_la g x✝¹ x✝³) * (B (bM (tw_mid g + x✝⁵))) (bM (tw_mid g + x✝³)) -/ ring
theorem Kn_ge (H : LMat.Facts) (K : LGem.Facts) (hR : ∀ u, 0 ≤ RT u u) {P c n : ℕ} (hP : P < 2) (hc : c < 7) (hn : n < tw_nG P c) :
    BB (VG (tw_g P c n)) (VG (tw_g P c n)) ≤ tw_Kn (tw_g P c n) := by
  obtain ⟨a, b⟩ := K.2.1 P hP c hc n hn
  --> a : tw_mid (tw_g P c n) + tw_K (tw_g P c n) ≤ tw_nm
  --> b : psd (tw_K (tw_g P c n)) fun k l => tw_mu (tw_g P c n) k * lo_id k l - tw_Lw (tw_g P c n) k l
  generalize tw_g P c n = g at *
  --> g : ℕ;  a : tw_mid g + tw_K g ≤ tw_nm
  --> b : psd (tw_K g) fun k l => tw_mu g k * lo_id k l - tw_Lw g k l  ⊢ (BB (VG g)) (VG g) ≤ tw_Kn g
  simp only [BB_apply, Bj_apply, mul_add, sum_add_distrib, ← mul_assoc]
  --> ⊢ ∑ x ∈ range tw_J, tw_w x * (RT (VG g x)) (VG g x) + ∑ x ∈ range tw_J, tw_w x * tw_s x * (ip (VG g x)) (VG g x) ≤ tw_Kn g
  rw [VV_quad, VV_quad ip fun j => tw_w j * tw_s j]
  --> ⊢ ∑ k ∈ range (tw_K g), ∑ l ∈ range (tw_K g), (∑ j ∈ range tw_J, tw_w j * (tw_la g j k * tw_la g j l)) * (RT (bM (tw_mid g + k))) (bM (tw_mid g + l)) + ∑ k ∈ range (tw_K g), ∑ l ∈ range (tw_K g), (∑ j ∈ range tw_J, tw_w j * tw_s j * (tw_la g j k * tw_la g j l)) * (ip (bM (tw_mid g + k))) (bM (tw_mid g + l)) ≤ tw_Kn g
  unfold tw_Kn
  --> ⊢ … ≤ ∑ k ∈ range (tw_K g), tw_mu g k * tw_Rq (tw_mid g + k) + ∑ k ∈ range (tw_K g), ∑ l ∈ range (tw_K g), tw_Ls g k l * tw_O2 g (min k l) (max k l)
  refine add_le_add ?_ (le_of_eq ?_)
  --> ⊢ ∑ k ∈ range (tw_K g), ∑ l ∈ range (tw_K g), (∑ j ∈ range tw_J, tw_w j * (tw_la g j k * tw_la g j l)) * (RT (bM (tw_mid g + k))) (bM (tw_mid g + l)) ≤ ∑ k ∈ range (tw_K g), tw_mu g k * tw_Rq (tw_mid g + k)
  · have := dom (S := tw_Lw g) (fun i j => by unfold tw_Lw; sumc; ring) b hR fun k => bM (tw_mid g + k)
    --> this : (((ten (tw_K g) (tw_Lw g) RT) fun k => bM (tw_mid g + k)) fun k => bM (tw_mid g + k)) ≤ ∑ i ∈ range (tw_K g), tw_mu g i * (RT (bM (tw_mid g + i))) (bM (tw_mid g + i))
    rw [ten_apply] at this
    --> this : ∑ i ∈ range (tw_K g), ∑ j ∈ range (tw_K g), tw_Lw g i j * (RT (bM (tw_mid g + i))) (bM (tw_mid g + j)) ≤ …
    refine this.trans_eq (sum_congr rfl fun k hk => ?_)
    --> k : ℕ;  hk : k ∈ range (tw_K g)
    --> ⊢ tw_mu g k * (RT (bM (tw_mid g + k))) (bM (tw_mid g + k)) = tw_mu g k * tw_Rq (tw_mid g + k)
    rw [bM, Rq_eq H (by have := mem_range.1 hk; /-> this : k < tw_K g  ⊢ tw_mid g + k < tw_nm -/ omega)]
  --> ⊢ ∑ k ∈ range (tw_K g), ∑ l ∈ range (tw_K g), (∑ j ∈ range tw_J, tw_w j * tw_s j * (tw_la g j k * tw_la g j l)) * (ip (bM (tw_mid g + k))) (bM (tw_mid g + l)) = ∑ k ∈ range (tw_K g), ∑ l ∈ range (tw_K g), tw_Ls g k l * tw_O2 g (min k l) (max k l)
  refine sum_congr rfl fun k hk => sum_congr rfl fun l hl => ?_
  --> k : ℕ;  hk : k ∈ range (tw_K g);  l : ℕ;  hl : l ∈ range (tw_K g)
  --> ⊢ (∑ j ∈ range tw_J, tw_w j * tw_s j * (tw_la g j k * tw_la g j l)) * (ip (bM (tw_mid g + k))) (bM (tw_mid g + l)) = tw_Ls g k l * tw_O2 g (min k l) (max k l)
  rw [mem_range] at hk hl
  --> hk : k < tw_K g;  hl : l < tw_K g
  rw [tw_O2, if_pos (by omega), ← Oq_eq H, tw_Ls, bM, bM]
  --> ⊢ … * (ip (tw_b (tw_mid g + k))) (tw_b (tw_mid g + l)) = (∑ j ∈ range tw_J, tw_w j * tw_s j * (tw_la g j k * tw_la g j l)) * (ip (tw_b (tw_mid g + min k l))) (tw_b (tw_mid g + max k l))
  rcases le_total k l with h | h
  --> h : k ≤ l
  · rw [min_eq_left h, max_eq_right h]
  --> h : l ≤ k
  · rw [min_eq_right h, max_eq_left h, ip_sym]
theorem gem_quad (G : LAlg.Facts) (H : LMat.Facts) (K : LGem.Facts) (hR : ∀ u, 0 ≤ RT u u) {P L : ℕ} (hP : P < 2) (hL : lo_N ≤ L) :
    S2 L (fun r s => BB (v0 P r s) (v0 P r s)) ≤ tw_KK P := by
  have a : ∀ r s, BB (v0 P r s) (v0 P r s) = ∑ c ∈ range 7, ∑ n ∈ range (tw_nG P c), ∑ k ∈ range (tw_nG P c),
      (if tw_cls P s r = c then tw_sp P s r n * tw_sp P s r k else 0) * BB (VG (tw_g P c n)) (VG (tw_g P c k)) := fun r s => by
    --> r s : ℕ
    --> ⊢ (BB (v0 P r s)) (v0 P r s) = ∑ c ∈ range 7, ∑ n ∈ range (tw_nG P c), ∑ k ∈ range (tw_nG P c), (if tw_cls P s r = c then tw_sp P s r n * tw_sp P s r k else 0) * (BB (VG (tw_g P c n))) (VG (tw_g P c k))
    rw [sum_eq_single_of_mem _ (mem_range.2 (cls_lt P s r)) fun c _ h => by simp only [if_neg h.symm, zero_mul, sum_const_zero]]
    --> ⊢ (BB (v0 P r s)) (v0 P r s) = ∑ n ∈ range (tw_nG P (tw_cls P s r)), ∑ k ∈ range (tw_nG P (tw_cls P s r)), (if tw_cls P s r = tw_cls P s r then tw_sp P s r n * tw_sp P s r k else 0) * (BB (VG (tw_g P (tw_cls P s r) n))) (VG (tw_g P (tw_cls P s r) k))
    simp only [if_true]; /-> ⊢ (BB (v0 P r s)) (v0 P r s) = ∑ x ∈ range (tw_nG P (tw_cls P s r)), ∑ x_1 ∈ range (tw_nG P (tw_cls P s r)), tw_sp P s r x * tw_sp P s r x_1 * (BB (VG (tw_g P (tw_cls P s r) x))) (VG (tw_g P (tw_cls P s r) x_1)) -/ exact bil_sum ..
  have sw : ∀ (t : Finset ℕ) (f : ℕ → ℕ → ℕ → ℝ), S2 L (fun r s => ∑ c ∈ t, f r s c) = ∑ c ∈ t, S2 L fun r s => f r s c := fun t f => by
    --> t : Finset ℕ;  f : ℕ → ℕ → ℕ → ℝ
    --> ⊢ (S2 L fun r s => ∑ c ∈ t, f r s c) = ∑ c ∈ t, S2 L fun r s => f r s c
    simp only [S2]; rw [sum_comm (s := t)]; /-> ⊢ ∑ x ∈ range L, ∑ x_1 ∈ range x, ∑ c ∈ t, f x_1 x c = ∑ y ∈ range L, ∑ x ∈ t, ∑ x_1 ∈ range y, f x_1 y x -/ exact sum_congr rfl fun _ _ => sum_comm
  simp only [a, sw]
  --> ⊢ (∑ x ∈ range 7, ∑ x_1 ∈ range (tw_nG P x), ∑ c ∈ range (tw_nG P x), S2 L fun r s => (if tw_cls P s r = x then tw_sp P s r x_1 * tw_sp P s r c else 0) * (BB (VG (tw_g P x x_1))) (VG (tw_g P x c))) ≤ tw_KK P
  refine sum_le_sum fun c hc => ?_
  --> c : ℕ;  hc : c ∈ range 7
  --> ⊢ (∑ x ∈ range (tw_nG P c), ∑ c_1 ∈ range (tw_nG P c), S2 L fun r s => (if tw_cls P s r = c then tw_sp P s r x * tw_sp P s r c_1 else 0) * (BB (VG (tw_g P c x))) (VG (tw_g P c c_1))) ≤ ∑ n ∈ range (tw_nG P c), tw_sig (tw_g P c n) * tw_Kn (tw_g P c n)
  rw [mem_range] at hc
  --> hc : c < 7
  have := dom (S := tw_Gr P c) (fun i j => by simp only [tw_Gr, and_comm, mul_comm]) (K.2.2.1 P hP c hc) (BB_nn G hR) fun n => VG (tw_g P c n)
  --> this : (((ten (tw_nG P c) (tw_Gr P c) BB) fun n => VG (tw_g P c n)) fun n => VG (tw_g P c n)) ≤ ∑ i ∈ range (tw_nG P c), tw_sig (tw_g P c i) * (BB (VG (tw_g P c i))) (VG (tw_g P c i))
  rw [ten_apply] at this
  --> this : ∑ i ∈ range (tw_nG P c), ∑ j ∈ range (tw_nG P c), tw_Gr P c i j * (BB (VG (tw_g P c i))) (VG (tw_g P c j)) ≤ …
  refine le_trans (le_of_eq ?_) (this.trans (sum_le_sum fun n hn => mul_le_mul_of_nonneg_left (Kn_ge H K hR hP hc (mem_range.1 hn)) (abs_nonneg _)))
  --> ⊢ … = ∑ i ∈ range (tw_nG P c), ∑ j ∈ range (tw_nG P c), tw_Gr P c i j * (BB (VG (tw_g P c i))) (VG (tw_g P c j))
  refine sum_congr rfl fun n hn => sum_congr rfl fun k hk => ?_
  --> n : ℕ;  hn : n ∈ range (tw_nG P c);  k : ℕ;  hk : k ∈ range (tw_nG P c)
  --> ⊢ (S2 L fun r s => (if tw_cls P s r = c then tw_sp P s r n * tw_sp P s r k else 0) * (BB (VG (tw_g P c n))) (VG (tw_g P c k))) = tw_Gr P c n k * (BB (VG (tw_g P c n))) (VG (tw_g P c k))
  rw [mem_range] at hk hn
  --> hn : n < tw_nG P c;  hk : k < tw_nG P c
  have c0 : c ≠ 0 := by rintro rfl; rw [nG_zero] at hn; /-> hc : 0 < 7;  this : ∑ i ∈ range (tw_nG P 0), ∑ j ∈ range (tw_nG P 0), tw_Gr P 0 i j * (BB (VG (tw_g P 0 i))) (VG (tw_g P 0 j)) ≤ ∑ i ∈ range (tw_nG P 0), tw_sig (tw_g P 0 i) * (BB (VG (tw_g P 0 i))) (VG (tw_g P 0 i));  hn : n < 0;  hk : k < tw_nG P 0  ⊢ False -/ omega
  simp only [S2, ← sum_mul]
  --> ⊢ (∑ i ∈ range L, ∑ i_1 ∈ range i, if tw_cls P i i_1 = c then tw_sp P i i_1 n * tw_sp P i i_1 k else 0) * … = …
  congr 1
  --> ⊢ … = tw_Gr P c n k
  rw [tw_Gr, if_pos ⟨hn, hk⟩, cut hL fun s a _ => by simp [cls_big ((NP_le P).trans a), c0.symm]]
  --> ⊢ (∑ p ∈ range lo_N, ∑ i ∈ range p, if tw_cls P p i = c then tw_sp P p i n * tw_sp P p i k else 0) = ∑ s ∈ range lo_N, ∑ r ∈ range (min s (tw_ra P c)), if tw_cls P s r = c then tw_sp P s r n * tw_sp P s r k else 0
  refine sum_congr rfl fun s _ => cut (min_le_left _ _) fun r a b => if_neg ?_
  --> s : ℕ;  x✝ : s ∈ range lo_N;  r : ℕ;  a : min s (tw_ra P c) ≤ r;  b : r < s  ⊢ ¬tw_cls P s r = c
  rintro rfl
  --> hc : tw_cls P s r < 7
  --> this : ∑ i ∈ range (tw_nG P (tw_cls P s r)), ∑ j ∈ range (tw_nG P (tw_cls P s r)), tw_Gr P (tw_cls P s r) i j * (BB (VG (tw_g P (tw_cls P s r) i))) (VG (tw_g P (tw_cls P s r) j)) ≤ ∑ i ∈ range (tw_nG P (tw_cls P s r)), tw_sig (tw_g P (tw_cls P s r) i) * (BB (VG (tw_g P (tw_cls P s r) i))) (VG (tw_g P (tw_cls P s r) i))
  --> hn : n < tw_nG P (tw_cls P s r);  hk : k < tw_nG P (tw_cls P s r);  c0 : tw_cls P s r ≠ 0
  --> a : min s (tw_ra P (tw_cls P s r)) ≤ r  ⊢ False
  have := cls_ne c0; omega
def Pure (P : ℕ) (c : ℕ → ℕ → Mat) : Prop := ∀ p q r s, tw_p4 p q r s ≠ P → c p q r s = 0
def FF (P : ℕ) (α : ℝ) (c : ℕ → ℕ → Mat) (p q r s : ℕ) : ℝ := DD tw_E p q r s * c p q r s ^ 2 + 2 * α * (tw_y P p q r s * c p q r s)
theorem m_le (K : LGem.Facts) {P : ℕ} (hP : P < 2) : 1 < tw_m ∧ tw_m ≤ tw_NP P := by
  obtain ⟨-, a, b, c, -⟩ := K.2.2.2.1
  --> a : 1 < tw_m;  b : tw_m ≤ tw_NP 0;  c : tw_m ≤ tw_NP 1
  interval_cases P <;> exact ⟨a, by assumption⟩
theorem ep_high (K : LGem.Facts) {p : ℕ} (h : tw_m ≤ p) : -lo_mu ≤ ep p := by
  unfold ep; split_ifs with a
  --> a : p < lo_N  ⊢ -lo_mu ≤ lo_eps p
  · exact ((K.2.2.2.2.1 p a).2.resolve_left (by omega)).le
  --> a : ¬p < lo_N  ⊢ -lo_mu ≤ -lo_mu
  · rfl
theorem DD_pos (K : LGem.Facts) {p q r s : ℕ} (a : p < q) (b : q < r) (d : r < s) (h : 0 < p ∨ tw_m ≤ r) : 0 < DD tw_E p q r s := by
  obtain ⟨-, m1, m2, -, e1, e2, e3⟩ := K.2.2.2.1
  --> m1 : 1 < tw_m;  m2 : tw_m ≤ tw_NP 0;  e1 : lo_eps 1 ≤ -lo_mu;  e2 : tw_E < 4 * lo_eps 1
  --> e3 : tw_E < lo_eps 0 + lo_eps 1 - 2 * lo_mu
  have l : ∀ p, 0 < p → lo_eps 1 ≤ ep p := fun p h => by
    --> a : p✝ < q;  h✝ : 0 < p✝ ∨ tw_m ≤ r;  h : 0 < p  ⊢ lo_eps 1 ≤ ep p
    unfold ep; split_ifs with a
    --> a : p < lo_N  ⊢ lo_eps 1 ≤ lo_eps p
    · rcases (K.2.2.2.2.1 p a).1 with b | b
      --> b : p < 2
      · rw [show p = 1 by omega]
      --> b : lo_eps 1 ≤ lo_eps p
      · exact b
    --> a : ¬p < lo_N  ⊢ lo_eps 1 ≤ -lo_mu
    · exact e1
  unfold DD
  --> ⊢ 0 < ep p + ep q + ep r + ep s - tw_E
  rcases Nat.eq_zero_or_pos p with rfl | hp
  --> a : 0 < q;  h : 0 < 0 ∨ tw_m ≤ r  ⊢ 0 < ep 0 + ep q + ep r + ep s - tw_E
  · have : ep 0 = lo_eps 0 := if_pos (by have := NP_le 0; /-> this : tw_NP 0 ≤ lo_N  ⊢ 0 < lo_N -/ omega)
    linarith [l q a, @ep_high K r (by omega), @ep_high K s (by omega)]
  --> hp : p > 0
  · linarith [l p hp, l q (by omega), l r (by omega), l s (by omega)]
theorem sq_low {D : ℝ} (h : 0 < D) (α y x : ℝ) : -(α ^ 2 * (y ^ 2 / D)) ≤ D * x ^ 2 + 2 * α * (y * x) := by
  have : D * x ^ 2 + 2 * α * (y * x) + α ^ 2 * (y ^ 2 / D) = (D * x + α * y) ^ 2 / D := by field_simp; /-> ⊢ D * x * (D * x + 2 * α * y) + α ^ 2 * y ^ 2 = (D * x + α * y) ^ 2 -/ ring
  linarith [div_nonneg (sq_nonneg (D * x + α * y)) h.le]
theorem gem_out (K : LGem.Facts) {P L : ℕ} (hL : lo_N ≤ L) {c : ℕ → ℕ → Mat} (an : Anti c) (pu : Pure P c) (α : ℝ) :
    ∑ s ∈ range L, S2 (min s tw_m) (fun q r => FF P α c 0 q r s) - α ^ 2 * tw_out P ≤ S4 L (FF P α c) := by
  have o : ∀ s, tw_o2 P s = ∑ r ∈ range s, ∑ q ∈ range r, ∑ p ∈ range q, tw_o P p q r s (lo_eps q + lo_eps r + lo_eps s - tw_E) := fun s => by
    --> s : ℕ
    --> ⊢ tw_o2 P s = ∑ r ∈ range s, ∑ q ∈ range r, ∑ p ∈ range q, tw_o P p q r s (lo_eps q + lo_eps r + lo_eps s - tw_E)
    unfold tw_o2; split_ifs with h
    --> h : s < tw_NP P
    --> ⊢ ∑ r ∈ range s, ∑ q ∈ range (min r tw_m1), tw_o1 P q r s … = ∑ r ∈ range s, ∑ q ∈ range r, ∑ p ∈ range q, tw_o P p q r s (lo_eps q + lo_eps r + lo_eps s - tw_E)
    · refine sum_congr rfl fun r hr => (cut (min_le_left _ _) fun q a b => ?_).symm
      --> r : ℕ;  hr : r ∈ range s;  q : ℕ;  a : min r tw_m1 ≤ q;  b : q < r
      --> ⊢ tw_o1 P q r s (lo_eps q + lo_eps r + lo_eps s - tw_E) = 0
      simp [tw_o1, tw_o, y_zero b (mem_range.1 hr) (Or.inr (by omega : tw_m1 ≤ q))]
    --> h : ¬s < tw_NP P
    --> ⊢ 0 = ∑ r ∈ range s, ∑ q ∈ range r, ∑ p ∈ range q, tw_o P p q r s (lo_eps q + lo_eps r + lo_eps s - tw_E)
    · refine (sum_eq_zero fun r a => sum_eq_zero fun q b => ?_).symm
      --> r : ℕ;  a : r ∈ range s;  q : ℕ;  b : q ∈ range r
      --> ⊢ ∑ p ∈ range q, tw_o P p q r s (lo_eps q + lo_eps r + lo_eps s - tw_E) = 0
      simp [tw_o, y_zero (mem_range.1 b) (mem_range.1 a) (Or.inl (not_lt.1 h))]
  rw [tw_out, ← cut (f := tw_o2 P) hL fun s a _ => (if_neg (by have := NP_le P; omega) : tw_o2 P s = 0), mul_sum, ← sum_sub_distrib]
  --> ⊢ ∑ x ∈ range L, ((S2 (min x tw_m) fun q r => FF P α c 0 q r x) - α ^ 2 * tw_o2 P x) ≤ S4 L (FF P α c)
  refine sum_le_sum fun s _ => ?_
  --> s : ℕ;  x✝ : s ∈ range L
  --> ⊢ (S2 (min s tw_m) fun q r => FF P α c 0 q r s) - α ^ 2 * tw_o2 P s ≤ S3 s fun p q r => FF P α c p q r s
  have e : S2 (min s tw_m) (fun q r => FF P α c 0 q r s) = ∑ r ∈ range s, ∑ q ∈ range r, ∑ p ∈ range q, if p = 0 ∧ r < tw_m then FF P α c p q r s else 0 := by
    rw [cut (min_le_left s tw_m) fun r a b => by simp [show ¬r < tw_m by omega]]
    --> ⊢ … = ∑ p ∈ range (min s tw_m), ∑ q ∈ range p, ∑ p_1 ∈ range q, if p_1 = 0 ∧ p < tw_m then FF P α c p_1 q p s else 0
    refine sum_congr rfl fun r hr => sum_congr rfl fun q _ => ?_
    --> r : ℕ;  hr : r ∈ range (min s tw_m);  q : ℕ;  x✝ : q ∈ range r
    --> ⊢ (fun q r => FF P α c 0 q r s) q r = ∑ p ∈ range q, if p = 0 ∧ r < tw_m then FF P α c p q r s else 0
    have : r < tw_m := by have := mem_range.1 hr; /-> this : r < min s tw_m -/ omega
    simp only [this, and_true, sum_ite_eq', mem_range]
    --> ⊢ FF P α c 0 q r s = if 0 < q then FF P α c 0 q r s else 0
    split_ifs with h
    --> h : 0 < q  ⊢ FF P α c 0 q r s = FF P α c 0 q r s
    · rfl
    --> h : ¬0 < q  ⊢ FF P α c 0 q r s = 0
    · simp [show q = 0 by omega, FF, an.zero]
  rw [e, o]
  --> ⊢ (∑ r ∈ range s, ∑ q ∈ range r, ∑ p ∈ range q, if p = 0 ∧ r < tw_m then FF P α c p q r s else 0) - α ^ 2 * ∑ r ∈ range s, ∑ q ∈ range r, ∑ p ∈ range q, tw_o P p q r s (lo_eps q + lo_eps r + lo_eps s - tw_E) ≤ S3 s fun p q r => FF P α c p q r s
  simp only [S3, S2, mul_sum, ← sum_sub_distrib]
  --> ⊢ ∑ x ∈ range s, ∑ x_1 ∈ range x, ∑ x_2 ∈ range x_1, ((if x_2 = 0 ∧ x < tw_m then FF P α c x_2 x_1 x s else 0) - α ^ 2 * tw_o P x_2 x_1 x s (lo_eps x_1 + lo_eps x + lo_eps s - tw_E)) ≤ ∑ r ∈ range s, ∑ x ∈ range r, ∑ x_1 ∈ range x, FF P α c x_1 x r s
  refine sum_le_sum fun r a => sum_le_sum fun q b => sum_le_sum fun p d => ?_
  --> r : ℕ;  a : r ∈ range s;  q : ℕ;  b : q ∈ range r;  p : ℕ;  d : p ∈ range q
  --> ⊢ (if p = 0 ∧ r < tw_m then FF P α c p q r s else 0) - α ^ 2 * tw_o P p q r s (lo_eps q + lo_eps r + lo_eps s - tw_E) ≤ FF P α c p q r s
  rw [mem_range] at a b d
  --> a : r < s;  b : q < r;  d : p < q
  unfold tw_o
  --> ⊢ (… - α ^ 2 * if (0 < p ∨ tw_m ≤ r) ∧ tw_p4 p q r s = P then tw_y P p q r s ^ 2 / (lo_eps p + …) else 0) ≤ FF P α c p q r s
  split_ifs with h1 h2 h2
  --> h1 : p = 0 ∧ r < tw_m;  h2 : (0 < p ∨ tw_m ≤ r) ∧ tw_p4 p q r s = P
  --> ⊢ FF P α c p q r s - α ^ 2 * (tw_y P p q r s ^ 2 / …) ≤ FF P α c p q r s
  · omega
  --> h1 : p = 0 ∧ r < tw_m;  h2 : ¬((0 < p ∨ tw_m ≤ r) ∧ tw_p4 p q r s = P)
  --> ⊢ FF P α c p q r s - α ^ 2 * 0 ≤ FF P α c p q r s
  · simp
  --> h1 : ¬(p = 0 ∧ r < tw_m);  h2 : (0 < p ∨ tw_m ≤ r) ∧ tw_p4 p q r s = P
  --> ⊢ 0 - α ^ 2 * (tw_y P p q r s ^ 2 / (lo_eps p + (lo_eps q + lo_eps r + lo_eps s - tw_E))) ≤ FF P α c p q r s
  · have D := DD_pos K d b a h2.1
    --> D : 0 < DD tw_E p q r s
    have := sq_low D α (tw_y P p q r s) (c p q r s)
    --> this : -(α ^ 2 * (tw_y P p q r s ^ 2 / DD tw_E p q r s)) ≤ DD tw_E p q r s * c p q r s ^ 2 + 2 * α * (tw_y P p q r s * c p q r s)
    refine le_trans (le_of_eq ?_) this
    --> ⊢ … = -(α ^ 2 * (tw_y P p q r s ^ 2 / DD tw_E p q r s))
    rcases le_or_gt lo_N s with h | h
    --> h : lo_N ≤ s
    · simp [y_zero b a (Or.inl ((NP_le P).trans h))]
    --> h : s < lo_N
    · simp only [DD, ep, if_pos h, if_pos (a.trans h), if_pos (b.trans (a.trans h)), if_pos (d.trans (b.trans (a.trans h)))]; /-> ⊢ … = -(α ^ 2 * (tw_y P p q r s ^ 2 / (lo_eps p + lo_eps q + lo_eps r + lo_eps s - tw_E))) -/ ring
  --> h1 : ¬(p = 0 ∧ r < tw_m);  h2 : ¬((0 < p ∨ tw_m ≤ r) ∧ tw_p4 p q r s = P)
  --> ⊢ 0 - α ^ 2 * 0 ≤ FF P α c p q r s
  · simp [FF, pu p q r s (by omega)]
end Lo
end
end

-- Module LCrude
def LCrude.Facts : Prop :=
  (∀ «t» : ℕ, «t» < (2 : ℕ) → (∀ «i» : ℕ, «i» < (Numerics.«cr_np» «t») → (((Numerics.«cr_pp» «t» «i») < (Numerics.«cr_pq» «t» «i»)) ∧ (((Numerics.«cr_pq» «t» «i») < Numerics.«tw_m») ∧ (((0 : ℝ) < (Numerics.«cr_e» (0 : ℕ) «t» «i»)) ∧ (((0 : ℝ) < (Numerics.«cr_e» (1 : ℕ) … (the rest restates the numerics in Lean)
section
noncomputable section
namespace Lo
open QM MeasureTheory Real Finset Filter Topology Numerics
open LinearMap (BilinForm)

def elM (a b : ℕ) : Mat := fun p q => lo_id a p * lo_id b q
theorem ip_el {a b : ℕ} (ha : a < lo_N) (hb : b < lo_N) (u : Mat) : ip (elM a b) u = 1 / 2 * u a b := by
  simp [ip_apply, elM, id_eq', ha, hb]
theorem RT_el {a b c d : ℕ} (ha : a < lo_N) (hb : b < lo_N) (hc : c < lo_N) (hd : d < lo_N) : RT (elM a b) (elM c d) = cr_K a b c d / 2 := by
  have k : ∀ A B : Mat, KK A B (elM a b) (elM c d) = A a c * B b d := fun A B => by
    --> A B : Mat  ⊢ ((KK A B) (elM a b)) (elM c d) = A a c * B b d
    simp [KK_apply, elM, id_eq', ha, hb, hc, hd, sum_ite_irrel]
  rw [RT, RX_BX, BXf_apply]; simp only [k, cr_K]; /-> ⊢ 1 / 2 * (tw_X 0 a c * lo_id b d + lo_id a c * tw_X 0 b d - 2 * (tw_X 1 a c * tw_X 1 b d + tw_X 2 a c * tw_X 2 b d + tw_X 3 a c * tw_X 3 b d)) = (tw_X 0 a c * lo_id b d + lo_id a c * tw_X 0 b d - 2 * (tw_X 1 a c * tw_X 1 b d + tw_X 2 a c * tw_X 2 b d + tw_X 3 a c * tw_X 3 b d)) / 2 -/ ring
def EMt (t i : ℕ) : Mat := elM (cr_pp t i) (cr_pq t i) - elM (cr_pq t i) (cr_pp t i)
def BFk (k : ℕ) : BilinForm ℝ Mat := if k = 0 then RT else ip
def QVt (t a : ℕ) : Mat := ∑ i ∈ range (cr_np t), cr_q t a i • EMt t i
def UVt (t a : ℕ) : ℕ → Mat := fun j => cr_th t a j • QVt t a
structure AllF : Prop where
  G : LAlg.Facts
  H : LMat.Facts
  K : LGem.Facts
  C : LCrude.Facts
theorem AllF.mN (F : AllF) : 1 < tw_m ∧ tw_m ≤ lo_N := by
  have := m_le F.K (P := 0) (by omega); have := NP_le 0; /-> this✝ : 1 < tw_m ∧ tw_m ≤ tw_NP 0;  this : tw_NP 0 ≤ lo_N -/ omega
theorem AllF.pr (F : AllF) {t i : ℕ} (ht : t < 2) (hi : i ∈ range (cr_np t)) :
    cr_pp t i < cr_pq t i ∧ cr_pq t i < tw_m ∧ 0 < cr_e 0 t i ∧ 0 < cr_e 1 t i ∧ 0 < cr_f t i := F.C.1 t (by simpa using ht) i (by simpa using hi)
theorem AllF.pN (F : AllF) {t i : ℕ} (ht : t < 2) (hi : i ∈ range (cr_np t)) : cr_pp t i < lo_N ∧ cr_pq t i < lo_N := by
  obtain ⟨a, b, -⟩ := F.pr ht hi; have := F.mN; /-> a : cr_pp t i < cr_pq t i;  b : cr_pq t i < tw_m;  this : 1 < tw_m ∧ tw_m ≤ lo_N -/ omega
theorem ip_EM (F : AllF) {t i : ℕ} (ht : t < 2) (hi : i ∈ range (cr_np t)) {u : Mat} (h : AS u) : ip (EMt t i) u = u (cr_pp t i) (cr_pq t i) := by
  obtain ⟨a, b⟩ := F.pN ht hi
  --> a : cr_pp t i < lo_N;  b : cr_pq t i < lo_N
  rw [EMt, map_sub, LinearMap.sub_apply, ip_el a b, ip_el b a, h (cr_pp t i) (cr_pq t i)]; /-> ⊢ 1 / 2 * u (cr_pp t i) (cr_pq t i) - 1 / 2 * -u (cr_pp t i) (cr_pq t i) = u (cr_pp t i) (cr_pq t i) -/ ring
theorem BF_EM (F : AllF) (k : ℕ) {t i j : ℕ} (ht : t < 2) (hi : i ∈ range (cr_np t)) (hj : j ∈ range (cr_np t)) : BFk k (EMt t i) (EMt t j) = cr_R k t i j := by
  obtain ⟨a, b⟩ := F.pN ht hi; obtain ⟨c, d⟩ := F.pN ht hj
  --> a : cr_pp t i < lo_N;  b : cr_pq t i < lo_N;  c : cr_pp t j < lo_N;  d : cr_pq t j < lo_N
  unfold BFk cr_R cr_R1; split_ifs
  --> h✝ : k = 0
  --> ⊢ (RT (EMt t i)) (EMt t j) = (cr_K (cr_pp t i) (cr_pq t i) (cr_pp t j) (cr_pq t j) - cr_K (cr_pp t i) (cr_pq t i) (cr_pq t j) (cr_pp t j) - cr_K (cr_pq t i) (cr_pp t i) (cr_pp t j) (cr_pq t j) + cr_K (cr_pq t i) (cr_pp t i) (cr_pq t j) (cr_pp t j)) / 2
  · simp only [EMt, map_sub, LinearMap.sub_apply]
    --> ⊢ (RT (elM (cr_pp t i) (cr_pq t i))) (elM (cr_pp t j) (cr_pq t j)) - (RT (elM (cr_pq t i) (cr_pp t i))) (elM (cr_pp t j) (cr_pq t j)) - ((RT (elM (cr_pp t i) (cr_pq t i))) (elM (cr_pq t j) (cr_pp t j)) - (RT (elM (cr_pq t i) (cr_pp t i))) (elM (cr_pq t j) (cr_pp t j))) = …
    rw [RT_el a b c d, RT_el a b d c, RT_el b a c d, RT_el b a d c]; /-> ⊢ … / 2 - … / 2 - (cr_K (cr_pp t i) (cr_pq t i) (cr_pq t j) (cr_pp t j) / 2 - … / 2) = (cr_K (cr_pp t i) (cr_pq t i) (cr_pp t j) (cr_pq t j) - cr_K (cr_pp t i) (cr_pq t i) (cr_pq t j) (cr_pp t j) - cr_K (cr_pq t i) (cr_pp t i) (cr_pp t j) (cr_pq t j) + cr_K (cr_pq t i) (cr_pp t i) (cr_pq t j) (cr_pp t j)) / 2 -/ ring
  --> h✝ : ¬k = 0
  --> ⊢ (ip (EMt t i)) (EMt t j) = lo_id (cr_pp t j) (cr_pp t i) * lo_id (cr_pq t j) (cr_pq t i) - lo_id (cr_pq t j) (cr_pp t i) * lo_id (cr_pp t j) (cr_pq t i)
  · rw [ip_EM F ht hi fun p q => by simp only [EMt, elM, Pi.sub_apply]; ring]; /-> ⊢ EMt t j (cr_pp t i) (cr_pq t i) = … -/ rfl
theorem BF_b (F : AllF) (k a : ℕ) {t i : ℕ} (ht : t < 2) (hi : i < tw_nm) : BFk k (QVt t a) (bM i) = cr_Ra k i t a := by
  rw [QVt, bil_left]; refine sum_congr rfl fun l hl => ?_
  --> l : ℕ;  hl : l ∈ range (cr_np t)
  --> ⊢ cr_q t a l * ((BFk k) (EMt t l)) (bM i) = cr_q t a l * cr_bl k i t l
  congr 1; unfold BFk cr_bl bM; split_ifs
  --> h✝ : k = 0  ⊢ (RT (EMt t l)) (tw_b i) = tw_Rl i (cr_pp t l) (cr_pq t l)
  · rw [RT, RX_RA _ _ (b_as i), ip_EM F ht hl (RA_as _ (b_as i)), Rl_eq F.H hi (F.pr ht hl).1 (F.pN ht hl).2]
  --> h✝ : ¬k = 0  ⊢ (ip (EMt t l)) (tw_b i) = tw_b i (cr_pp t l) (cr_pq t l)
  · exact ip_EM F ht hl (b_as i)
theorem QF_dg (n : ℕ) (u d : ℕ → ℝ) : QF n u (fun a b => d a * lo_id a b) = ∑ a ∈ range n, d a * u a ^ 2 := by
  refine sum_congr rfl fun a ha => ?_
  --> a : ℕ;  ha : a ∈ range n
  --> ⊢ ∑ b ∈ range n, u a * (fun a b => d a * lo_id a b) a b * u b = d a * u a ^ 2
  simp [id_eq', mem_range.1 ha]; /-> ⊢ u a * d a * u a = d a * u a ^ 2 -/ ring
theorem BF_le (F : AllF) {k t : ℕ} (hk : k < 2) (ht : t < 2) (z : ℕ → ℝ) :
    BFk k (∑ a ∈ range (cr_np t), z a • QVt t a) (∑ a ∈ range (cr_np t), z a • QVt t a) ≤ ∑ a ∈ range (cr_np t), cr_e k t a * z a ^ 2 := by
  have h := psd_QF (F.C.2.1 t (by simpa using ht) k (by simpa using hk)) z
  --> h : 0 ≤ QF (cr_np t) z fun a b => cr_e k t a * lo_id a b - cr_QQ k t a b
  rw [QF_sub, QF_dg, sub_nonneg] at h
  --> h : QF (cr_np t) z (cr_QQ k t) ≤ ∑ a ∈ range (cr_np t), cr_e k t a * z a ^ 2
  refine le_trans (le_of_eq ?_) h
  --> ⊢ … = QF (cr_np t) z (cr_QQ k t)
  rw [bil_sum]; refine sum_congr rfl fun a _ => sum_congr rfl fun b _ => ?_
  --> a : ℕ;  x✝¹ : a ∈ range (cr_np t);  b : ℕ;  x✝ : b ∈ range (cr_np t)
  --> ⊢ z a * z b * ((BFk k) (QVt t a)) (QVt t b) = z a * cr_QQ k t a b * z b
  have : BFk k (QVt t a) (QVt t b) = cr_QQ k t a b := by
    rw [QVt, QVt, bil_sum]; refine sum_congr rfl fun i hi => ?_
    --> i : ℕ;  hi : i ∈ range (cr_np t)
    --> ⊢ ∑ j ∈ range (cr_np t), cr_q t a i * cr_q t b j * ((BFk k) (EMt t i)) (EMt t j) = cr_q t a i * cr_RQ k t b i
    rw [cr_RQ, mul_sum]; refine sum_congr rfl fun j hj => ?_
    --> j : ℕ;  hj : j ∈ range (cr_np t)
    --> ⊢ cr_q t a i * cr_q t b j * ((BFk k) (EMt t i)) (EMt t j) = cr_q t a i * (cr_q t b j * cr_R k t i j)
    rw [BF_EM F k ht hi hj]; /-> ⊢ cr_q t a i * cr_q t b j * cr_R k t i j = cr_q t a i * (cr_q t b j * cr_R k t i j) -/ ring
  rw [this]; /-> ⊢ z a * z b * cr_QQ k t a b = z a * cr_QQ k t a b * z b -/ ring
theorem Bj_BF (j : ℕ) (u v : Mat) : Bj j u v = BFk 0 u v + tw_s j * BFk 1 u v := by simp [Bj_apply, BFk]
theorem BB_le (F : AllF) {t : ℕ} (ht : t < 2) (z : ℕ → ℝ) :
    BB (∑ a ∈ range (cr_np t), z a • UVt t a) (∑ a ∈ range (cr_np t), z a • UVt t a) ≤ ∑ a ∈ range (cr_np t), cr_f t a * z a ^ 2 := by
  rw [BB_apply]; simp only [cr_f, sum_mul]; rw [sum_comm]
  --> ⊢ ∑ j ∈ range tw_J, tw_w j * ((Bj j) (… j)) (… j) ≤ ∑ y ∈ range tw_J, ∑ x ∈ range (cr_np t), tw_w y * cr_th t x y * z x ^ 2
  refine sum_le_sum fun j hj => ?_
  --> j : ℕ;  hj : j ∈ range tw_J  ⊢ … ≤ ∑ x ∈ range (cr_np t), tw_w j * cr_th t x j * z x ^ 2
  obtain ⟨w, s⟩ := ws_pos F.G hj
  --> w : 0 < tw_w j;  s : 0 < tw_s j
  have e : (∑ a ∈ range (cr_np t), z a • UVt t a) j = ∑ a ∈ range (cr_np t), (z a * cr_th t a j) • QVt t a := by
    rw [Finset.sum_apply]; /-> ⊢ ∑ c ∈ range (cr_np t), (z c • UVt t c) j = ∑ a ∈ range (cr_np t), (z a * cr_th t a j) • QVt t a -/ exact sum_congr rfl fun a _ => by rw [mul_smul]; /-> a : ℕ;  x✝ : a ∈ range (cr_np t)  ⊢ (z a • UVt t a) j = z a • cr_th t a j • QVt t a -/ rfl
  rw [e, Bj_BF]
  --> ⊢ tw_w j * (((BFk 0) (∑ a ∈ range (cr_np t), (z a * cr_th t a j) • QVt t a)) (∑ a ∈ range (cr_np t), (z a * cr_th t a j) • QVt t a) + tw_s j * ((BFk 1) (∑ a ∈ range (cr_np t), (z a * cr_th t a j) • QVt t a)) (∑ a ∈ range (cr_np t), (z a * cr_th t a j) • QVt t a)) ≤ …
  refine le_trans (mul_le_mul_of_nonneg_left (add_le_add (BF_le F (by omega) ht _) (mul_le_mul_of_nonneg_left (BF_le F (by omega) ht _) s.le)) w.le) (le_of_eq ?_)
  --> ⊢ tw_w j * (∑ a ∈ range (cr_np t), cr_e 0 t a * (z a * cr_th t a j) ^ 2 + tw_s j * ∑ a ∈ range (cr_np t), cr_e 1 t a * (z a * cr_th t a j) ^ 2) = …
  rw [mul_sum, ← sum_add_distrib, mul_sum]; refine sum_congr rfl fun a ha => ?_
  --> a : ℕ;  ha : a ∈ range (cr_np t)
  --> ⊢ tw_w j * (… + tw_s j * (cr_e 1 t a * (z a * cr_th t a j) ^ 2)) = tw_w j * cr_th t a j * z a ^ 2
  obtain ⟨-, -, e0, e1, -⟩ := F.pr ht ha
  --> e0 : 0 < cr_e 0 t a;  e1 : 0 < cr_e 1 t a
  have : 0 < cr_e 0 t a + tw_s j * cr_e 1 t a := by positivity
  unfold cr_th; /-> ⊢ tw_w j * (cr_e 0 t a * (z a * (1 / (cr_e 0 t a + tw_s j * cr_e 1 t a))) ^ 2 + tw_s j * (cr_e 1 t a * (z a * (1 / (cr_e 0 t a + tw_s j * cr_e 1 t a))) ^ 2)) = tw_w j * (1 / (cr_e 0 t a + tw_s j * cr_e 1 t a)) * z a ^ 2 -/ field_simp
theorem BB_sym (u v : ℕ → Mat) : BB u v = BB v u := by
  simp only [BB_apply, Bj_apply]; /-> ⊢ ∑ j ∈ range tw_J, tw_w j * ((RT (u j)) (v j) + tw_s j * (ip (u j)) (v j)) = ∑ j ∈ range tw_J, tw_w j * ((RT (v j)) (u j) + tw_s j * (ip (v j)) (u j)) -/ exact sum_congr rfl fun j _ => by rw [RT_sym, ip_sym]
theorem ga_eq (P r s a : ℕ) : cr_ga P r s a = cr_gm P r s a := by
  unfold cr_ga; split_ifs with h
  --> h : r = 0  ⊢ cr_g0 P s a = cr_gm P r s a
  · subst h; /-> ⊢ cr_g0 P s a = cr_gm P 0 s a -/ rfl
  --> h : ¬r = 0  ⊢ cr_g1 P s r a = cr_gm P r s a
  · rfl
theorem BB_v0 (F : AllF) {P : ℕ} (hP : P < 2) (r s a : ℕ) : BB (UVt (min r 1) a) (v0 P r s) = cr_ga P r s a := by
  rw [ga_eq, BB_sym, v0, bil_left]; refine sum_congr rfl fun n hn => ?_
  --> n : ℕ;  hn : n ∈ range (tw_nG P (tw_cls P s r))
  --> ⊢ tw_sp P s r n * (BB (VG (tw_g P (tw_cls P s r) n))) (UVt (min r 1) a) = tw_sp P s r n * cr_T (tw_g P (tw_cls P s r) n) (min r 1) a
  congr 1; rw [BB_apply]; refine sum_congr rfl fun j _ => ?_
  --> j : ℕ;  x✝ : j ∈ range tw_J
  --> ⊢ tw_w j * ((Bj j) (VG (tw_g P (tw_cls P s r) n) j)) (UVt (min r 1) a j) = tw_w j * (cr_th (min r 1) a j * ∑ k ∈ range (tw_K (tw_g P (tw_cls P s r) n)), tw_la (tw_g P (tw_cls P s r) n) j k * (cr_Ra 0 (tw_mid (tw_g P (tw_cls P s r) n) + k) (min r 1) a + tw_s j * cr_Ra 1 (tw_mid (tw_g P (tw_cls P s r) n) + k) (min r 1) a))
  congr 1; rw [UVt, map_smul, smul_eq_mul]; congr 1
  --> ⊢ … (QVt (min r 1) a) = …
  rw [VG, bil_left]; refine sum_congr rfl fun k hk => ?_
  --> k : ℕ;  hk : k ∈ range (tw_K (tw_g P (tw_cls P s r) n))
  --> ⊢ tw_la (tw_g P (tw_cls P s r) n) j k * ((Bj j) (bM …)) (QVt (min r 1) a) = tw_la (tw_g P (tw_cls P s r) n) j k * (cr_Ra 0 … (min r 1) a + tw_s j * cr_Ra 1 (tw_mid (tw_g P (tw_cls P s r) n) + k) (min r 1) a)
  have h := (F.K.2.1 P hP _ (cls_lt P s r) n (mem_range.1 hn)).1
  --> h : tw_mid (tw_g P (tw_cls P s r) n) + tw_K (tw_g P (tw_cls P s r) n) ≤ tw_nm
  have hk := mem_range.1 hk
  --> hk : k < tw_K (tw_g P (tw_cls P s r) n)
  rw [Bj_apply, RT_sym, ip_sym, ← Bj_apply, Bj_BF, BF_b F 0 a (by omega) (by omega), BF_b F 1 a (by omega) (by omega)]
def LinF (v : ℕ → Mat) (c : Mat) : ℝ := ∑ j ∈ range tw_J, tw_w j * ip (v j) c
theorem Fn_eq (v : ℕ → Mat) (c : Mat) : Fn RT v c = 2 * LinF v c - BB v v := by
  rw [BB_apply, LinF, mul_sum, ← sum_sub_distrib]; /-> ⊢ Fn RT v c = ∑ x ∈ range tw_J, (2 * (tw_w x * (ip (v x)) c) - tw_w x * ((Bj x) (v x)) (v x)) -/ exact sum_congr rfl fun j _ => by rw [Bj_apply]; /-> j : ℕ;  x✝ : j ∈ range tw_J  ⊢ tw_w j * (2 * (ip (v j)) c - ((RT (v j)) (v j) + tw_s j * (ip (v j)) (v j))) = 2 * (tw_w j * (ip (v j)) c) - tw_w j * ((RT (v j)) (v j) + tw_s j * (ip (v j)) (v j)) -/ ring
def LinM (c : Mat) : (ℕ → Mat) →ₗ[ℝ] ℝ := ∑ j ∈ range tw_J, tw_w j • (ip c).comp (LinearMap.proj j)
theorem LinF_eq (v : ℕ → Mat) (c : Mat) : LinF v c = LinM c v := by
  simp only [LinM, LinF, LinearMap.sum_apply]; /-> ⊢ ∑ j ∈ range tw_J, tw_w j * (ip (v j)) c = ∑ d ∈ range tw_J, (tw_w d • ip c ∘ₗ LinearMap.proj d) v -/ exact sum_congr rfl fun j _ => by rw [ip_sym]; /-> j : ℕ;  x✝ : j ∈ range tw_J  ⊢ tw_w j * (ip c) (v j) = (tw_w j • ip c ∘ₗ LinearMap.proj j) v -/ rfl
def ZZ (P : ℕ) (α : ℝ) (r s : ℕ) (x : ℕ → ℝ) : ℝ :=
  QF (cr_np (min r 1)) x (cr_V (min r 1)) - 2 * α * ∑ i ∈ range (cr_np (min r 1)), x i * cr_be P r s i
theorem one_pair (F : AllF) {P : ℕ} (hP : P < 2) (α : ℝ) (r s : ℕ) {c : Mat} (hc : AS c) : ∃ v,
    2 * α * LinF (v0 P r s) c - α ^ 2 * BB (v0 P r s) (v0 P r s) +
      (if r < tw_m then ZZ P α r s (fun i => c (cr_pp (min r 1) i) (cr_pq (min r 1) i)) + α ^ 2 * cr_G2 P r s else 0) ≤ Fn RT v c := by
  split_ifs
  swap
  --> h✝ : ¬r < tw_m  ⊢ ∃ v, 2 * α * LinF (v0 P r s) c - α ^ 2 * (BB (v0 P r s)) (v0 P r s) + 0 ≤ Fn RT v c
  · refine ⟨α • v0 P r s, le_of_eq ?_⟩
    --> ⊢ 2 * α * LinF (v0 P r s) c - α ^ 2 * (BB (v0 P r s)) (v0 P r s) + 0 = Fn RT (α • v0 P r s) c
    simp only [Fn_eq, LinF_eq, map_smul, LinearMap.smul_apply, smul_eq_mul]; /-> ⊢ 2 * α * (LinM c) (v0 P r s) - α ^ 2 * (BB (v0 P r s)) (v0 P r s) + 0 = 2 * (α * (LinM c) (v0 P r s)) - α * (α * (BB (v0 P r s)) (v0 P r s)) -/ ring
  --> h✝ : r < tw_m  ⊢ ∃ v, … + (… + α ^ 2 * cr_G2 P r s) ≤ Fn RT v c
  have g := BB_v0 F hP r s
  --> g : ∀ (a : ℕ), (BB (UVt (min r 1) a)) (v0 P r s) = cr_ga P r s a
  unfold ZZ cr_G2 cr_be
  --> ⊢ ∃ v, … + (QF (cr_np (min r 1)) (fun i => …) (cr_V (min r 1)) - 2 * α * ∑ i ∈ range (cr_np (min r 1)), (fun i => c (cr_pp (min r 1) i) (cr_pq (min r 1) i)) i * ∑ a ∈ range (cr_np (min r 1)), cr_ga P r s a * cr_q (min r 1) a i + α ^ 2 * ∑ a ∈ range (cr_np (min r 1)), cr_ga P r s a ^ 2 / cr_f (min r 1) a) ≤ Fn RT v c
  have ht : min r 1 < 2 := by omega
  generalize min r 1 = t at *
  --> t : ℕ;  g : ∀ (a : ℕ), (BB (UVt t a)) (v0 P r s) = cr_ga P r s a;  ht : t < 2
  --> ⊢ ∃ v, … + (QF (cr_np t) (fun i => c (cr_pp t i) (cr_pq t i)) (cr_V t) - 2 * α * ∑ i ∈ range (cr_np t), (fun i => c (cr_pp t i) (cr_pq t i)) i * ∑ a ∈ range (cr_np t), cr_ga P r s a * cr_q t a i + α ^ 2 * ∑ a ∈ range (cr_np t), cr_ga P r s a ^ 2 / cr_f t a) ≤ Fn RT v c
  obtain ⟨y, hy⟩ : ∃ y : ℕ → ℝ, ∀ a, y a = ∑ i ∈ range (cr_np t), c (cr_pp t i) (cr_pq t i) * cr_q t a i := ⟨_, fun _ => rfl⟩
  obtain ⟨z, hz⟩ : ∃ z : ℕ → ℝ, ∀ a, z a = y a - α * cr_ga P r s a / cr_f t a := ⟨_, fun _ => rfl⟩
  have h1 := BB_le F ht z
  --> h1 : (BB (∑ a ∈ range (cr_np t), z a • UVt t a)) (∑ a ∈ range (cr_np t), z a • UVt t a) ≤ ∑ a ∈ range (cr_np t), cr_f t a * z a ^ 2
  have h2 := bil_left BB (range (cr_np t)) z (UVt t) (v0 P r s)
  --> h2 : (BB (∑ i ∈ range (cr_np t), z i • UVt t i)) (v0 P r s) = ∑ i ∈ range (cr_np t), z i * (BB (UVt t i)) (v0 P r s)
  simp only [g] at h2
  --> h2 : (BB (∑ i ∈ range (cr_np t), z i • UVt t i)) (v0 P r s) = ∑ x ∈ range (cr_np t), z x * cr_ga P r s x
  have h3 : LinM c (∑ a ∈ range (cr_np t), z a • UVt t a) = ∑ a ∈ range (cr_np t), z a * (cr_f t a * y a) := by
    rw [map_sum]; refine sum_congr rfl fun a _ => ?_
    --> a : ℕ;  x✝ : a ∈ range (cr_np t)  ⊢ (LinM c) (z a • UVt t a) = z a * (cr_f t a * y a)
    have : ip (QVt t a) c = y a := by
      rw [hy, QVt, bil_left]; /-> ⊢ ∑ i ∈ range (cr_np t), cr_q t a i * (ip (EMt t i)) c = ∑ i ∈ range (cr_np t), c (cr_pp t i) (cr_pq t i) * cr_q t a i -/ exact sum_congr rfl fun i hi => by rw [ip_EM F ht hi hc, mul_comm]
    rw [map_smul, ← LinF_eq, smul_eq_mul, cr_f, sum_mul]; congr 1
    --> ⊢ LinF (UVt t a) c = ∑ i ∈ range tw_J, tw_w i * cr_th t a i * y a
    exact sum_congr rfl fun j _ => by rw [UVt, map_smul, LinearMap.smul_apply, this, smul_eq_mul, mul_assoc]
  have h4 : QF (cr_np t) (fun i => c (cr_pp t i) (cr_pq t i)) (cr_V t) = ∑ a ∈ range (cr_np t), cr_f t a * (y a * y a) := by
    unfold cr_V; rw [QF_sum]; refine sum_congr rfl fun a _ => ?_
    --> a : ℕ;  x✝ : a ∈ range (cr_np t)
    --> ⊢ (QF (cr_np t) … fun a_1 b => cr_f t a * (cr_q t a a_1 * cr_q t a b)) = cr_f t a * (y a * y a)
    rw [QF_cmul, hy, sum_mul_sum]; congr 1
    --> ⊢ (QF (cr_np t) … fun a_1 b => cr_q t a a_1 * cr_q t a b) = ∑ i ∈ range (cr_np t), ∑ j ∈ range (cr_np t), c (cr_pp t i) (cr_pq t i) * cr_q t a i * (c (cr_pp t j) (cr_pq t j) * cr_q t a j)
    exact sum_congr rfl fun i _ => sum_congr rfl fun j _ => by ring
  have h5 : ∑ i ∈ range (cr_np t), c (cr_pp t i) (cr_pq t i) * ∑ a ∈ range (cr_np t), cr_ga P r s a * cr_q t a i = ∑ a ∈ range (cr_np t), cr_ga P r s a * y a := by
    simp only [hy, mul_sum]; rw [sum_comm]; /-> ⊢ ∑ y ∈ range (cr_np t), ∑ x ∈ range (cr_np t), c (cr_pp t x) (cr_pq t x) * (cr_ga P r s y * cr_q t y x) = ∑ x ∈ range (cr_np t), ∑ i ∈ range (cr_np t), cr_ga P r s x * (c (cr_pp t i) (cr_pq t i) * cr_q t x i) -/ exact sum_congr rfl fun i _ => sum_congr rfl fun j _ => by ring
  have h6 : ∑ a ∈ range (cr_np t), (cr_f t a * (y a * y a) - 2 * α * (cr_ga P r s a * y a) + α ^ 2 * (cr_ga P r s a ^ 2 / cr_f t a)) =
      ∑ a ∈ range (cr_np t), (2 * (z a * (cr_f t a * y a)) - 2 * α * (z a * cr_ga P r s a) - cr_f t a * z a ^ 2) := sum_congr rfl fun a ha => by
    --> a : ℕ;  ha : a ∈ range (cr_np t)
    --> ⊢ cr_f t a * (y a * y a) - 2 * α * (cr_ga P r s a * y a) + α ^ 2 * (cr_ga P r s a ^ 2 / cr_f t a) = 2 * (z a * (cr_f t a * y a)) - 2 * α * (z a * cr_ga P r s a) - cr_f t a * z a ^ 2
    have := (F.pr ht ha).2.2.2.2
    --> this : 0 < cr_f t a
    rw [hz]; field_simp; /-> ⊢ cr_f t a * y a * (cr_f t a * y a - 2 * α * cr_ga P r s a) + α ^ 2 * cr_ga P r s a ^ 2 = (cr_f t a * y a - α * cr_ga P r s a) ^ 2 * (2 - 1) -/ ring
  simp only [sum_add_distrib, sum_sub_distrib, ← mul_sum] at h6
  --> h6 : ∑ x ∈ range (cr_np t), cr_f t x * (y x * y x) - 2 * α * ∑ i ∈ range (cr_np t), cr_ga P r s i * y i + α ^ 2 * ∑ i ∈ range (cr_np t), cr_ga P r s i ^ 2 / cr_f t i = 2 * ∑ i ∈ range (cr_np t), z i * (cr_f t i * y i) - 2 * α * ∑ i ∈ range (cr_np t), z i * cr_ga P r s i - ∑ x ∈ range (cr_np t), cr_f t x * z x ^ 2
  generalize ∑ a ∈ range (cr_np t), z a • UVt t a = U at h1 h2 h3
  --> U : ℕ → Mat;  h1 : (BB U) U ≤ ∑ a ∈ range (cr_np t), cr_f t a * z a ^ 2
  --> h2 : (BB U) (v0 P r s) = ∑ x ∈ range (cr_np t), z x * cr_ga P r s x
  --> h3 : (LinM c) U = ∑ a ∈ range (cr_np t), z a * (cr_f t a * y a)
  refine ⟨α • v0 P r s + U, ?_⟩
  --> ⊢ … ≤ Fn RT (α • v0 P r s + U) c
  simp only [h4, h5, Fn_eq, LinF_eq, map_smul, map_add, LinearMap.add_apply, LinearMap.smul_apply, smul_eq_mul, BB_sym (v0 P r s) U, h2, h3]
  --> ⊢ 2 * α * (LinM c) (v0 P r s) - α ^ 2 * (BB (v0 P r s)) (v0 P r s) + (∑ a ∈ range (cr_np t), cr_f t a * (y a * y a) - 2 * α * ∑ a ∈ range (cr_np t), cr_ga P r s a * y a + …) ≤ 2 * (α * (LinM c) (v0 P r s) + ∑ a ∈ range (cr_np t), z a * (cr_f t a * y a)) - (α * (α * (BB (v0 P r s)) (v0 P r s) + ∑ x ∈ range (cr_np t), z x * cr_ga P r s x) + (α * ∑ x ∈ range (cr_np t), z x * cr_ga P r s x + (BB U) U))
  linarith
def xD (B : ℕ) (c : ℕ → ℕ → Mat) (I : ℕ) : ℝ := c 0 (cr_da B I) (cr_db B I) (cr_dc B I)
theorem AllF.dr (F : AllF) {B I : ℕ} (hB : B < 3) (hI : I ∈ range (cr_nd B)) :
    cr_du B I < cr_ns B ∧ cr_db B I < min (cr_dc B I) tw_m ∧ cr_da B I < cr_db B I := F.C.2.2.1 B (by simpa using hB) I (by simpa using hI)
theorem det_sum (F : AllF) {B : ℕ} (hB : B < 3) {c : ℕ → ℕ → Mat} (an : Anti c) (pu : B < 2 → Pure B c) (f : ℕ → Mat) (hf : ∀ q r s, c 0 q r s = 0 → f q r s = 0) :
    ∑ u ∈ range (cr_ns B), S2 (min (cr_s0 B + u) tw_m) (fun q r => f q r (cr_s0 B + u)) = ∑ I ∈ range (cr_nd B), f (cr_da B I) (cr_db B I) (cr_dc B I) := by
  have e : ∀ I ∈ range (cr_nd B), f (cr_da B I) (cr_db B I) (cr_dc B I) = ∑ u ∈ range (cr_ns B), ∑ r ∈ range (min (cr_s0 B + u) tw_m), ∑ q ∈ range r, (cr_in B I u r q : ℝ) * f q r (cr_s0 B + u) := fun I hI => by
    --> I : ℕ;  hI : I ∈ range (cr_nd B)
    --> ⊢ … = ∑ u ∈ range (cr_ns B), ∑ r ∈ range (min (cr_s0 B + u) tw_m), ∑ q ∈ range r, ↑(cr_in B I u r q) * f q r (cr_s0 B + u)
    obtain ⟨a, b, d⟩ := F.dr hB hI
    --> a : cr_du B I < cr_ns B;  b : cr_db B I < min (cr_dc B I) tw_m;  d : cr_da B I < cr_db B I
    rw [sum_eq_single_of_mem _ (mem_range.2 a) fun u _ h => by simp [cr_in, h.symm]]
    --> ⊢ … = ∑ r ∈ range (min (cr_s0 B + cr_du B I) tw_m), ∑ q ∈ range r, ↑(cr_in B I (cr_du B I) r q) * f q r (cr_s0 B + cr_du B I)
    rw [sum_eq_single_of_mem (cr_db B I) (mem_range.2 (by exact b)) fun u _ h => by simp [cr_in, h.symm]]
    --> ⊢ … = ∑ q ∈ range (cr_db B I), ↑(cr_in B I (cr_du B I) (cr_db B I) q) * f q (cr_db B I) (cr_s0 B + cr_du B I)
    simp [cr_in, d, cr_dc]
  rw [sum_congr rfl e, sum_comm]; refine sum_congr rfl fun u hu => ?_
  --> u : ℕ;  hu : u ∈ range (cr_ns B)
  --> ⊢ (S2 (min (cr_s0 B + u) tw_m) fun q r => f q r (cr_s0 B + u)) = ∑ x ∈ range (cr_nd B), ∑ r ∈ range (min (cr_s0 B + u) tw_m), ∑ q ∈ range r, ↑(cr_in B x u r q) * f q r (cr_s0 B + u)
  rw [sum_comm]; refine sum_congr rfl fun r hr => ?_
  --> r : ℕ;  hr : r ∈ range (min (cr_s0 B + u) tw_m)
  --> ⊢ ∑ p ∈ range r, (fun q r => f q r (cr_s0 B + u)) p r = ∑ x ∈ range (cr_nd B), …
  rw [sum_comm]; refine sum_congr rfl fun q hq => ?_
  --> q : ℕ;  hq : q ∈ range r
  --> ⊢ (fun q r => f q r (cr_s0 B + u)) q r = ∑ x ∈ range (cr_nd B), ↑(cr_in B x u r q) * f q r (cr_s0 B + u)
  rw [← sum_mul, ← Nat.cast_sum]
  --> ⊢ (fun q r => f q r (cr_s0 B + u)) q r = ↑(∑ x ∈ range (cr_nd B), cr_in B x u r q) * f q r (cr_s0 B + u)
  rcases F.C.2.2.2.1 B (by simpa using hB) u (by simpa using hu) r (by simpa using hr) q (by simpa using hq) with h | h | h
  --> h : q = 0
  · simp [hf q r (cr_s0 B + u) (by simp [h, an.zero])]
  --> h : B < 2 ∧ tw_p4 0 q r (cr_s0 B + u) ≠ B
  · simp [hf q r (cr_s0 B + u) (pu h.1 _ _ _ _ h.2)]
  --> h : ∑ I ∈ range (cr_nd B), cr_in B I u r q = 1
  · rw [h]; /-> ⊢ (fun q r => f q r (cr_s0 B + u)) q r = ↑1 * f q r (cr_s0 B + u) -/ simp
theorem det_ok {B z I a b r s : ℕ} {c : ℕ → ℕ → Mat} (an : Anti c) (pu : B < 2 → Pure B c) (h : 0 < cr_ok B z I a b r s) : c a b r s = cr_sv z * xD B c I := by
  have e : ∀ {p q r s}, 0 < cr_eq B I p q r s → xD B c I = c p q r s := fun {p q r s} h => by
    --> h✝ : 0 < cr_ok B z I a b r✝ s✝;  p q : ℕ;  h : 0 < cr_eq B I p q r s  ⊢ xD B c I = c p q r s
    unfold cr_eq at h; split_ifs at h with k
    --> k : p = 0 ∧ q = cr_da B I ∧ r = cr_db B I ∧ s = cr_dc B I;  h : 0 < 1
    · obtain ⟨rfl, rfl, rfl, rfl⟩ := k; /-> ⊢ xD B c I = c 0 (cr_da B I) (cr_db B I) (cr_dc B I) -/ rfl
    --> k : ¬(p = 0 ∧ q = cr_da B I ∧ r = cr_db B I ∧ s = cr_dc B I);  h : 0 < 0
    · omega
  unfold cr_ok at h; unfold cr_sv
  --> h : 0 < if z = 0 then if a = r ∨ a = s ∨ b = r ∨ b = s ∨ B < 2 ∧ tw_p4 a b r s ≠ B then 1 else 0 else if z = 1 then cr_eq B I a b r s + cr_eq B I a r s b + cr_eq B I r a b s + cr_eq B I r s a b else cr_eq B I a r b s + cr_eq B I r a s b
  --> ⊢ c a b r s = (if z = 0 then 0 else if z = 1 then 1 else -1) * xD B c I
  by_cases z0 : z = 0
  --> z0 : z = 0
  · rw [if_pos z0] at h ⊢; split_ifs at h with k
    --> k : a = r ∨ a = s ∨ b = r ∨ b = s ∨ B < 2 ∧ tw_p4 a b r s ≠ B;  h : 0 < 1  ⊢ c a b r s = 0 * xD B c I
    · rcases k with k | k | k | k | k
      --> k : a = r
      iterate 4 simp [k, an.zero]
      --> k : B < 2 ∧ tw_p4 a b r s ≠ B
      simp [pu k.1 _ _ _ _ k.2]
    --> k : ¬(a = r ∨ a = s ∨ b = r ∨ b = s ∨ B < 2 ∧ tw_p4 a b r s ≠ B);  h : 0 < 0
    --> ⊢ c a b r s = 0 * xD B c I
    · omega
  --> z0 : ¬z = 0
  rw [if_neg z0] at h ⊢; split_ifs at h ⊢
  --> h✝ : z = 1;  h : 0 < cr_eq B I a b r s + cr_eq B I a r s b + cr_eq B I r a b s + cr_eq B I r s a b
  --> ⊢ c a b r s = 1 * xD B c I
  · simp only [Nat.add_pos_iff_pos_or_pos] at h
    --> h : ((0 < cr_eq B I a b r s ∨ 0 < cr_eq B I a r s b) ∨ 0 < cr_eq B I r a b s) ∨ 0 < cr_eq B I r s a b
    rcases h with ((h | h) | h) | h <;> rw [e h, one_mul]
    --> h : 0 < cr_eq B I a r s b  ⊢ c a b r s = c a r s b
    exacts [(an.shuf a r s b).2.1, (an.shuf r a b s).2.2.1, (an.shuf r s a b).2.2.2.2]
  --> h✝ : ¬z = 1;  h : 0 < cr_eq B I a r b s + cr_eq B I r a s b  ⊢ c a b r s = -1 * xD B c I
  · simp only [Nat.add_pos_iff_pos_or_pos] at h
    --> h : 0 < cr_eq B I a r b s ∨ 0 < cr_eq B I r a s b
    rcases h with h | h <;> rw [e h, neg_one_mul]
    --> h : 0 < cr_eq B I a r b s  ⊢ c a b r s = -c a r b s
    exacts [(an.shuf a r b s).1, (an.shuf r a s b).2.2.2.1]
theorem det_lin (F : AllF) {B u r : ℕ} (hB : B < 3) {c : ℕ → ℕ → Mat} (an : Anti c) (pu : B < 2 → Pure B c) (hu : u ∈ range (cr_ns B)) (hr : r ∈ range (min (cr_s0 B + u) tw_m)) (g : ℕ → ℝ) :
    ∑ i ∈ range (cr_np (min r 1)), c (cr_pp (min r 1) i) (cr_pq (min r 1) i) r (cr_s0 B + u) * g i = ∑ I ∈ range (cr_nd B), xD B c I * (cr_sv (cr_si B I u r) * g (cr_iv B I u r)) := by
  have e : ∀ I, xD B c I * (cr_sv (cr_si B I u r) * g (cr_iv B I u r)) = ∑ i ∈ range (cr_np (min r 1)), xD B c I * (cr_sv (if cr_iv B I u r = i then cr_si B I u r else 0) * g i) := fun I => by
    --> I : ℕ
    --> ⊢ … = ∑ i ∈ range (cr_np (min r 1)), xD B c I * (cr_sv (if cr_iv B I u r = i then cr_si B I u r else 0) * g i)
    rw [sum_eq_single_of_mem (cr_iv B I u r) (mem_range.2 (Nat.mod_lt _ (by simp [cr_np]))) fun i _ h => by simp [h.symm, cr_sv]]; /-> ⊢ … = xD B c I * (cr_sv (if cr_iv B I u r = cr_iv B I u r then cr_si B I u r else 0) * g (cr_iv B I u r)) -/ simp
  simp only [e]; rw [sum_comm]; refine sum_congr rfl fun i hi => ?_
  --> i : ℕ;  hi : i ∈ range (cr_np (min r 1))
  --> ⊢ … = ∑ x ∈ range (cr_nd B), xD B c x * (cr_sv (if cr_iv B x u r = i then cr_si B x u r else 0) * g i)
  obtain ⟨a, b, d⟩ := F.C.2.2.2.2.1 B (by simpa using hB) u (by simpa using hu) r (by simpa using hr) i (by simpa using hi)
  --> a : 0 < cr_ok B (cr_sg B u r i) (cr_fw B u r i) (cr_pp (min r 1) i) (cr_pq (min r 1) i) r (cr_s0 B + u)
  --> b : cr_fw B u r i < cr_nd B
  --> d : ∀ I < cr_nd B, (if cr_fw B u r i = I then cr_sg B u r i else 0) = if cr_iv B I u r = i then cr_si B I u r else 0
  rw [det_ok an pu a, sum_eq_single_of_mem _ (mem_range.2 b) fun I hI h => by rw [← d I (by simpa using hI)]; /-> I : ℕ;  hI : I ∈ range (cr_nd B);  h : I ≠ cr_fw B u r i  ⊢ xD B c I * (cr_sv (if cr_fw B u r i = I then cr_sg B u r i else 0) * g i) = 0 -/ simp [h.symm, cr_sv]]
  --> ⊢ cr_sv (cr_sg B u r i) * xD B c (cr_fw B u r i) * g i = xD B c (cr_fw B u r i) * (cr_sv (if cr_iv B (cr_fw B u r i) u r = i then cr_si B (cr_fw B u r i) u r else 0) * g i)
  rw [← d (cr_fw B u r i) (by simpa using b), if_pos rfl]; /-> ⊢ cr_sv (cr_sg B u r i) * xD B c (cr_fw B u r i) * g i = xD B c (cr_fw B u r i) * (cr_sv (cr_sg B u r i) * g i) -/ ring
theorem sv_if (z : ℕ) (x : ℝ) : (if z = 0 then 0 else cr_sv z * x) = cr_sv z * x := by
  split_ifs with h <;> simp [cr_sv, h]
theorem crH_eq (B I J : ℕ) : cr_H B I J = ∑ u ∈ range (cr_ns B), ∑ r ∈ range (min (cr_s0 B + u) tw_m), cr_sv (cr_si B I u r) * (cr_sv (cr_si B J u r) * cr_V (min r 1) (cr_iv B I u r) (cr_iv B J u r)) := by
  refine sum_congr rfl fun u _ => ?_
  --> u : ℕ;  x✝ : u ∈ range (cr_ns B)  ⊢ cr_H1 B I J u = …
  unfold cr_H1; split_ifs with h
  --> h : cr_hs B I u = 0
  --> ⊢ 0 = ∑ r ∈ range (min (cr_s0 B + u) tw_m), cr_sv (cr_si B I u r) * (cr_sv (cr_si B J u r) * cr_V (min r 1) (cr_iv B I u r) (cr_iv B J u r))
  · exact (sum_eq_zero fun r hr => by simp [cr_sv, sum_eq_zero_iff.1 h r hr]).symm
  --> h : ¬cr_hs B I u = 0  ⊢ ∑ r ∈ range (min (cr_s0 B + u) tw_m), cr_H2 B I J u r = …
  · simp only [cr_H2, sv_if]
def WS (P : ℕ) (α : ℝ) (c : ℕ → ℕ → Mat) (s : ℕ) : ℝ :=
  S2 (min s tw_m) (fun q r => FF P α c 0 q r s) + ∑ r ∈ range (min s tw_m), ZZ P α r s fun i => c (cr_pp (min r 1) i) (cr_pq (min r 1) i) r s
def shc (o : ℕ) (c : ℕ → ℕ → Mat) : ℕ → ℕ → Mat := fun p q r s => c (cr_ph o p) (cr_ph o q) (cr_ph o r) (cr_ph o s)
theorem det_block (F : AllF) {B : ℕ} (hB : B < 3) (P o : ℕ) (α : ℝ) {c : ℕ → ℕ → Mat} (an0 : Anti c) (pu : B < 2 → Pure B (shc o c)) :
    ∑ u ∈ range (cr_ns B), WS P α c (cr_ph o (cr_s0 B + u)) = QF (cr_nd B) (xD B (shc o c)) (cr_H B) +
      ∑ I ∈ range (cr_nd B), (cr_D B I + ep (cr_ph o (cr_dc B I))) * xD B (shc o c) I ^ 2 + 2 * α * ∑ I ∈ range (cr_nd B), xD B (shc o c) I * cr_rh P B o I := by
  have an : Anti (shc o c) := ⟨fun _ _ _ _ => an0.a _ _ _ _, fun _ _ _ _ => an0.b _ _ _ _, fun _ _ _ _ => an0.d _ _ _ _⟩
  have mm : ∀ s, min (cr_ph o s) tw_m = min s tw_m := fun s => by unfold cr_ph; /-> s : ℕ  ⊢ min (if s < tw_m then s else s + o) tw_m = min s tw_m -/ split_ifs <;> omega
  have cc : ∀ {p q r} s, p < tw_m → q < tw_m → r < tw_m → c p q r (cr_ph o s) = shc o c p q r s := fun s a b d => by simp only [shc, cr_ph, a, b, d, if_true]
  have mN := F.mN
  --> mN : 1 < tw_m ∧ tw_m ≤ lo_N
  generalize shc o c = c' at *
  --> c' : ℕ → ℕ → Mat;  pu : B < 2 → Pure B c';  an : Anti c'
  --> cc : ∀ {p q r : ℕ} (s : ℕ), p < tw_m → q < tw_m → r < tw_m → c p q r (cr_ph o s) = c' p q r s
  --> ⊢ … = QF (cr_nd B) (xD B c') (cr_H B) + ∑ I ∈ range (cr_nd B), … * xD B c' I ^ 2 + 2 * α * ∑ I ∈ range (cr_nd B), xD B c' I * cr_rh P B o I
  have h1 : ∑ u ∈ range (cr_ns B), S2 (min (cr_s0 B + u) tw_m) (fun q r => FF P α c 0 q r (cr_ph o (cr_s0 B + u))) =
      ∑ I ∈ range (cr_nd B), ((cr_D B I + ep (cr_ph o (cr_dc B I))) * xD B c' I ^ 2 + 2 * α * (xD B c' I * tw_y P 0 (cr_da B I) (cr_db B I) (cr_ph o (cr_dc B I)))) := by
    refine Eq.trans ?_ ((det_sum F hB an pu (fun q r s => DD tw_E 0 q r (cr_ph o s) * c' 0 q r s ^ 2 + 2 * α * (tw_y P 0 q r (cr_ph o s) * c' 0 q r s)) fun q r s h => by simp [h]).trans ?_)
    --> ⊢ … = ∑ u ∈ range (cr_ns B), S2 (min (cr_s0 B + u) tw_m) fun q r => DD tw_E 0 q r (cr_ph o (cr_s0 B + u)) * c' 0 q r (cr_s0 B + u) ^ 2 + 2 * α * (tw_y P 0 q r (cr_ph o (cr_s0 B + u)) * c' 0 q r (cr_s0 B + u))
    · refine sum_congr rfl fun u _ => sum_congr rfl fun r hr => sum_congr rfl fun q hq => ?_
      --> u : ℕ;  x✝ : u ∈ range (cr_ns B);  r : ℕ;  hr : r ∈ range (min (cr_s0 B + u) tw_m);  q : ℕ
      --> hq : q ∈ range r  ⊢ (fun q r => …) q r = (fun q r => …) q r
      rw [mem_range] at hr hq
      --> hr : r < min (cr_s0 B + u) tw_m;  hq : q < r
      simp only [FF]; /-> ⊢ … * c 0 q r (cr_ph o (cr_s0 B + u)) ^ 2 + 2 * α * (… * c 0 q r (cr_ph o (cr_s0 B + u))) = DD tw_E 0 q r (cr_ph o (cr_s0 B + u)) * c' 0 q r (cr_s0 B + u) ^ 2 + 2 * α * (tw_y P 0 q r (cr_ph o (cr_s0 B + u)) * c' 0 q r (cr_s0 B + u)) -/ rw [cc _ (by omega) (by omega) (by omega)]
    --> ⊢ ∑ I ∈ range (cr_nd B), (DD tw_E 0 (cr_da B I) (cr_db B I) (cr_ph o (cr_dc B I)) * c' 0 (cr_da B I) (cr_db B I) (cr_dc B I) ^ 2 + 2 * α * (… * c' 0 (cr_da B I) (cr_db B I) (cr_dc B I))) = ∑ I ∈ range (cr_nd B), ((cr_D B I + ep (cr_ph o (cr_dc B I))) * xD B c' I ^ 2 + 2 * α * (xD B c' I * tw_y P 0 (cr_da B I) (cr_db B I) (cr_ph o (cr_dc B I))))
    · refine sum_congr rfl fun I hI => ?_
      --> I : ℕ;  hI : I ∈ range (cr_nd B)
      --> ⊢ DD tw_E 0 (cr_da B I) (cr_db B I) (cr_ph o (cr_dc B I)) * c' 0 (cr_da B I) (cr_db B I) (cr_dc B I) ^ 2 + 2 * α * (tw_y P 0 (cr_da B I) (cr_db B I) (cr_ph o (cr_dc B I)) * c' 0 (cr_da B I) (cr_db B I) (cr_dc B I)) = (cr_D B I + ep (cr_ph o (cr_dc B I))) * xD B c' I ^ 2 + 2 * α * (xD B c' I * tw_y P 0 (cr_da B I) (cr_db B I) (cr_ph o (cr_dc B I)))
      obtain ⟨-, a, b⟩ := F.dr hB hI
      --> a : cr_db B I < min (cr_dc B I) tw_m;  b : cr_da B I < cr_db B I
      have e : ∀ p, p < lo_N → ep p = lo_eps p := fun p h => if_pos h
      simp only [DD, cr_D, xD]; rw [e 0 (by omega), e (cr_da B I) (by omega), e (cr_db B I) (by omega)]; /-> ⊢ (lo_eps 0 + lo_eps (cr_da B I) + lo_eps (cr_db B I) + ep (cr_ph o (cr_dc B I)) - tw_E) * … + … = (lo_eps 0 + lo_eps (cr_da B I) + lo_eps (cr_db B I) - tw_E + ep (cr_ph o (cr_dc B I))) * c' 0 (cr_da B I) (cr_db B I) (cr_dc B I) ^ 2 + 2 * α * (c' 0 (cr_da B I) (cr_db B I) (cr_dc B I) * …) -/ ring
  have h2 : ∀ u ∈ range (cr_ns B), ∀ r ∈ range (min (cr_s0 B + u) tw_m), (ZZ P α r (cr_ph o (cr_s0 B + u)) fun i => c (cr_pp (min r 1) i) (cr_pq (min r 1) i) r (cr_ph o (cr_s0 B + u))) =
      QF (cr_nd B) (xD B c') (fun I J => cr_sv (cr_si B I u r) * (cr_sv (cr_si B J u r) * cr_V (min r 1) (cr_iv B I u r) (cr_iv B J u r))) -
      2 * α * ∑ I ∈ range (cr_nd B), xD B c' I * (cr_sv (cr_si B I u r) * cr_be P r (cr_ph o (cr_s0 B + u)) (cr_iv B I u r)) := fun u hu r hr => by
    --> u : ℕ;  hu : u ∈ range (cr_ns B);  r : ℕ;  hr : r ∈ range (min (cr_s0 B + u) tw_m)
    --> ⊢ (ZZ P α r (cr_ph o (cr_s0 B + u)) fun i => c (cr_pp (min r 1) i) (cr_pq (min r 1) i) r (cr_ph o (cr_s0 B + u))) = (QF (cr_nd B) (xD B c') fun I J => cr_sv (cr_si B I u r) * (cr_sv (cr_si B J u r) * cr_V (min r 1) (cr_iv B I u r) (cr_iv B J u r))) - 2 * α * ∑ I ∈ range (cr_nd B), xD B c' I * (cr_sv (cr_si B I u r) * cr_be P r (cr_ph o (cr_s0 B + u)) (cr_iv B I u r))
    have l : ∀ g : ℕ → ℝ, ∑ i ∈ range (cr_np (min r 1)), c (cr_pp (min r 1) i) (cr_pq (min r 1) i) r (cr_ph o (cr_s0 B + u)) * g i = ∑ I ∈ range (cr_nd B), xD B c' I * (cr_sv (cr_si B I u r) * g (cr_iv B I u r)) := fun g => by
      --> g : ℕ → ℝ
      --> ⊢ ∑ i ∈ range (cr_np (min r 1)), … * g i = ∑ I ∈ range (cr_nd B), xD B c' I * (cr_sv (cr_si B I u r) * g (cr_iv B I u r))
      rw [← det_lin F hB an pu hu hr]; refine sum_congr rfl fun i hi => ?_
      --> i : ℕ;  hi : i ∈ range (cr_np (min r 1))
      --> ⊢ … = c' (cr_pp (min r 1) i) (cr_pq (min r 1) i) r (cr_s0 B + u) * g i
      obtain ⟨a, b, -⟩ := F.pr (by omega) hi
      --> a : cr_pp (min r 1) i < cr_pq (min r 1) i;  b : cr_pq (min r 1) i < tw_m
      rw [mem_range] at hr; /-> hr : r < min (cr_s0 B + u) tw_m -/ rw [cc _ (by omega) b (by omega)]
    have q : ∀ n x (M : Mat), QF n x M = ∑ i ∈ range n, x i * ∑ j ∈ range n, x j * M i j := fun n x M => by
      --> n : ℕ;  x : ℕ → ℝ;  M : Mat  ⊢ QF n x M = ∑ i ∈ range n, x i * ∑ j ∈ range n, x j * M i j
      simp only [QF, mul_sum]; /-> ⊢ ∑ a ∈ range n, ∑ b ∈ range n, x a * M a b * x b = ∑ x_1 ∈ range n, ∑ i ∈ range n, x x_1 * (x i * M x_1 i) -/ exact sum_congr rfl fun i _ => sum_congr rfl fun j _ => by ring
    simp only [ZZ, q, l]; congr 1
    --> ⊢ ∑ I ∈ range (cr_nd B), xD B c' I * (cr_sv (cr_si B I u r) * ∑ I_1 ∈ range (cr_nd B), xD B c' I_1 * (cr_sv (cr_si B I_1 u r) * cr_V (min r 1) (cr_iv B I u r) (cr_iv B I_1 u r))) = ∑ i ∈ range (cr_nd B), xD B c' i * ∑ j ∈ range (cr_nd B), xD B c' j * (cr_sv (cr_si B i u r) * (cr_sv (cr_si B j u r) * cr_V (min r 1) (cr_iv B i u r) (cr_iv B j u r)))
    simp only [mul_sum]; /-> ⊢ ∑ x ∈ range (cr_nd B), ∑ i ∈ range (cr_nd B), xD B c' x * (cr_sv (cr_si B x u r) * (xD B c' i * (cr_sv (cr_si B i u r) * cr_V (min r 1) (cr_iv B x u r) (cr_iv B i u r)))) = ∑ x ∈ range (cr_nd B), ∑ i ∈ range (cr_nd B), xD B c' x * (xD B c' i * (cr_sv (cr_si B x u r) * (cr_sv (cr_si B i u r) * cr_V (min r 1) (cr_iv B x u r) (cr_iv B i u r)))) -/ exact sum_congr rfl fun i _ => sum_congr rfl fun j _ => by ring
  have h3 : cr_H B = fun I J => _ := funext fun I => funext fun J => crH_eq B I J
  --> h3 : cr_H B = fun I J => ∑ u ∈ range (cr_ns B), ∑ r ∈ range (min (cr_s0 B + u) tw_m), cr_sv (cr_si B I u r) * (cr_sv (cr_si B J u r) * cr_V (min r 1) (cr_iv B I u r) (cr_iv B J u r))
  have h4 : ∀ f : ℕ → Mat, ∑ I ∈ range (cr_nd B), xD B c' I * ∑ u ∈ range (cr_ns B), ∑ r ∈ range (min (cr_s0 B + u) tw_m), f I u r = ∑ u ∈ range (cr_ns B), ∑ r ∈ range (min (cr_s0 B + u) tw_m), ∑ I ∈ range (cr_nd B), xD B c' I * f I u r := fun f => by
    --> f : ℕ → Mat
    --> ⊢ ∑ I ∈ range (cr_nd B), xD B c' I * ∑ u ∈ range (cr_ns B), ∑ r ∈ range (min (cr_s0 B + u) tw_m), f I u r = ∑ u ∈ range (cr_ns B), ∑ r ∈ range (min (cr_s0 B + u) tw_m), ∑ I ∈ range (cr_nd B), xD B c' I * f I u r
    simp only [mul_sum]; rw [sum_comm]; /-> ⊢ ∑ y ∈ range (cr_ns B), ∑ x ∈ range (cr_nd B), ∑ i ∈ range (min (cr_s0 B + y) tw_m), xD B c' x * f x y i = … -/ exact sum_congr rfl fun u _ => sum_comm
  simp only [WS, mm]
  --> ⊢ ∑ u ∈ range (cr_ns B), ((S2 (min (cr_s0 B + u) tw_m) fun q r => FF P α c 0 q r (cr_ph o (cr_s0 B + u))) + ∑ x ∈ range (min (cr_s0 B + u) tw_m), ZZ P α x (cr_ph o (cr_s0 B + u)) fun i => c (cr_pp (min x 1) i) (cr_pq (min x 1) i) x (cr_ph o (cr_s0 B + u))) = …
  rw [sum_add_distrib, h1, sum_congr rfl fun u hu => sum_congr rfl (h2 u hu), h3]
  simp only [QF_sum, cr_rh, sv_if, mul_sub, sum_sub_distrib, sum_add_distrib, ← mul_sum, h4]; ring
theorem crA_sym (I J : ℕ) : cr_A I J = cr_A J I := by
  by_cases h : I = J
  --> h : I = J
  · rw [h]
  --> h : ¬I = J
  simp only [cr_A, id_eq', h, Ne.symm h, if_false, mul_zero, add_zero, crH_eq]
  --> ⊢ ∑ u ∈ range (cr_ns 2), ∑ r ∈ range (min (cr_s0 2 + u) tw_m), cr_sv (cr_si 2 I u r) * (cr_sv (cr_si 2 J u r) * cr_V (min r 1) (cr_iv 2 I u r) (cr_iv 2 J u r)) = ∑ u ∈ range (cr_ns 2), ∑ r ∈ range (min (cr_s0 2 + u) tw_m), cr_sv (cr_si 2 J u r) * (cr_sv (cr_si 2 I u r) * cr_V (min r 1) (cr_iv 2 J u r) (cr_iv 2 I u r))
  refine sum_congr rfl fun u _ => sum_congr rfl fun r _ => ?_
  --> u : ℕ;  x✝¹ : u ∈ range (cr_ns 2);  r : ℕ;  x✝ : r ∈ range (min (cr_s0 2 + u) tw_m)
  --> ⊢ cr_sv (cr_si 2 I u r) * (cr_sv (cr_si 2 J u r) * cr_V (min r 1) (cr_iv 2 I u r) (cr_iv 2 J u r)) = cr_sv (cr_si 2 J u r) * (cr_sv (cr_si 2 I u r) * cr_V (min r 1) (cr_iv 2 J u r) (cr_iv 2 I u r))
  rw [mul_left_comm]; congr 2; /-> ⊢ cr_V (min r 1) (cr_iv 2 I u r) (cr_iv 2 J u r) = cr_V (min r 1) (cr_iv 2 J u r) (cr_iv 2 I u r) -/ exact sum_congr rfl fun a _ => by ring
theorem ga_big (P r a : ℕ) {s : ℕ} (h : lo_N ≤ s) : cr_ga P r s a = 0 := by
  rw [ga_eq, cr_gm, cls_big ((NP_le P).trans h), nG_zero]; /-> ⊢ ∑ n ∈ range 0, tw_sp P s r n * cr_T (tw_g P 0 n) (min r 1) a = 0 -/ rfl
theorem high_block (F : AllF) (P o : ℕ) (α : ℝ) {c : ℕ → ℕ → Mat} (an : Anti c) :
    -(α ^ 2 * if o < lo_N - tw_m then cr_c P o else 0) ≤ WS P α c (tw_m + o) := by
  have h := det_block F (B := 2) (by omega) P o α an (by omega)
  --> h : ∑ u ∈ range (cr_ns 2), WS P α c (cr_ph o (cr_s0 2 + u)) = QF (cr_nd 2) (xD 2 (shc o c)) (cr_H 2) + ∑ I ∈ range (cr_nd 2), (cr_D 2 I + ep (cr_ph o (cr_dc 2 I))) * xD 2 (shc o c) I ^ 2 + 2 * α * ∑ I ∈ range (cr_nd 2), xD 2 (shc o c) I * cr_rh P 2 o I
  have n1 : cr_ns 2 = 1 := by simp [cr_ns]
  have ph : cr_ph o (cr_s0 2 + 0) = tw_m + o := by simp [cr_ph, cr_s0]
  have dc : ∀ I ∈ range (cr_nd 2), cr_ph o (cr_dc 2 I) = tw_m + o := fun I hI => by
    --> I : ℕ;  hI : I ∈ range (cr_nd 2)  ⊢ cr_ph o (cr_dc 2 I) = tw_m + o
    have := (F.dr (by omega) hI).1
    --> this : cr_du 2 I < cr_ns 2
    rw [cr_dc, show cr_du 2 I = 0 by omega, ph]
  generalize xD 2 (shc o c) = x at h
  --> x : ℕ → ℝ
  --> h : … = QF (cr_nd 2) x (cr_H 2) + ∑ I ∈ range (cr_nd 2), … * x I ^ 2 + 2 * α * ∑ I ∈ range (cr_nd 2), x I * cr_rh P 2 o I
  rw [n1, sum_range_one, ph] at h
  --> h : WS P α c (tw_m + o) = …
  have e : WS P α c (tw_m + o) = QF (cr_nd 2) x cr_A + ∑ I ∈ range (cr_nd 2), ((ep (tw_m + o) + lo_mu) * x I ^ 2 + 2 * α * (x I * cr_rh P 2 o I)) := by
    unfold cr_A
    --> ⊢ WS P α c (tw_m + o) = (QF (cr_nd 2) x fun I J => cr_H 2 I J + (cr_D 2 I - lo_mu) * lo_id I J) + …
    rw [h, QF_add, QF_dg, add_assoc, add_assoc, mul_sum, ← sum_add_distrib, ← sum_add_distrib]; congr 1
    --> ⊢ ∑ x_1 ∈ range (cr_nd 2), ((cr_D 2 x_1 + ep (cr_ph o (cr_dc 2 x_1))) * x x_1 ^ 2 + 2 * α * (x x_1 * cr_rh P 2 o x_1)) = ∑ x_1 ∈ range (cr_nd 2), ((cr_D 2 x_1 - lo_mu) * x x_1 ^ 2 + ((ep (tw_m + o) + lo_mu) * x x_1 ^ 2 + 2 * α * (x x_1 * cr_rh P 2 o x_1)))
    exact sum_congr rfl fun I hI => by rw [dc I hI]; /-> I : ℕ;  hI : I ∈ range (cr_nd 2)  ⊢ (cr_D 2 I + ep (tw_m + o)) * x I ^ 2 + 2 * α * (x I * cr_rh P 2 o I) = (cr_D 2 I - lo_mu) * x I ^ 2 + ((ep (tw_m + o) + lo_mu) * x I ^ 2 + 2 * α * (x I * cr_rh P 2 o I)) -/ ring
  have ps : ∀ x, 0 ≤ QF (cr_nd 2) x cr_A := psd_QF F.C.2.2.2.2.2.1
  rw [e]; split_ifs with ho
  --> ho : o < lo_N - tw_m
  --> ⊢ -(α ^ 2 * cr_c P o) ≤ QF (cr_nd 2) x cr_A + ∑ I ∈ range (cr_nd 2), ((ep (tw_m + o) + lo_mu) * x I ^ 2 + 2 * α * (x I * cr_rh P 2 o I))
  · have lt : tw_m + o < lo_N := by omega
    have d : 0 < lo_eps (tw_m + o) + lo_mu := by
      rcases (F.K.2.2.2.2.1 _ lt).2 with k | k
      --> k : tw_m + o < tw_m
      · omega
      --> k : -lo_mu < lo_eps (tw_m + o)
      · linarith
    rw [ep, if_pos lt]
    --> ⊢ -(α ^ 2 * cr_c P o) ≤ QF (cr_nd 2) x cr_A + ∑ I ∈ range (cr_nd 2), ((lo_eps (tw_m + o) + lo_mu) * x I ^ 2 + 2 * α * (x I * cr_rh P 2 o I))
    obtain ⟨a, ha⟩ : ∃ a : ℕ → ℝ, ∀ I, ∑ J ∈ range (cr_nd 2), cr_A I J * cr_x P o J = a I := ⟨_, fun _ => rfl⟩
    have p := ps fun I => x I - α * cr_x P o I
    --> p : 0 ≤ QF (cr_nd 2) (fun I => x I - α * cr_x P o I) cr_A
    have s1 : ∀ x : ℕ → ℝ, ∑ I ∈ range (cr_nd 2), ∑ J ∈ range (cr_nd 2), x I * cr_A I J * cr_x P o J = ∑ I ∈ range (cr_nd 2), x I * a I := fun x => by simp only [← ha, mul_sum, mul_assoc]
    have s2 : ∑ I ∈ range (cr_nd 2), ∑ J ∈ range (cr_nd 2), cr_x P o I * cr_A I J * x J = ∑ I ∈ range (cr_nd 2), x I * a I := by
      rw [← s1, sum_comm]; /-> ⊢ ∑ y ∈ range (cr_nd 2), ∑ x_1 ∈ range (cr_nd 2), cr_x P o x_1 * cr_A x_1 y * x y = ∑ I ∈ range (cr_nd 2), ∑ J ∈ range (cr_nd 2), x I * cr_A I J * cr_x P o J -/ exact sum_congr rfl fun i _ => sum_congr rfl fun j _ => by rw [crA_sym]; /-> i : ℕ;  x✝¹ : i ∈ range (cr_nd 2);  j : ℕ;  x✝ : j ∈ range (cr_nd 2)  ⊢ cr_x P o j * cr_A i j * x i = x i * cr_A i j * cr_x P o j -/ ring
    have s3 : QF (cr_nd 2) (fun I => x I - α * cr_x P o I) cr_A = ∑ I ∈ range (cr_nd 2), ∑ J ∈ range (cr_nd 2), (x I * cr_A I J * x J - α * (x I * cr_A I J * cr_x P o J) - α * (cr_x P o I * cr_A I J * x J) + α ^ 2 * (cr_x P o I * cr_A I J * cr_x P o J)) :=
      sum_congr rfl fun i _ => sum_congr rfl fun j _ => by ring
    simp only [sum_add_distrib, sum_sub_distrib, ← mul_sum, s1, s2] at s3
    --> s3 : … = ∑ x_1 ∈ range (cr_nd 2), ∑ x_2 ∈ range (cr_nd 2), x x_1 * cr_A x_1 x_2 * x x_2 - α * ∑ I ∈ range (cr_nd 2), x I * a I - α * ∑ I ∈ range (cr_nd 2), x I * a I + α ^ 2 * ∑ I ∈ range (cr_nd 2), cr_x P o I * a I
    have s4 : ∑ I ∈ range (cr_nd 2), (α ^ 2 * (cr_x P o I * a I) - α ^ 2 * cr_c1 (cr_x P o I) (a I) (cr_rh P 2 o I) (lo_eps (tw_m + o) + lo_mu) - 2 * α * (x I * a I)) ≤ ∑ I ∈ range (cr_nd 2), ((lo_eps (tw_m + o) + lo_mu) * x I ^ 2 + 2 * α * (x I * cr_rh P 2 o I)) :=
      sum_le_sum fun I _ => by have := sq_low d α (cr_rh P 2 o I + a I) (x I); unfold cr_c1; /-> I : ℕ;  x✝ : I ∈ range (cr_nd 2);  this : -(α ^ 2 * ((cr_rh P 2 o I + a I) ^ 2 / (lo_eps (tw_m + o) + lo_mu))) ≤ (lo_eps (tw_m + o) + lo_mu) * x I ^ 2 + 2 * α * ((cr_rh P 2 o I + a I) * x I)  ⊢ α ^ 2 * (cr_x P o I * a I) - α ^ 2 * (cr_x P o I * a I + (cr_rh P 2 o I + a I) ^ 2 / (lo_eps (tw_m + o) + lo_mu)) - 2 * α * (x I * a I) ≤ … + 2 * α * (x I * cr_rh P 2 o I) -/ linarith
    simp only [sum_sub_distrib, ← mul_sum] at s4
    --> s4 : α ^ 2 * ∑ i ∈ range (cr_nd 2), cr_x P o i * a i - α ^ 2 * ∑ i ∈ range (cr_nd 2), cr_c1 (cr_x P o i) (a i) (cr_rh P 2 o i) (lo_eps (tw_m + o) + lo_mu) - 2 * α * ∑ i ∈ range (cr_nd 2), x i * a i ≤ …
    rw [s3] at p; simp only [cr_c, ha, QF]; linarith
  --> ho : ¬o < lo_N - tw_m
  --> ⊢ -(α ^ 2 * 0) ≤ QF (cr_nd 2) x cr_A + ∑ I ∈ range (cr_nd 2), ((ep (tw_m + o) + lo_mu) * x I ^ 2 + 2 * α * (x I * cr_rh P 2 o I))
  · have le : lo_N ≤ tw_m + o := by omega
    rw [mul_zero, neg_zero]; refine add_nonneg (ps x) (sum_nonneg fun I hI => ?_)
    --> I : ℕ;  hI : I ∈ range (cr_nd 2)
    --> ⊢ 0 ≤ (ep (tw_m + o) + lo_mu) * x I ^ 2 + 2 * α * (x I * cr_rh P 2 o I)
    obtain ⟨-, a, b⟩ := F.dr (by omega) hI
    --> a : cr_db 2 I < min (cr_dc 2 I) tw_m;  b : cr_da 2 I < cr_db 2 I
    have : cr_rh P 2 o I = 0 := by
      rw [cr_rh, dc I hI, n1, sum_range_one, ph, y_zero b (by omega) (Or.inl ((NP_le P).trans le))]
      --> ⊢ (0 - ∑ r ∈ range (min (cr_s0 2 + 0) tw_m), if cr_si 2 I 0 r = 0 then 0 else cr_sv (cr_si 2 I 0 r) * cr_be P r (tw_m + o) (cr_iv 2 I 0 r)) = 0
      simp [cr_be, ga_big _ _ _ le]
    have k : -lo_mu ≤ ep (tw_m + o) := ep_high F.K (by omega)
    rw [this]; /-> ⊢ 0 ≤ (ep (tw_m + o) + lo_mu) * x I ^ 2 + 2 * α * (x I * 0) -/ nlinarith [sq_nonneg (x I)]
theorem good_pure (F : AllF) (hR : ∀ u, 0 ≤ RT u u) {P L : ℕ} (hP : P < 2) (hL : lo_N ≤ L) {c : ℕ → ℕ → Mat} (an : Anti c) (pu : Pure P c) : Good RT tw_E L c := by
  obtain ⟨y, hy⟩ : ∃ y, ∑ I ∈ range (cr_nd P), xD P c I * cr_rh P P 0 I = y := ⟨_, rfl⟩
  obtain ⟨α, hα⟩ : ∃ α : ℝ, 2 * α * y + α ^ 2 * cr_k P = -(y * y / cr_k P) := ⟨-y / cr_k P, by
    --> ⊢ 2 * (-y / cr_k P) * y + (-y / cr_k P) ^ 2 * cr_k P = -(y * y / cr_k P)
    by_cases h : cr_k P = 0
    --> h : cr_k P = 0
    · simp [h]
    --> h : ¬cr_k P = 0
    · field_simp; /-> ⊢ y ^ 2 * (-2 + 1) = -y ^ 2 -/ ring⟩
  choose v hv using fun r s => one_pair F hP α r s (an.as r s)
  --> v : ℕ → ℕ → ℕ → Mat
  --> hv : ∀ (r s : ℕ), ((2 * α * LinF (v0 P r s) fun p q => c p q r s) - α ^ 2 * (BB (v0 P r s)) (v0 P r s) + if r < tw_m then (ZZ P α r s fun i => c (cr_pp (min r 1) i) (cr_pq (min r 1) i) r s) + α ^ 2 * cr_G2 P r s else 0) ≤ Fn RT (v r s) fun p q => c p q r s
  refine ⟨v, ?_⟩
  --> ⊢ 0 ≤ (S4 L fun p q r s => DD tw_E p q r s * c p q r s ^ 2) + S2 L fun r s => Fn RT (v r s) fun p q => c p q r s
  have mN := F.mN
  --> mN : 1 < tw_m ∧ tw_m ≤ lo_N
  have h1 := sum_le_sum fun s (_ : s ∈ range L) => sum_le_sum fun r (_ : r ∈ range s) => hv r s
  --> h1 : ∑ i ∈ range L, ∑ i_1 ∈ range i, ((2 * α * LinF (v0 P i_1 i) fun p q => c p q i_1 i) - α ^ 2 * (BB (v0 P i_1 i)) (v0 P i_1 i) + if i_1 < tw_m then (ZZ P α i_1 i fun i_2 => c (cr_pp (min i_1 1) i_2) (cr_pq (min i_1 1) i_2) i_1 i) + α ^ 2 * cr_G2 P i_1 i else 0) ≤ ∑ i ∈ range L, ∑ i_1 ∈ range i, Fn RT (v i_1 i) fun p q => c p q i_1 i
  have e : ∀ s (f : ℕ → ℝ), ∑ r ∈ range s, (if r < tw_m then f r else 0) = ∑ r ∈ range (min s tw_m), f r := fun s f => by
    --> s : ℕ;  f : ℕ → ℝ  ⊢ (∑ r ∈ range s, if r < tw_m then f r else 0) = ∑ r ∈ range (min s tw_m), f r
    rw [← sum_filter]; congr 1; ext r; /-> r : ℕ  ⊢ r ∈ {a ∈ range s | a < tw_m} ↔ r ∈ range (min s tw_m) -/ simp
  simp only [sum_add_distrib, sum_sub_distrib, e, ← mul_sum] at h1
  --> h1 : (2 * α * ∑ i ∈ range L, ∑ i_1 ∈ range i, …) - α ^ 2 * ∑ i ∈ range L, ∑ i_1 ∈ range i, (BB (v0 P i_1 i)) (v0 P i_1 i) + ((∑ x ∈ range L, ∑ x_1 ∈ range (min x tw_m), ZZ P α x_1 x fun i => c (cr_pp (min x_1 1) i) (cr_pq (min x_1 1) i) x_1 x) + α ^ 2 * ∑ i ∈ range L, ∑ i_1 ∈ range (min i tw_m), cr_G2 P i_1 i) ≤ …
  have h2 := gem_lin F.K hP hL an
  --> h2 : (S2 L fun r s => ∑ j ∈ range tw_J, tw_w j * (ip (v0 P r s j)) fun p q => c p q r s) = S4 L fun p q r s => tw_y P p q r s * c p q r s
  have h3 := mul_le_mul_of_nonneg_left (gem_quad F.G F.H F.K hR hP hL) (sq_nonneg α)
  --> h3 : (α ^ 2 * S2 L fun r s => (BB (v0 P r s)) (v0 P r s)) ≤ α ^ 2 * tw_KK P
  have h4 := gem_out F.K hL an pu α
  --> h4 : (∑ s ∈ range L, S2 (min s tw_m) fun q r => FF P α c 0 q r s) - α ^ 2 * tw_out P ≤ S4 L (FF P α c)
  have h5 : S4 L (FF P α c) = S4 L (fun p q r s => DD tw_E p q r s * c p q r s ^ 2) + 2 * α * S4 L fun p q r s => tw_y P p q r s * c p q r s := by
    simp only [S4, S3, S2, FF, sum_add_distrib, ← mul_sum]
  have h6 : ∑ s ∈ range L, ∑ r ∈ range (min s tw_m), cr_G2 P r s = ∑ s ∈ range lo_N, ∑ r ∈ range (min s tw_m), cr_G2 P r s :=
    cut hL fun s a _ => by simp [cr_G2, ga_big _ _ _ a]
  have ph : ∀ p, cr_ph 0 p = p := fun p => by simp [cr_ph]
  have sh : shc 0 c = c := by unfold shc; /-> ⊢ (fun p q r s => c (cr_ph 0 p) (cr_ph 0 q) (cr_ph 0 r) (cr_ph 0 s)) = c -/ simp only [ph]
  have h7 := det_block F (B := P) (by omega) P 0 α an fun _ => by rwa [sh]
  --> h7 : ∑ u ∈ range (cr_ns P), WS P α c (cr_ph 0 (cr_s0 P + u)) = QF (cr_nd P) (xD P (shc 0 c)) (cr_H P) + ∑ I ∈ range (cr_nd P), (cr_D P I + ep (cr_ph 0 (cr_dc P I))) * xD P (shc 0 c) I ^ 2 + 2 * α * ∑ I ∈ range (cr_nd P), xD P (shc 0 c) I * cr_rh P P 0 I
  have ns : cr_ns P = tw_m := if_pos hP
  have s0 : cr_s0 P = 0 := if_pos hP
  simp only [sh, ph, ns, s0, zero_add, hy] at h7
  --> h7 : ∑ x ∈ range tw_m, WS P α c x = QF (cr_nd P) (xD P c) (cr_H P) + ∑ x ∈ range (cr_nd P), (cr_D P x + ep (cr_dc P x)) * xD P c x ^ 2 + 2 * α * y
  have h8 := sum_le_sum fun o (_ : o ∈ range (L - tw_m)) => high_block F P o α an
  --> h8 : ∑ i ∈ range (L - tw_m), -(α ^ 2 * if i < lo_N - tw_m then cr_c P i else 0) ≤ ∑ i ∈ range (L - tw_m), WS P α c (tw_m + i)
  rw [sum_neg_distrib, ← mul_sum, ← sum_filter, show (range (L - tw_m)).filter (· < lo_N - tw_m) = range (lo_N - tw_m) by ext o; simp only [mem_filter, mem_range]; omega] at h8
  --> h8 : -(α ^ 2 * ∑ a ∈ range (lo_N - tw_m), cr_c P a) ≤ ∑ i ∈ range (L - tw_m), WS P α c (tw_m + i)
  have h9 := sum_range_add (WS P α c) tw_m (L - tw_m)
  --> h9 : ∑ x ∈ range (tw_m + (L - tw_m)), WS P α c x = ∑ x ∈ range tw_m, WS P α c x + ∑ x ∈ range (L - tw_m), WS P α c (tw_m + x)
  rw [show tw_m + (L - tw_m) = L by omega] at h9
  --> h9 : ∑ x ∈ range L, WS P α c x = ∑ x ∈ range tw_m, WS P α c x + ∑ x ∈ range (L - tw_m), WS P α c (tw_m + x)
  conv_lhs at h9 => simp only [WS, sum_add_distrib]
  --> h9 : ((∑ x ∈ range L, S2 (min x tw_m) fun q r => FF P α c 0 q r x) + ∑ x ∈ range L, ∑ r ∈ range (min x tw_m), ZZ P α r x fun i => c (cr_pp (min r 1) i) (cr_pq (min r 1) i) r x) = …
  have p := psd_QF (F.C.2.2.2.2.2.2.1 P (by simpa using hP)) (xD P c)
  --> p : 0 ≤ QF (cr_nd P) (xD P c) fun I J => cr_H P I J + (cr_D P I + lo_eps (cr_dc P I)) * lo_id I J - cr_r4 P I * cr_r4 P J / cr_k P
  have p1 : QF (cr_nd P) (xD P c) (fun I J => cr_r4 P I * cr_r4 P J) = y * y := by
    rw [← hy, sum_mul_sum]; /-> ⊢ … = ∑ i ∈ range (cr_nd P), ∑ j ∈ range (cr_nd P), xD P c i * cr_rh P P 0 i * (xD P c j * cr_rh P P 0 j) -/ exact sum_congr rfl fun i _ => sum_congr rfl fun j _ => by simp only [cr_r4]; /-> i : ℕ;  x✝¹ : i ∈ range (cr_nd P);  j : ℕ;  x✝ : j ∈ range (cr_nd P)  ⊢ xD P c i * (cr_rh P P 0 i * cr_rh P P 0 j) * xD P c j = xD P c i * cr_rh P P 0 i * (xD P c j * cr_rh P P 0 j) -/ ring
  have p2 : ∑ I ∈ range (cr_nd P), (cr_D P I + lo_eps (cr_dc P I)) * xD P c I ^ 2 = ∑ I ∈ range (cr_nd P), (cr_D P I + ep (cr_dc P I)) * xD P c I ^ 2 := sum_congr rfl fun I hI => by
    --> I : ℕ;  hI : I ∈ range (cr_nd P)
    --> ⊢ (cr_D P I + lo_eps (cr_dc P I)) * xD P c I ^ 2 = (cr_D P I + ep (cr_dc P I)) * xD P c I ^ 2
    have := (F.dr (by omega) hI).1
    --> this : cr_du P I < cr_ns P
    rw [ep, if_pos (by unfold cr_dc; /-> ⊢ cr_s0 P + cr_du P I < lo_N -/ omega)]
  rw [QF_sub, QF_add, QF_dg, QF_div, p1, p2] at p
  --> p : 0 ≤ QF (cr_nd P) (xD P c) (cr_H P) + ∑ I ∈ range (cr_nd P), (cr_D P I + ep (cr_dc P I)) * xD P c I ^ 2 - y * y / cr_k P
  have k : α ^ 2 * cr_k P = α ^ 2 * _ := congrArg _ (cr_k.eq_1 P)
  --> k : α ^ 2 * cr_k P = α ^ 2 * (∑ s ∈ range lo_N, ∑ r ∈ range (min s tw_m), cr_G2 P r s - tw_KK P - tw_out P - ∑ o ∈ range (lo_N - tw_m), cr_c P o)
  rw [h6] at h1; rw [← h2] at h5
  --> h1 : … + (… + α ^ 2 * ∑ s ∈ range lo_N, ∑ r ∈ range (min s tw_m), cr_G2 P r s) ≤ …
  --> h5 : S4 L (FF P α c) = … + 2 * α * S2 L fun r s => ∑ j ∈ range tw_J, tw_w j * (ip (v0 P r s j)) fun p q => c p q r s
  simp only [S2, LinF] at h1 h3 h4 h5 h9 ⊢
  --> h1 : (2 * α * ∑ i ∈ range L, ∑ i_1 ∈ range i, ∑ j ∈ range tw_J, tw_w j * (ip (v0 P i_1 i j)) fun p q => c p q i_1 i) - … + … ≤ …
  --> h3 : α ^ 2 * ∑ x ∈ range L, ∑ x_1 ∈ range x, (BB (v0 P x_1 x)) (v0 P x_1 x) ≤ α ^ 2 * tw_KK P
  --> h4 : ∑ s ∈ range L, ∑ x ∈ range (min s tw_m), ∑ x_1 ∈ range x, FF P α c 0 x_1 x s - α ^ 2 * tw_out P ≤ S4 L (FF P α c)
  --> h5 : S4 L (FF P α c) = … + 2 * α * ∑ x ∈ range L, ∑ x_1 ∈ range x, ∑ j ∈ range tw_J, tw_w j * (ip (v0 P x_1 x j)) fun p q => c p q x_1 x
  --> h9 : (∑ x ∈ range L, ∑ x_1 ∈ range (min x tw_m), ∑ x_2 ∈ range x_1, FF P α c 0 x_2 x_1 x + …) = …
  --> ⊢ 0 ≤ … + ∑ x ∈ range L, ∑ x_1 ∈ range x, Fn RT (v x_1 x) fun p q => c p q x_1 x
  linarith
end Lo
end
end

-- Module LFrame
section
noncomputable section
namespace Lo
open QM MeasureTheory Real Finset Filter Topology Numerics
open LinearMap (BilinForm)
open QM.Antisymmetry (integral_permute)
section
variable {X : Type*} [MeasureSpace X] {f g : X → ℝ} {a b : ℝ}
def HI (f : X → ℝ) (a : ℝ) : Prop := Integrable f ∧ ∫ x, f x = a
theorem HI.add (h : HI f a) (k : HI g b) : HI (fun x => f x + g x) (a + b) :=
  ⟨h.1.add k.1, by rw [integral_add h.1 k.1, h.2, k.2]⟩
theorem HI.sub (h : HI f a) (k : HI g b) : HI (fun x => f x - g x) (a - b) :=
  ⟨h.1.sub k.1, by rw [integral_sub h.1 k.1, h.2, k.2]⟩
theorem HI.cmul (h : HI f a) (c : ℝ) : HI (fun x => c * f x) (c * a) := ⟨h.1.const_mul c, by rw [integral_const_mul, h.2]⟩
theorem HI.sum {ι : Type*} {s : Finset ι} {f : ι → X → ℝ} {a : ι → ℝ} (h : ∀ i ∈ s, HI (f i) (a i)) :
    HI (fun x => ∑ i ∈ s, f i x) (∑ i ∈ s, a i) := …  -- left out, as it's much like another proof
theorem HI.congr (h : HI f a) (k : ∀ x, f x = g x) (l : a = b) : HI g b := by rwa [← funext k, ← l]
theorem HI.mul (h : MemLp f 2) (k : MemLp g 2) : HI (fun x => f x * g x) (∫ x, f x * g x) := ⟨h.integrable_mul k, rfl⟩
theorem HI.le (h : HI f a) (k : HI g b) (l : ∀ᵐ x, f x ≤ g x) : a ≤ b := by
  rw [← h.2, ← k.2]; exact integral_mono_ae h.1 k.1 l
theorem HI.ss {s : Finset ℕ} {f g : ℕ → X → ℝ} {w : X → ℝ} {a : Mat} (h : ∀ i j, HI (fun x => w x * (f i x * g j x)) (a i j)) :
    HI (fun x => w x * ((∑ i ∈ s, f i x) * ∑ j ∈ s, g j x)) (∑ i ∈ s, ∑ j ∈ s, a i j) :=
  (HI.sum fun i _ => HI.sum fun j _ => h i j).congr (fun x => by rw [sum_mul_sum]; simp only [mul_sum]) rfl
end
theorem herm : ∃ h : ℕ → Space → ℝ, Parseval volume h := by
  have h := Modes.parseval_pi (μ := fun _ : Fin 3 => (volume : Measure ℝ)) fun _ => parseval_oscillatorMode one_pos 0
  obtain ⟨σ⟩ : Nonempty (ℕ ≃ (Fin 3 → ℕ)) := nonempty_equiv_of_countable
  exact ⟨_, Modes.parseval_comp h (T := (MeasurableEquiv.toLp 2 (Fin 3 → ℝ)).symm)
    (EuclideanSpace.volume_preserving_symm_measurableEquiv_toLp (Fin 3)) σ⟩
def ef (P : ℕ) : Space → ℝ := (eg P).1
@[fun_prop] theorem ef_tr (P : ℕ) : Trial (ef P) := TS.tr _
def SS (P Q : ℕ) : ℝ := fm 0 (eg P) (eg Q)
theorem SS_hi (P Q : ℕ) : HI (fun x => ef P x * ef Q x) (SS P Q) := by
  rw [SS, fm_zero]; /-> ⊢ HI (fun x => ef P x * ef Q x) (∫ (x : Space), ↑(eg P) x * ↑(eg Q) x) -/ exact HI.mul (ef_tr P).memLp (ef_tr Q).memLp
theorem X_hi {t : ℕ} (ht : t < 4) (P Q : ℕ) : HI (fun x => wt (9 + t) x * (ef P x * ef Q x)) (lo_X t P Q) := by
  rw [lo_X_eq ht, fm_w (by omega) (by omega)]
  --> ⊢ HI (fun x => wt (9 + t) x * (ef P x * ef Q x)) (∫ (x : Space), wt (9 + t) x * (↑(eg P) x * ↑(eg Q) x))
  have := weight_wt (9 + t)
  --> this : Weight (wt (9 + t))
  exact ⟨by fun_prop, rfl⟩
theorem QF_fm (k : ℕ) (u : ℕ → ℝ) : QF lo_N u (fun P Q => fm k (eg P) (eg Q)) =
    fm k (∑ P ∈ range lo_N, u P • eg P) (∑ P ∈ range lo_N, u P • eg P) := by
  rw [bil_sum, QF]; sumc; /-> x✝² : x✝³ ∈ range lo_N;  x✝ : x✝¹ ∈ range lo_N  ⊢ u x✝³ * ((fm k) (eg x✝³)) (eg x✝¹) * u x✝¹ = u x✝³ * u x✝¹ * ((fm k) (eg x✝³)) (eg x✝¹) -/ ring
theorem SS_sp : SP lo_N SS := ⟨fun _ _ => fm_symm _ _ _, fun u => (pos_S _).trans_eq (QF_fm 0 u).symm⟩
theorem X0_sp : SP lo_N (lo_X 0) := by
  have : lo_X 0 = fun P Q => fm 9 (eg P) (eg Q) := by funext P Q; /-> P Q : ℕ  ⊢ lo_X 0 P Q = ((fm 9) (eg P)) (eg Q) -/ exact lo_X_eq (by omega) P Q
  rw [this]
  --> ⊢ SP lo_N fun P Q => ((fm 9) (eg P)) (eg Q)
  refine ⟨fun _ _ => fm_symm _ _ _, fun u => ?_⟩
  --> u : ℕ → ℝ  ⊢ 0 ≤ QF lo_N u fun P Q => ((fm 9) (eg P)) (eg Q)
  rw [QF_fm, fm_w (by omega) (by omega)]
  --> ⊢ 0 ≤ ∫ (x : Space), wt 9 x * (↑(∑ P ∈ range lo_N, u P • eg P) x * ↑(∑ P ∈ range lo_N, u P • eg P) x)
  exact integral_nonneg fun x => mul_nonneg (by simp [wt]) (mul_self_nonneg _)
theorem IS_sp (F : LOne.Facts) : SP lo_N fun i j => 1 * lo_id i j - SS i j := by
  refine ⟨fun i j => by simp only [id_symm' i j, SS_sp.1 i j], fun u => ?_⟩
  --> u : ℕ → ℝ  ⊢ 0 ≤ QF lo_N u fun i j => 1 * lo_id i j - SS i j
  have := bessel F u
  --> this : ((fm 0) (∑ P ∈ range lo_N, u P • eg P)) (∑ P ∈ range lo_N, u P • eg P) ≤ ∑ P ∈ range lo_N, u P ^ 2
  rw [← QF_fm] at this
  --> this : (QF lo_N u fun P Q => ((fm 0) (eg P)) (eg Q)) ≤ ∑ P ∈ range lo_N, u P ^ 2
  simp only [one_mul, QF_sub, QF_id, SS]; /-> ⊢ 0 ≤ ∑ a ∈ range lo_N, u a ^ 2 - QF lo_N u fun a b => ((fm 0) (eg a)) (eg b) -/ linarith
theorem frame (F : LOne.Facts) : ∃ φ : ℕ → Space → ℝ, Parseval volume φ ∧ ∀ P ∈ range lo_N, φ P = ef P := by
  obtain ⟨h, hh⟩ := herm
  --> h : ℕ → Space → ℝ;  hh : Parseval volume h
  obtain ⟨L, hL⟩ := (IS_sp F).fact
  --> L : Mat
  --> hL : ∀ i ∈ range lo_N, ∀ j ∈ range lo_N, 1 * lo_id i j - SS i j = ∑ k ∈ range lo_N, L k i * L k j
  let lc : (ℕ → ℝ) → Space → ℝ := fun a x => ∑ P ∈ range lo_N, a P * ef P x
  have lm : ∀ a, MemLp (lc a) 2 := fun a => memLp_finsetSum _ fun P _ => (ef_tr P).memLp.const_mul _
  have li : ∀ a f, MemLp f 2 → HI (fun x => lc a x * f x) (∑ P ∈ range lo_N, a P * ∫ x, ef P x * f x) := fun a f hf =>
    (HI.sum fun P _ => (HI.mul (ef_tr P).memLp hf).cmul (a P)).congr (fun x => by simp only [lc, sum_mul, mul_assoc]) rfl
  refine ⟨fun p => if p < lo_N then ef p else if p < lo_N + lo_N then lc (L (p - lo_N)) else
    fun x => h (p - (lo_N + lo_N)) x - lc (fun P => ∫ y, ef P y * h (p - (lo_N + lo_N)) y) x, ⟨fun p => ?_, fun f hf => ?_⟩,
    fun P hP => if_pos (mem_range.1 hP)⟩
  --> p : ℕ
  --> ⊢ MemLp (if p < lo_N then ef p else if p < lo_N + lo_N then lc (L (p - lo_N)) else fun x => h (p - (lo_N + lo_N)) x - lc (fun P => ∫ (y : Space), ef P y * h (p - (lo_N + lo_N)) y) x) 2 volume
  · split_ifs
    --> h✝ : p < lo_N  ⊢ MemLp (ef p) 2 volume
    exacts [(ef_tr p).memLp, lm _, (hh.memLp _).sub (lm _)]
  --> f : Space → ℝ;  hf : MemLp f 2 volume
  --> ⊢ HasSum (fun m => (∫ (x : Space), (if m < lo_N then ef m else if m < lo_N + lo_N then lc (L (m - lo_N)) else fun x => h (m - (lo_N + lo_N)) x - lc (fun P => ∫ (y : Space), ef P y * h (m - (lo_N + lo_N)) y) x) x * f x) ^ 2) (∫ (x : Space), f x ^ 2)
  obtain ⟨a, ha⟩ : ∃ a : ℕ → ℝ, ∀ P, ∫ x, ef P x * f x = a P := ⟨_, fun _ => rfl⟩
  rw [← hasSum_nat_add_iff' (lo_N + lo_N)]
  convert hh.hasSum (fun x => f x - lc a x) (hf.sub (lm a)) using 1
  --> ⊢ instAddCommGroup.toAddCommMonoid = instAddCommMonoid
  · rfl
  --> ⊢ (fun n => (∫ (x : Space), (if n + (lo_N + lo_N) < lo_N then ef (n + (lo_N + lo_N)) else if n + (lo_N + lo_N) < lo_N + lo_N then lc (L (n + (lo_N + lo_N) - lo_N)) else fun x => h (n + (lo_N + lo_N) - (lo_N + lo_N)) x - lc (fun P => ∫ (y : Space), ef P y * h (n + (lo_N + lo_N) - (lo_N + lo_N)) y) x) x * f x) ^ 2) = fun m => (∫ (x : Space), h m x * (f x - lc a x)) ^ 2
  · funext m
    --> m : ℕ
    --> ⊢ (∫ (x : Space), (if m + (lo_N + lo_N) < lo_N then ef (m + (lo_N + lo_N)) else if m + (lo_N + lo_N) < lo_N + lo_N then lc (L (m + (lo_N + lo_N) - lo_N)) else fun x => h (m + (lo_N + lo_N) - (lo_N + lo_N)) x - lc (fun P => ∫ (y : Space), ef P y * h (m + (lo_N + lo_N) - (lo_N + lo_N)) y) x) x * f x) ^ 2 = …
    simp only [show ¬m + (lo_N + lo_N) < lo_N by omega, show ¬m + (lo_N + lo_N) < lo_N + lo_N by omega, if_false, Nat.add_sub_cancel]
    --> ⊢ (∫ (x : Space), (h m x - lc (fun P => ∫ (y : Space), ef P y * h m y) x) * f x) ^ 2 = …
    congr 1
    --> ⊢ ∫ (x : Space), … = ∫ (x : Space), h m x * (f x - lc a x)
    refine (((HI.mul (hh.memLp m) hf).sub (li (fun P => ∫ y, ef P y * h m y) f hf)).congr (fun x => by ring) rfl).2.trans
      (((HI.mul (hh.memLp m) hf).sub (li a _ (hh.memLp m))).congr (fun x => by ring) ?_).2.symm
    --> ⊢ (∫ (x : Space), h m x * f x) - ∑ P ∈ range lo_N, a P * ∫ (x : Space), ef P x * h m x = (∫ (x : Space), h m x * f x) - ∑ P ∈ range lo_N, (∫ (y : Space), ef P y * h m y) * ∫ (x : Space), ef P x * f x
    congr 1; sumc; /-> x✝ : x✝¹ ∈ range lo_N  ⊢ a x✝¹ * ∫ (x : Space), ef x✝¹ x * h m x = (∫ (y : Space), ef x✝¹ y * h m y) * ∫ (x : Space), ef x✝¹ x * f x -/ rw [ha, mul_comm]
  --> ⊢ (∫ (x : Space), f x ^ 2) - ∑ i ∈ range (lo_N + lo_N), (∫ (x : Space), (if i < lo_N then ef i else if i < lo_N + lo_N then lc (L (i - lo_N)) else fun x => h (i - (lo_N + lo_N)) x - lc (fun P => ∫ (y : Space), ef P y * h (i - (lo_N + lo_N)) y) x) x * f x) ^ 2 = ∫ (x : Space), (f x - lc a x) ^ 2
  · symm
    --> ⊢ ∫ (x : Space), (f x - lc a x) ^ 2 = …
    refine ((((HI.mul hf hf).sub ((li a f hf).cmul 2)).add (li a _ (lm a))).congr (fun x => by ring) ?_).2
    --> ⊢ ((∫ (x : Space), f x * f x) - 2 * ∑ P ∈ range lo_N, a P * ∫ (x : Space), ef P x * f x) + ∑ P ∈ range lo_N, a P * ∫ (x : Space), ef P x * lc a x = …
    have e1 : ∀ P, ∫ x, ef P x * lc a x = ∑ Q ∈ range lo_N, a Q * SS P Q := fun P =>
      ((li a _ (ef_tr P).memLp).congr (fun x => by ring) (by sumc; rw [(SS_hi _ _).2, SS_sp.1])).2
    have e2 : ∑ k ∈ range lo_N, (∑ P ∈ range lo_N, L k P * a P) ^ 2 = QF lo_N a fun i j => 1 * lo_id i j - SS i j := by
      simp only [sq, sum_mul_sum, QF]
      --> ⊢ ∑ x ∈ range lo_N, ∑ i ∈ range lo_N, ∑ j ∈ range lo_N, L x i * a i * (L x j * a j) = ∑ x ∈ range lo_N, ∑ x_1 ∈ range lo_N, a x * (1 * lo_id x x_1 - SS x x_1) * a x_1
      rw [sum_comm]; refine sum_congr rfl fun i hi => ?_
      --> i : ℕ;  hi : i ∈ range lo_N
      --> ⊢ ∑ x ∈ range lo_N, … = ∑ x ∈ range lo_N, a i * (1 * lo_id i x - SS i x) * a x
      rw [sum_comm]; refine sum_congr rfl fun j hj => ?_
      --> j : ℕ;  hj : j ∈ range lo_N
      --> ⊢ ∑ x ∈ range lo_N, L x i * a i * (L x j * a j) = a i * (1 * lo_id i j - SS i j) * a j
      have := hL i hi j hj
      --> this : 1 * lo_id i j - SS i j = ∑ k ∈ range lo_N, L k i * L k j
      beta_reduce at this
      rw [this, mul_sum, sum_mul]; sumc; /-> x✝ : x✝¹ ∈ range lo_N  ⊢ L x✝¹ i * a i * (L x✝¹ j * a j) = a i * (L x✝¹ i * L x✝¹ j) * a j -/ ring
    have e3 : QF lo_N a (fun i j => SS i j) = ∑ P ∈ range lo_N, a P * ∑ Q ∈ range lo_N, a Q * SS P Q := by
      simp only [QF, mul_sum]; sumc; /-> x✝³ : ℕ;  x✝² : x✝³ ∈ range lo_N;  x✝¹ : ℕ;  x✝ : x✝¹ ∈ range lo_N  ⊢ a x✝³ * SS x✝³ x✝¹ * a x✝¹ = a x✝³ * (a x✝¹ * SS x✝³ x✝¹) -/ ring
    simp only [one_mul, QF_sub, QF_id] at e2
    --> e2 : ∑ k ∈ range lo_N, (∑ P ∈ range lo_N, L k P * a P) ^ 2 = ∑ a_1 ∈ range lo_N, a a_1 ^ 2 - QF lo_N a SS
    trans (∫ x, f x ^ 2) - (∑ P ∈ range lo_N, a P ^ 2 + ∑ k ∈ range lo_N, (∑ P ∈ range lo_N, L k P * a P) ^ 2)
    --> ⊢ … = (∫ (x : Space), f x ^ 2) - (∑ P ∈ range lo_N, a P ^ 2 + ∑ k ∈ range lo_N, (∑ P ∈ range lo_N, L k P * a P) ^ 2)
    · simp only [e1, ha, ← sq]; /-> ⊢ (∫ (x : Space), f x ^ 2) - 2 * ∑ x ∈ range lo_N, a x ^ 2 + ∑ x ∈ range lo_N, a x * ∑ Q ∈ range lo_N, a Q * SS x Q = (∫ (x : Space), f x ^ 2) - (∑ x ∈ range lo_N, a x ^ 2 + …) -/ linarith
    --> ⊢ (∫ (x : Space), f x ^ 2) - (∑ P ∈ range lo_N, a P ^ 2 + ∑ k ∈ range lo_N, (∑ P ∈ range lo_N, L k P * a P) ^ 2) = …
    rw [sum_range_add]; congr 2 <;> [skip; skip]
    --> ⊢ ∑ P ∈ range lo_N, a P ^ 2 = ∑ x ∈ range lo_N, (∫ (x_1 : Space), (if x < lo_N then ef x else if x < lo_N + lo_N then lc (L (x - lo_N)) else fun x_2 => h (x - (lo_N + lo_N)) x_2 - lc (fun P => ∫ (y : Space), ef P y * h (x - (lo_N + lo_N)) y) x_2) x_1 * f x_1) ^ 2
    all_goals refine sum_congr rfl fun k hk => ?_
    --> k : ℕ;  hk : k ∈ range lo_N
    --> ⊢ a k ^ 2 = (∫ (x : Space), (if k < lo_N then ef k else if k < lo_N + lo_N then lc (L (k - lo_N)) else fun x => h (k - (lo_N + lo_N)) x - lc (fun P => ∫ (y : Space), ef P y * h (k - (lo_N + lo_N)) y) x) x * f x) ^ 2
    · simp only [mem_range.1 hk, if_true, ha]
    --> k : ℕ;  hk : k ∈ range lo_N
    --> ⊢ (∑ P ∈ range lo_N, L k P * a P) ^ 2 = (∫ (x : Space), (if lo_N + k < lo_N then ef (lo_N + k) else if lo_N + k < lo_N + lo_N then lc (L (lo_N + k - lo_N)) else fun x => h (lo_N + k - (lo_N + lo_N)) x - lc (fun P => ∫ (y : Space), ef P y * h (lo_N + k - (lo_N + lo_N)) y) x) x * f x) ^ 2
    · simp [mem_range.1 hk, (li _ f hf).2, ha]
theorem par_pi {φ : ℕ → Space → ℝ} (h : Parseval volume φ) (n : ℕ) :
    Parseval (volume : Measure (Config n)) fun (m : Fin n → ℕ) x => ∏ k, φ (m k) (x k) := …  -- left out, as it's proved elsewhere
theorem HI.p4 {f g h k : Space → ℝ} {a b c d : ℝ} (hf : HI f a) (hg : HI g b) (hh : HI h c) (hk : HI k d) :
    HI (fun x : Config 4 => f (x 0) * g (x 1) * h (x 2) * k (x 3)) (a * b * c * d) := by
  have : HI (fun x : Config 4 => ∏ i, ![f, g, h, k] i (x i)) (∏ i, ∫ x, ![f, g, h, k] i x) :=
    ⟨Integrable.fintype_prod fun i => by fin_cases i; exacts [hf.1, hg.1, hh.1, hk.1], integral_fintype_prod_volume_eq_prod _⟩
  simpa [Fin.prod_univ_four, hf.2, hg.2, hh.2, hk.2] using this
def Kf (σ : ℝ) : BilinForm ℝ Mat := BXf lo_X SS + σ • KK SS SS
def VF (g : ℕ → Space → ℝ) (L : ℕ) (v : ℕ → ℕ → Mat) (x : Config 4) : ℝ :=
  ∑ r ∈ range L, ∑ s ∈ range L, ∑ p ∈ range lo_N, ∑ q ∈ range lo_N, v r s p q * (ef p (x 0) * ef q (x 1) * g r (x 2) * g s (x 3))
def Sg (g : ℕ → Space → ℝ) (r s : ℕ) : ℝ := ∫ x, g r x * g s x
theorem VF_hi {g : ℕ → Space → ℝ} (hg : ∀ r, MemLp (g r) 2) (σ : ℝ) (L : ℕ) (v : ℕ → ℕ → Mat) :
    HI (fun x => (‖x 0 - x 1‖ ^ 2 + σ) * (VF g L v x * VF g L v x)) (ten L (Sg g) (ten L (Sg g) (Kf σ)) v v) := by
  simp only [ten_apply, Kf, LinearMap.add_apply, LinearMap.smul_apply, smul_eq_mul, BXf_apply, KK_apply, mul_sum, ← sum_add_distrib, ← sum_sub_distrib]
  refine HI.ss fun r r' => HI.ss fun s s' => HI.ss fun p p' => HI.ss fun q q' => ?_
  --> r r' s s' p p' q q' : ℕ  ⊢ (long)
  have h := fun {f k a b} (h1 : HI f a) (h2 : HI k b) => HI.p4 h1 h2 (HI.mul (hg r) (hg r')) (HI.mul (hg s) (hg s'))
  --> h : ∀ {f k : Space → ℝ} {a b : ℝ}, HI f a → HI k b → HI (fun x => f (x 0) * k (x 1) * (g r (x 2) * g r' (x 2)) * (g s (x 3) * g s' (x 3))) ((a * b * ∫ (x : Space), g r x * g r' x) * ∫ (x : Space), g s x * g s' x)
  --> ⊢ (long)
  have k := fun t (ht : t < 4) => h (X_hi ht p p') (X_hi ht q q')
  --> k : ∀ t < 4, HI (fun x => wt (9 + t) (x 0) * (ef p (x 0) * ef p' (x 0)) * (wt (9 + t) (x 1) * (ef q (x 1) * ef q' (x 1))) * (g r (x 2) * g r' (x 2)) * (g s (x 3) * g s' (x 3))) ((lo_X t p p' * lo_X t q q' * ∫ (x : Space), g r x * g r' x) * ∫ (x : Space), g s x * g s' x)
  --> ⊢ (long)
  refine (((((h (X_hi (t := 0) (by omega) p p') (SS_hi q q')).add (h (SS_hi p p') (X_hi (t := 0) (by omega) q q'))).sub
    ((((k 1 (by omega)).add (k 2 (by omega))).add (k 3 (by omega))).cmul 2)).add ((h (SS_hi p p') (SS_hi q q')).cmul σ)).cmul
    (v r s p q * v r' s' p' q')).congr (fun x => ?_) (by unfold Sg; ring)
  --> x : Config 4  ⊢ (long)
  simp [wt, nsq]; ring
theorem Kf_pos {σ : ℝ} (h : 0 ≤ σ) (u : Mat) : 0 ≤ Kf σ u u := by
  let g : Space → ℝ := (Metric.ball 0 1).indicator fun _ => 1
  have a := (VF_hi (g := fun _ => g) (fun _ => memLp_indicator_const 2 measurableSet_ball _ (Or.inr measure_ball_lt_top.ne)) σ 1 fun _ _ => u).2
  --> a : ∫ (x : Config 4), (fun x => (‖x 0 - x 1‖ ^ 2 + σ) * (VF (fun x => g) 1 (fun x x_1 => u) x * VF (fun x => g) 1 (fun x x_1 => u) x)) x = ((ten 1 (Sg fun x => g) (ten 1 (Sg fun x => g) (Kf σ))) fun x x_1 => u) fun x x_1 => u
  have b : 0 < ∫ x, g x * g x := by
    have : ∀ x, g x * g x = g x := fun x => by simp only [g, Set.indicator]; /-> x : Space  ⊢ ((if x ∈ Metric.ball 0 1 then 1 else 0) * if x ∈ Metric.ball 0 1 then 1 else 0) = if x ∈ Metric.ball 0 1 then 1 else 0 -/ split_ifs <;> simp
    simp only [this]
    --> ⊢ 0 < ∫ (x : Space), g x
    rw [integral_indicator_const _ measurableSet_ball, smul_eq_mul, mul_one]
    --> ⊢ 0 < volume.real (Metric.ball 0 1)
    exact ENNReal.toReal_pos (Metric.measure_ball_pos _ _ one_pos).ne' measure_ball_lt_top.ne
  have c := (integral_nonneg fun x => mul_nonneg (by positivity) (mul_self_nonneg _)).trans_eq a
  --> c : 0 ≤ ((ten 1 (Sg fun x => g) (ten 1 (Sg fun x => g) (Kf σ))) fun x x_1 => u) fun x x_1 => u
  simpa only [ten_apply, sum_range_one, Sg, mul_nonneg_iff_of_pos_left b] using c
theorem Kf_le (F : LOne.Facts) {σ : ℝ} (h : 0 ≤ σ) (u : Mat) : Kf σ u u ≤ 2 * (RX lo_X u u + σ * ip u u) := by
  have m : ∀ x : ℝ, 0 ≤ LinearMap.mul ℝ ℝ x x := mul_self_nonneg
  have i : SP lo_N lo_id := ⟨id_symm', fun u => by rw [show lo_id = fun a b => lo_id a b from rfl, QF_id]; /-> u : ℕ → ℝ  ⊢ 0 ≤ ∑ a ∈ range lo_N, u a ^ 2 -/ positivity⟩
  have a : ∀ {A}, SP lo_N A → KK A SS u u ≤ KK A lo_id u u := fun hA =>
    ten_mono hA (fun x => by simpa only [ten_id, one_mul] using dom SS_sp.1 (IS_sp F).2 m x) u
  have b : ∀ {A}, SP lo_N A → KK SS A u u ≤ KK lo_id A u u := fun hA => by
    --> hA : SP lo_N A✝  ⊢ ((KK SS A✝) u) u ≤ ((KK lo_id A✝) u) u
    simpa only [KK, ten_id (n := lo_N) u, one_mul] using dom SS_sp.1 (IS_sp F).2 (ten_pos hA m) u
  simp only [Kf, LinearMap.add_apply, LinearMap.smul_apply, smul_eq_mul, BXf_apply, RX_BX, ip_KK]
  --> ⊢ ((KK (lo_X 0) SS) u) u + ((KK SS (lo_X 0)) u) u - 2 * (((KK (lo_X 1) (lo_X 1)) u) u + ((KK (lo_X 2) (lo_X 2)) u) u + ((KK (lo_X 3) (lo_X 3)) u) u) + σ * ((KK SS SS) u) u ≤ 2 * (1 / 2 * (((KK (lo_X 0) lo_id) u) u + ((KK lo_id (lo_X 0)) u) u - 2 * (((KK (lo_X 1) (lo_X 1)) u) u + ((KK (lo_X 2) (lo_X 2)) u) u + ((KK (lo_X 3) (lo_X 3)) u) u)) + σ * (1 / 2 * ((KK lo_id lo_id) u) u))
  linarith [a X0_sp, b X0_sp, mul_le_mul_of_nonneg_left ((a SS_sp).trans (b i)) h]
theorem RX_pos (F : LOne.Facts) (u : Mat) : 0 ≤ RX lo_X u u := by linarith [Kf_pos le_rfl u, Kf_le F le_rfl u]
section
variable {φ : ℕ → Space → ℝ} {ψ : Config 4 → ℝ}
def cc (φ : ℕ → Space → ℝ) (ψ : Config 4 → ℝ) (m : Fin 4 → ℕ) : ℝ := ∫ x : Config 4, (∏ k, φ (m k) (x k)) * ψ x
theorem Sg_sp (h : Parseval volume φ) (L : ℕ) : SP L (Sg φ) ∧ psd L fun i j => 1 * lo_id i j - Sg φ i j := by
  have key : ∀ u, 0 ≤ QF L u (Sg φ) ∧ QF L u (Sg φ) ≤ ∑ i ∈ range L, u i ^ 2 := by
    intro u
    --> u : ℕ → ℝ
    let f : Space → ℝ := fun x => ∑ i ∈ range L, u i * φ i x
    have hf : MemLp f 2 := memLp_finsetSum _ fun P _ => (h.memLp P).const_mul _
    have a : ∫ x, f x ^ 2 = ∑ i ∈ range L, u i * ∫ x, φ i x * f x :=
      ((HI.sum fun i _ => (HI.mul (h.memLp i) hf).cmul (u i)).congr (fun x => by simp only [← mul_assoc, ← sum_mul, sq, f]) rfl).2
    have b : ∀ i, ∫ x, φ i x * f x = ∑ j ∈ range L, u j * Sg φ i j := fun i =>
      ((HI.sum fun j _ => (HI.mul (h.memLp i) (h.memLp j)).cmul (u j)).congr (fun x => by simp only [f, mul_sum]; sumc; ring) rfl).2
    have c : QF L u (Sg φ) = ∫ x, f x ^ 2 := by simp only [a, b, QF, mul_sum]; sumc; /-> x✝² : x✝³ ∈ range L;  x✝ : x✝¹ ∈ range L  ⊢ u x✝³ * Sg φ x✝³ x✝¹ * u x✝¹ = u x✝³ * (u x✝¹ * Sg φ x✝³ x✝¹) -/ ring
    have d := sum_le_hasSum (range L) (fun _ _ => sq_nonneg _) (h.hasSum f hf)
    --> d : ∑ i ∈ range L, (∫ (x : Space), φ i x * f x) ^ 2 ≤ ∫ (x : Space), f x ^ 2
    have e := sum_le_sum fun i (_ : i ∈ range L) => two_mul_le_add_sq (u i) (∫ x, φ i x * f x)
    --> e : ∑ i ∈ range L, 2 * u i * ∫ (x : Space), φ i x * f x ≤ ∑ i ∈ range L, (u i ^ 2 + (∫ (x : Space), φ i x * f x) ^ 2)
    simp only [mul_assoc, ← mul_sum, sum_add_distrib] at e
    --> e : 2 * ∑ i ∈ range L, u i * ∫ (x : Space), φ i x * f x ≤ ∑ x ∈ range L, u x ^ 2 + ∑ x ∈ range L, (∫ (x_1 : Space), φ x x_1 * f x_1) ^ 2
    exact ⟨by rw [c]; positivity, by linarith⟩
  refine ⟨⟨fun i j => by simp only [Sg, mul_comm], fun u => (key u).1⟩, fun u => ?_⟩
  change 0 ≤ QF L u _
  --> ⊢ 0 ≤ QF L u fun i j => 1 * lo_id i j - Sg φ i j
  simp only [one_mul, QF_sub, QF_id]; /-> ⊢ 0 ≤ ∑ a ∈ range L, u a ^ 2 - QF L u (Sg φ) -/ linarith [(key u).2]
theorem two_le (F : LOne.Facts) (G : LAlg.Facts) (h : Parseval volume φ) (he : ∀ P ∈ range lo_N, φ P = ef P) (hψ : Trial ψ) (L : ℕ) (v : ℕ → ℕ → ℕ → Mat) :
    2 * ∑ r ∈ range L, ∑ s ∈ range L, Fn (RX lo_X) (v r s) (fun p q => cc φ ψ ![p, q, r, s]) ≤ ∫ x, 1 / ‖x 0 - x 1‖ * ψ x ^ 2 := by
  have l : ∀ v, HI (fun x => VF φ L v x * ψ x) (∑ r ∈ range L, ∑ s ∈ range L, 2 * ip (v r s) fun p q => cc φ ψ ![p, q, r, s]) := by
    intro v
    --> v : ℕ → ℕ → Mat
    simp only [ip_apply, VF, sum_mul, show ∀ a : ℝ, 2 * (1 / 2 * a) = a from fun a => by ring]
    --> ⊢ HI (fun x => ∑ x_1 ∈ range L, ∑ x_2 ∈ range L, ∑ x_3 ∈ range lo_N, ∑ i ∈ range lo_N, v x_1 x_2 x_3 i * (ef x_3 (x 0) * ef i (x 1) * φ x_1 (x 2) * φ x_2 (x 3)) * ψ x) (∑ x ∈ range L, ∑ x_1 ∈ range L, ∑ p ∈ range lo_N, ∑ q ∈ range lo_N, v x x_1 p q * cc φ ψ ![p, q, x, x_1])
    refine HI.sum fun r _ => HI.sum fun s _ => HI.sum fun p hp => HI.sum fun q hq => ?_
    --> r : ℕ;  x✝¹ : r ∈ range L;  s : ℕ;  x✝ : s ∈ range L;  p : ℕ;  hp : p ∈ range lo_N;  q : ℕ
    --> hq : q ∈ range lo_N
    --> ⊢ HI (fun x => v r s p q * (ef p (x 0) * ef q (x 1) * φ r (x 2) * φ s (x 3)) * ψ x) (v r s p q * cc φ ψ ![p, q, r, s])
    refine ((HI.mul ((par_pi h 4).memLp ![p, q, r, s]) hψ.memLp).cmul (v r s p q)).congr (fun x => ?_) rfl
    --> x : Config 4  ⊢ v r s p q * ((∏ k, φ (![p, q, r, s] k) (x k)) * ψ x) = …
    simp [Fin.prod_univ_four, he p hp, he q hq, mul_assoc]
  have ⟨s1, s2⟩ := Sg_sp h L
  --> s1 : SP L (Sg φ);  s2 : psd L fun i j => 1 * lo_id i j - Sg φ i j
  refine le_trans ?_ ((HI.sum fun j (_ : j ∈ range tw_J) => (((l fun r s => v r s j).cmul 2).sub (VF_hi h.memLp (tw_s j) L fun r s => v r s j)).cmul (tw_w j)).le
    ⟨by fun_prop, rfl⟩ ?_)
  --> ⊢ … ≤ ∑ i ∈ range tw_J, tw_w i * ((2 * ∑ r ∈ range L, ∑ s ∈ range L, 2 * (ip (v r s i)) fun p q => cc φ ψ ![p, q, r, s]) - ((ten L (Sg φ) (ten L (Sg φ) (Kf (tw_s i)))) fun r s => v r s i) fun r s => v r s i)
  · simp only [Fn, sum_comm (t := range tw_J)]
    --> ⊢ 2 * ∑ y ∈ range tw_J, ∑ x ∈ range L, ∑ x_1 ∈ range L, tw_w y * ((2 * (ip (v x x_1 y)) fun p q => cc φ ψ ![p, q, x, x_1]) - (((RX lo_X) (v x x_1 y)) (v x x_1 y) + tw_s y * (ip (v x x_1 y)) (v x x_1 y))) ≤ …
    rw [mul_sum]; refine sum_le_sum fun j hj => ?_
    --> j : ℕ;  hj : j ∈ range tw_J
    --> ⊢ 2 * ∑ x ∈ range L, ∑ x_1 ∈ range L, tw_w j * ((2 * (ip (v x x_1 j)) fun p q => cc φ ψ ![p, q, x, x_1]) - (((RX lo_X) (v x x_1 j)) (v x x_1 j) + tw_s j * (ip (v x x_1 j)) (v x x_1 j))) ≤ tw_w j * ((2 * ∑ r ∈ range L, ∑ s ∈ range L, 2 * (ip (v r s j)) fun p q => cc φ ψ ![p, q, r, s]) - ((ten L (Sg φ) (ten L (Sg φ) (Kf (tw_s j)))) fun r s => v r s j) fun r s => v r s j)
    have ⟨w, s⟩ := ws_pos G hj
    --> w : 0 < tw_w j;  s : 0 < tw_s j
    have a := (dom s1.1 s2 (ten_pos s1 (Kf_pos s.le)) fun r s => v r s j)
    --> a : (((ten L (Sg φ) (ten L (Sg φ) (Kf (tw_s j)))) fun r s => v r s j) fun r s => v r s j) ≤ ∑ i ∈ range L, 1 * ((ten L (Sg φ) (Kf (tw_s j))) fun s => v i s j) fun s => v i s j
    have b := fun r => dom s1.1 s2 (Kf_pos s.le) fun s => v r s j
    --> b : ∀ (r : ℕ), (((ten L (Sg φ) (Kf (tw_s j))) fun s => v r s j) fun s => v r s j) ≤ ∑ i ∈ range L, 1 * ((Kf (tw_s j)) (v r i j)) (v r i j)
    simp only [one_mul] at a b
    --> a : … ≤ ∑ x ∈ range L, ((ten L (Sg φ) (Kf (tw_s j))) fun s => v x s j) fun s => v x s j
    --> b : ∀ (r : ℕ), … ≤ ∑ x ∈ range L, ((Kf (tw_s j)) (v r x j)) (v r x j)
    have c := a.trans (sum_le_sum fun r _ => (b r).trans (sum_le_sum fun t _ => Kf_le F s.le _))
    --> c : (((ten L (Sg φ) (ten L (Sg φ) (Kf (tw_s j)))) fun r s => v r s j) fun r s => v r s j) ≤ ∑ i ∈ range L, ∑ i_1 ∈ range L, 2 * (((RX lo_X) (v i i_1 j)) (v i i_1 j) + tw_s j * (ip (v i i_1 j)) (v i i_1 j))
    simp only [← mul_sum, sum_sub_distrib] at c ⊢
    --> c : … ≤ 2 * ∑ i ∈ range L, ∑ i_1 ∈ range L, …
    --> ⊢ 2 * (tw_w j * ((2 * ∑ i ∈ range L, ∑ i_1 ∈ range L, (ip (v i i_1 j)) fun p q => cc φ ψ ![p, q, i, i_1]) - ∑ x ∈ range L, ∑ x_1 ∈ range L, …)) ≤ tw_w j * (2 * (2 * ∑ i ∈ range L, ∑ i_1 ∈ range L, (ip (v i i_1 j)) fun p q => cc φ ψ ![p, q, i, i_1]) - …)
    linarith [mul_le_mul_of_nonneg_left c w.le]
  --> ⊢ ∀ᵐ (x : Config 4), ∑ i ∈ range tw_J, tw_w i * (2 * (VF φ L (fun r s => v r s i) x * ψ x) - (‖x 0 - x 1‖ ^ 2 + tw_s i) * (VF φ L (fun r s => v r s i) x * VF φ L (fun r s => v r s i) x)) ≤ 1 / ‖x 0 - x 1‖ * ψ x ^ 2
  filter_upwards [ae_distinct (N := 4)] with x hx
  --> x : Config 4;  hx : ∀ (i j : Fin 4), i ≠ j → x i ≠ x j
  refine le_trans ?_ (mul_le_mul_of_nonneg_right (kernel_le G (norm_pos_iff.2 (sub_ne_zero.2 (hx 0 1 (by decide))))) (sq_nonneg _))
  --> ⊢ … ≤ tw_f (‖x 0 - x 1‖ ^ 2) * ψ x ^ 2
  rw [tw_f, sum_mul]; refine sum_le_sum fun j hj => ?_
  --> j : ℕ;  hj : j ∈ range tw_J
  --> ⊢ tw_w j * (2 * (VF φ L (fun r s => v r s j) x * ψ x) - (‖x 0 - x 1‖ ^ 2 + tw_s j) * (VF φ L (fun r s => v r s j) x * VF φ L (fun r s => v r s j) x)) ≤ tw_w j / (‖x 0 - x 1‖ ^ 2 + tw_s j) * ψ x ^ 2
  have ⟨w, s⟩ := ws_pos G hj
  --> w : 0 < tw_w j;  s : 0 < tw_s j
  rw [div_mul_eq_mul_div, le_div_iff₀ (by positivity)]
  --> ⊢ … * (‖x 0 - x 1‖ ^ 2 + tw_s j) ≤ tw_w j * ψ x ^ 2
  linarith [mul_nonneg w.le (sq_nonneg (ψ x - (‖x 0 - x 1‖ ^ 2 + tw_s j) * VF φ L (fun r s => v r s j) x))]
def vn (y : Space) : ℝ := -(4 * (1 / ‖y - nuc 0‖) + 1 / ‖y - nuc 1‖ + 1 / ‖y - nuc 2‖)
theorem vn_w : Weight vn := by unfold vn; /-> ⊢ Weight fun y => -(4 * (1 / ‖y - nuc 0‖) + 1 / ‖y - nuc 1‖ + 1 / ‖y - nuc 2‖) -/ fun_prop
theorem one_le (F : LOne.Facts) (h : Parseval volume φ) (he : ∀ P ∈ range lo_N, φ P = ef P) (hψ : Test ψ) (i : Fin 4) :
    ∃ a, HasSum (fun m => ep (m i) * cc φ ψ m ^ 2) a ∧ a ≤ (∫ x, gradSqOf i ψ x) / 2 + ∫ x, vn (x i) * ψ x ^ 2 := by
  have ht := hψ.trial
  --> ht : Trial ψ
  have a : ∀ P ∈ range lo_N, HasSum (fun m => if m i = P then cc φ ψ m ^ 2 else 0) (rdm₁ ψ i (ef P) (ef P)) := by
    intro P hP
    --> P : ℕ;  hP : P ∈ range lo_N
    have w := (ef_tr P).weight
    --> w : Weight (ef P)
    rw [rdm₁_eq_reduce ht.rapid w w, ← (Fin.insertNth_right_injective (α := fun _ => ℕ) (p := i) P).hasSum_iff]
    --> ⊢ HasSum (… ∘ i.insertNth P) (∫ (z : Config 3), reduce i (ef P) ψ z * reduce i (ef P) ψ z)
    · simp only [← sq]
      --> ⊢ HasSum … (∫ (z : Config 3), reduce i (ef P) ψ z ^ 2)
      convert (par_pi h 3).hasSum _ (hψ.reduce w i).trial.memLp with m
      --> m : Fin 3 → ℕ  ⊢ … m = (∫ (x : Config 3), (∏ k, φ (m k) (x k)) * reduce i (ef P) ψ x) ^ 2
      simp only [Function.comp, Fin.insertNth_apply_same, if_true, cc]
      --> ⊢ (∫ (x : Config 4), (∏ k, φ (i.insertNth P m k) (x k)) * ψ x) ^ 2 = …
      rw [integral_insertNth (HI.mul ((par_pi h 4).memLp _) ht.memLp).1 i]
      --> ⊢ (∫ (z : Config 3) (y : Space), (∏ k, φ (i.insertNth P m k) (i.insertNth y z k)) * ψ (i.insertNth y z)) ^ 2 = …
      congr 2; funext z
      --> z : Config 3  ⊢ ∫ (y : Space), … = (∏ k, φ (m k) (z k)) * reduce i (ef P) ψ z
      simp only [QM.reduce, ← integral_const_mul, Fin.prod_univ_succAbove _ i, Fin.insertNth_apply_same, Fin.insertNth_apply_succAbove, he P hP]
      --> ⊢ ∫ (y : Space), (ef P y * ∏ x, φ (m x) (z x)) * ψ (i.insertNth y z) = ∫ (a : Space), (∏ x, φ (m x) (z x)) * (ef P a * ψ (i.insertNth a z))
      congr 1; funext y; /-> y : Space  ⊢ (ef P y * ∏ x, φ (m x) (z x)) * ψ (i.insertNth y z) = (∏ x, φ (m x) (z x)) * (ef P y * ψ (i.insertNth y z)) -/ ring
    --> ⊢ ∀ x ∉ Set.range (i.insertNth P), (if x i = P then cc φ ψ x ^ 2 else 0) = 0
    · intro m hm
      --> m : Fin (3 + 1) → ℕ;  hm : m ∉ Set.range (i.insertNth P)  ⊢ (if m i = P then cc φ ψ m ^ 2 else 0) = 0
      exact if_neg fun e => hm ⟨i.removeNth m, by rw [← e]; /-> e : m i = P  ⊢ i.insertNth (m i) (i.removeNth m) = m -/ simp⟩
  refine ⟨∑ P ∈ range lo_N, (lo_eps P + lo_mu) * rdm₁ ψ i (ef P) (ef P) - lo_mu * ∫ x, ψ x ^ 2, ?_, ?_⟩
  --> ⊢ HasSum (fun m => ep (m i) * cc φ ψ m ^ 2) (∑ P ∈ range lo_N, (lo_eps P + lo_mu) * rdm₁ ψ i (ef P) (ef P) - lo_mu * ∫ (x : Config 4), ψ x ^ 2)
  · have b : HasSum (fun m => cc φ ψ m ^ 2) _ := (par_pi h 4).hasSum ψ ht.memLp
    --> b : HasSum (fun m => cc φ ψ m ^ 2) (∫ (x : Config 4), ψ x ^ 2)
    convert (hasSum_sum fun P hP => (a P hP).mul_left (lo_eps P + lo_mu)).sub (b.mul_left lo_mu) using 1
    --> ⊢ instAddCommMonoid = instAddCommGroup.toAddCommMonoid
    · rfl
    --> ⊢ (fun m => ep (m i) * cc φ ψ m ^ 2) = fun b => (∑ i_1 ∈ range lo_N, (lo_eps i_1 + lo_mu) * if b i = i_1 then cc φ ψ b ^ 2 else 0) - lo_mu * cc φ ψ b ^ 2
    funext m
    --> m : Fin 4 → ℕ
    --> ⊢ ep (m i) * cc φ ψ m ^ 2 = (∑ i_1 ∈ range lo_N, (lo_eps i_1 + lo_mu) * if m i = i_1 then cc φ ψ m ^ 2 else 0) - lo_mu * cc φ ψ m ^ 2
    simp only [mul_ite, mul_zero, sum_ite_eq, ep, Finset.mem_range]; /-> ⊢ (if m i < lo_N then lo_eps (m i) else -lo_mu) * cc φ ψ m ^ 2 = (if m i < lo_N then (lo_eps (m i) + lo_mu) * cc φ ψ m ^ 2 else 0) - lo_mu * cc φ ψ m ^ 2 -/ split_ifs <;> ring
  --> ⊢ ∑ P ∈ range lo_N, (lo_eps P + lo_mu) * rdm₁ ψ i (ef P) (ef P) - lo_mu * ∫ (x : Config 4), ψ x ^ 2 ≤ …
  have := lift₁ (t := range lo_N) (f := ef) (e := -lo_mu) (M := fun a b => if a = b then -(lo_eps a + lo_mu) else 0) hψ i vn_w (fun a _ => (ef_tr a).weight) ?_
  --> this : -lo_mu * ∫ (x : Config 4), ψ x ^ 2 ≤ ((∫ (x : Config 4), gradSqOf i ψ x) / 2 + ∫ (x : Config 4), vn (x i) * ψ x ^ 2) + ∑ a ∈ range lo_N, ∑ b ∈ range lo_N, (if a = b then -(lo_eps a + lo_mu) else 0) * rdm₁ ψ i (ef a) (ef b)
  · simp only [ite_mul, zero_mul, sum_ite_eq, sum_ite_mem, inter_self, neg_mul, sum_neg_distrib] at this
    --> this : -(lo_mu * ∫ (x : Config 4), ψ x ^ 2) ≤ … + -∑ x ∈ range lo_N, (lo_eps x + lo_mu) * rdm₁ ψ i (ef x) (ef x)
    linarith
  --> ⊢ ∀ (u : Space → ℝ), Test u → -lo_mu * ∫ (y : Space), u y ^ 2 ≤ form₁ vn u u + ∑ a ∈ range lo_N, ∑ b ∈ range lo_N, (if a = b then -(lo_eps a + lo_mu) else 0) * ((∫ (y : Space), ef a y * u y) * ∫ (y : Space), ef b y * u y)
  intro u hu
  --> u : Space → ℝ;  hu : Test u
  have tu := hu.trial
  --> tu : Trial u
  have o := onebody F ⟨u, tu⟩
  --> o : ∑ P ∈ range lo_N, (lo_eps P + lo_mu) * ((fm 0) (eg P)) ⟨u, tu⟩ ^ 2 ≤ ((fm 1) ⟨u, tu⟩) ⟨u, tu⟩ - 4 * ((fm 3) ⟨u, tu⟩) ⟨u, tu⟩ - ((fm 4) ⟨u, tu⟩) ⟨u, tu⟩ - ((fm 5) ⟨u, tu⟩) ⟨u, tu⟩ + lo_mu * ((fm 0) ⟨u, tu⟩) ⟨u, tu⟩
  have w : ∀ c < 3, HI (fun x => 1 / ‖x - nuc c‖ * (u x * u x)) (fm (3 + c) ⟨u, tu⟩ ⟨u, tu⟩) := fun c hc => ⟨by fun_prop, (fm_W hc ⟨u, tu⟩ ⟨u, tu⟩).symm⟩
  have w' := (((((w 0 (by omega)).cmul 4).add (w 1 (by omega))).add (w 2 (by omega))).cmul (-1)).congr (g := fun x => vn x * (u x * u x)) (fun x => by unfold vn; ring) rfl
  --> w' : HI (fun x => vn x * (u x * u x)) (-1 * (4 * ((fm (3 + 0)) ⟨u, tu⟩) ⟨u, tu⟩ + ((fm (3 + 1)) ⟨u, tu⟩) ⟨u, tu⟩ + ((fm (3 + 2)) ⟨u, tu⟩) ⟨u, tu⟩))
  rw [form_split vn_w tu tu, w'.2]
  --> ⊢ -lo_mu * ∫ (y : Space), u y ^ 2 ≤ (∑ k, ∫ (x : Space), pd (unit k) u x * pd (unit k) u x) / 2 + -1 * (4 * ((fm (3 + 0)) ⟨u, tu⟩) ⟨u, tu⟩ + ((fm (3 + 1)) ⟨u, tu⟩) ⟨u, tu⟩ + ((fm (3 + 2)) ⟨u, tu⟩) ⟨u, tu⟩) + …
  rw [fm_one, kin_eq tu tu] at o
  --> o : … ≤ (∑ k, ∫ (x : Space), pd (unit k) u x * pd (unit k) u x) / 2 - 4 * ((fm 3) ⟨u, tu⟩) ⟨u, tu⟩ - ((fm 4) ⟨u, tu⟩) ⟨u, tu⟩ - ((fm 5) ⟨u, tu⟩) ⟨u, tu⟩ + lo_mu * ((fm 0) ⟨u, tu⟩) ⟨u, tu⟩
  simp only [ite_mul, zero_mul, sum_ite_eq, sum_ite_mem, inter_self, neg_mul, sum_neg_distrib, fm_zero, sq, ef, Nat.reduceAdd] at o ⊢
  --> o : ∑ x ∈ range lo_N, (lo_eps x + lo_mu) * ((∫ (x_1 : Space), ↑(eg x) x_1 * u x_1) * ∫ (x_1 : Space), ↑(eg x) x_1 * u x_1) ≤ … + lo_mu * ∫ (x : Space), u x * u x
  --> ⊢ -(lo_mu * ∫ (y : Space), u y * u y) ≤ … + -(1 * (4 * ((fm 3) ⟨u, tu⟩) ⟨u, tu⟩ + ((fm 4) ⟨u, tu⟩) ⟨u, tu⟩ + ((fm 5) ⟨u, tu⟩) ⟨u, tu⟩)) + -∑ x ∈ range lo_N, (lo_eps x + lo_mu) * ((∫ (y : Space), ↑(eg x) y * u y) * ∫ (y : Space), ↑(eg x) y * u y)
  linarith
end
theorem lower_of_good (F : LOne.Facts) (G : LAlg.Facts) {E : ℝ} (H : ∀ L ≥ lo_N, ∀ c, Anti c → Good (RX lo_X) E L c) :
    E + nuclearRepulsion nuclei ≤ quantity := by
  rw [quantity, (regular_molecule 4 4 nuclei).le_groundEnergy_iff]
  --> ⊢ AtLeast (molecule 4 4 nuclei) (E + nuclearRepulsion nuclei)
  intro ψ hψ hP
  --> ψ : (Fin 4 → Space) → ℝ;  hψ : Test ψ;  hP : (molecule 4 4 nuclei).Allowed ψ
  --> ⊢ (E + nuclearRepulsion nuclei) * ∫ (x : Fin 4 → Space), ψ x ^ 2 ≤ (molecule 4 4 nuclei).energy ψ
  have ht := hψ.trial
  --> ht : Trial ψ
  obtain ⟨φ, h, he⟩ := frame F
  --> φ : ℕ → Space → ℝ;  h : Parseval volume φ;  he : ∀ P ∈ range lo_N, φ P = ef P
  have sw : ∀ i j : Fin 4, i ≠ j → ∀ x, ψ (x ∘ Equiv.swap i j) = -ψ x := fun i j e => hP i j e (by simp)
  have cs : ∀ i j : Fin 4, i ≠ j → ∀ m m' : Fin 4 → ℕ, (∀ k, m' k = m (Equiv.swap i j k)) → cc φ ψ m' = -cc φ ψ m := by
    intro i j e m m' hm
    --> i j : Fin 4;  e : i ≠ j;  m m' : Fin 4 → ℕ;  hm : ∀ (k : Fin 4), m' k = m ((Equiv.swap i j) k)
    rw [cc, cc, ← integral_permute (Equiv.swap i j), ← integral_neg]
    --> ⊢ ∫ (x : Config 4), (∏ k, φ (m' k) ((x ∘ ⇑(Equiv.swap i j)) k)) * ψ (x ∘ ⇑(Equiv.swap i j)) = ∫ (a : Config 4), -((∏ k, φ (m k) (a k)) * ψ a)
    congr 1; funext x
    --> x : Config 4
    --> ⊢ (∏ k, φ (m' k) ((x ∘ ⇑(Equiv.swap i j)) k)) * ψ (x ∘ ⇑(Equiv.swap i j)) = -((∏ k, φ (m k) (x k)) * ψ x)
    rw [sw i j e, ← Equiv.prod_comp (Equiv.swap i j) fun k => φ (m k) (x k)]; /-> ⊢ … * -ψ x = -((∏ i_1, φ (m ((Equiv.swap i j) i_1)) (x ((Equiv.swap i j) i_1))) * ψ x) -/ simp [hm]
  obtain ⟨c, hc⟩ : ∃ c : ℕ → ℕ → Mat, ∀ p q r s, cc φ ψ ![p, q, r, s] = c p q r s := ⟨_, fun _ _ _ _ => rfl⟩
  have an : Anti c := by
    constructor <;> intro p q r s <;> simp only [← hc]
    --> p q r s : ℕ  ⊢ cc φ ψ ![q, p, r, s] = -cc φ ψ ![p, q, r, s]
    · exact cs 0 1 (by decide) _ _ fun k => by fin_cases k <;> rfl
    --> p q r s : ℕ  ⊢ cc φ ψ ![p, r, q, s] = -cc φ ψ ![p, q, r, s]
    · exact cs 1 2 (by decide) _ _ fun k => by fin_cases k <;> rfl
    --> p q r s : ℕ  ⊢ cc φ ψ ![p, q, s, r] = -cc φ ψ ![p, q, r, s]
    · exact cs 2 3 (by decide) _ _ fun k => by fin_cases k <;> rfl
  set U := ∫ x : Config 4, 1 / ‖x 0 - x 1‖ * ψ x ^ 2 with hU
  have fin : ∀ L ≥ lo_N, -(6 * U) ≤ ∑ r ∈ range L, ∑ s ∈ range L, ∑ p ∈ range L, ∑ q ∈ range L, DD E p q r s * c p q r s ^ 2 := by
    intro L hL
    --> L : ℕ;  hL : L ≥ lo_N
    obtain ⟨v, hv⟩ := H L hL c an
    --> v : ℕ → ℕ → ℕ → Mat
    --> hv : 0 ≤ (S4 L fun p q r s => DD E p q r s * c p q r s ^ 2) + S2 L fun r s => Fn (RX lo_X) (v r s) fun p q => c p q r s
    have t := two_le F G h he ht L fun r s => if r < s then v r s else if s < r then -v s r else 0
    --> t : (2 * ∑ r ∈ range L, ∑ s ∈ range L, Fn (RX lo_X) (if r < s then v r s else if s < r then -v s r else 0) fun p q => cc φ ψ ![p, q, r, s]) ≤ ∫ (x : Config 4), 1 / ‖x 0 - x 1‖ * ψ x ^ 2
    simp only [hc] at t
    --> t : (2 * ∑ x ∈ range L, ∑ x_1 ∈ range L, Fn (RX lo_X) (if x < x_1 then v x x_1 else if x_1 < x then -v x_1 x else 0) fun p q => c p q x x_1) ≤ …
    have ng : ∀ v r s, Fn (RX lo_X) (-v) (fun p q => c p q s r) = Fn (RX lo_X) v (fun p q => c p q r s) := fun v r s => by
      --> hv : 0 ≤ … + S2 L fun r s => Fn (RX lo_X) (v✝ r s) fun p q => c p q r s
      --> t : (2 * ∑ x ∈ range L, ∑ x_1 ∈ range L, Fn (RX lo_X) (if x < x_1 then v✝ x x_1 else if x_1 < x then -v✝ x_1 x else 0) fun p q => c p q x x_1) ≤ …
      --> v : ℕ → Mat;  r s : ℕ
      --> ⊢ (Fn (RX lo_X) (-v) fun p q => c p q s r) = Fn (RX lo_X) v fun p q => c p q r s
      rw [show (fun p q => c p q s r) = -fun p q => c p q r s by funext p q; /-> p q : ℕ  ⊢ c p q s r = (-fun p q => c p q r s) p q -/ exact an.d _ _ _ _]
      --> ⊢ Fn (RX lo_X) (-v) (-fun p q => c p q r s) = Fn (RX lo_X) v fun p q => c p q r s
      simp only [Fn, Pi.neg_apply, map_neg, LinearMap.neg_apply, neg_neg]
    rw [sq_S2, show S2 L _ = S2 L fun r s => Fn (RX lo_X) (v r s) fun p q => c p q r s from
      sum_congr rfl fun s _ => sum_congr rfl fun r hr => congrArg (fun v => Fn _ v _) (if_pos (mem_range.1 hr))] at t
    rotate_left
    --> ⊢ ∀ (p q : ℕ), (Fn (RX lo_X) (if q < p then v q p else if p < q then -v p q else 0) fun p_1 q_1 => c p_1 q_1 q p) = Fn (RX lo_X) (if p < q then v p q else if q < p then -v q p else 0) fun p_1 q_1 => c p_1 q_1 p q
    · intro r s
      --> r s : ℕ
      --> ⊢ (Fn (RX lo_X) (if s < r then v s r else if r < s then -v r s else 0) fun p q => c p q s r) = Fn (RX lo_X) (if r < s then v r s else if s < r then -v s r else 0) fun p q => c p q r s
      rcases lt_trichotomy r s with e | rfl | e <;> first | rfl | simp only [e, e.not_gt, if_true, if_false, ng]
    --> ⊢ ∀ (p : ℕ), (Fn (RX lo_X) (if p < p then v p p else if p < p then -v p p else 0) fun p_1 q => c p_1 q p p) = 0
    · intro r; /-> r : ℕ  ⊢ (Fn (RX lo_X) (if r < r then v r r else if r < r then -v r r else 0) fun p q => c p q r r) = 0 -/ simp [Fn]
    --> t : 2 * (2 * S2 L fun r s => Fn (RX lo_X) (v r s) fun p q => c p q r s) ≤ …
    have a : ∀ r s, ∑ p ∈ range L, ∑ q ∈ range L, DD E p q r s * c p q r s ^ 2 = 2 * S2 L fun p q => (DD E p q r s * c p q r s) * c p q r s := fun r s => by
      --> r s : ℕ  ⊢ … = 2 * S2 L fun p q => DD E p q r s * c p q r s * c p q r s
      rw [← sq_S2]
      --> ⊢ … = ∑ p ∈ range L, ∑ q ∈ range L, …
      · sumc; /-> x✝² : x✝³ ∈ range L;  x✝ : x✝¹ ∈ range L  ⊢ DD E x✝³ x✝¹ r s * c x✝³ x✝¹ r s ^ 2 = DD E x✝³ x✝¹ r s * c x✝³ x✝¹ r s * c x✝³ x✝¹ r s -/ ring
      --> ⊢ ∀ (p q : ℕ), DD E q p r s * c q p r s * c q p r s = DD E p q r s * c p q r s * c p q r s
      · intro p q; rw [an.a p q]; unfold DD; /-> p q : ℕ  ⊢ (ep q + ep p + ep r + ep s - E) * -c p q r s * -c p q r s = (ep p + ep q + ep r + ep s - E) * c p q r s * c p q r s -/ ring
      --> ⊢ ∀ (p : ℕ), DD E p p r s * c p p r s * c p p r s = 0
      · simp [an.zero]
    simp only [a, ← mul_sum]
    --> ⊢ -(6 * U) ≤ 2 * ∑ i ∈ range L, ∑ i_1 ∈ range L, S2 L fun p q => DD E p q i i_1 * c p q i i_1 * c p q i i_1
    rw [sq_S2, an.sum L fun p q r s => DD E p q r s * c p q r s]
    rotate_left
    --> ⊢ ∀ (p q : ℕ), (S2 L fun p_1 q_1 => DD E p_1 q_1 q p * c p_1 q_1 q p * c p_1 q_1 q p) = S2 L fun p_1 q_1 => DD E p_1 q_1 p q * c p_1 q_1 p q * c p_1 q_1 p q
    · intro r s; congr 1; funext p q; rw [an.d p q r s]; unfold DD; /-> r s p q : ℕ  ⊢ (ep p + ep q + ep s + ep r - E) * -c p q r s * -c p q r s = (ep p + ep q + ep r + ep s - E) * c p q r s * c p q r s -/ ring
    --> ⊢ ∀ (p : ℕ), (S2 L fun p_1 q => DD E p_1 q p p * c p_1 q p p * c p_1 q p p) = 0
    · simp [an.zero, S2]
    --> ⊢ -(6 * U) ≤ 2 * (2 * S4 L fun p q r s => (DD E p q r s * c p q r s - DD E p r q s * c p r q s + DD E p s q r * c p s q r + DD E q r p s * c q r p s - DD E q s p r * c q s p r + DD E r s p q * c r s p q) * c p q r s)
    refine le_trans (b := 24 * S4 L fun p q r s => DD E p q r s * c p q r s ^ 2) (by linarith) (le_of_eq ?_)
    --> ⊢ (24 * S4 L fun p q r s => DD E p q r s * c p q r s ^ 2) = …
    simp only [S4, S3, S2, mul_sum]
    --> ⊢ ∑ x ∈ range L, ∑ x_1 ∈ range x, ∑ x_2 ∈ range x_1, ∑ i ∈ range x_2, 24 * (DD E i x_2 x_1 x * c i x_2 x_1 x ^ 2) = ∑ x ∈ range L, ∑ x_1 ∈ range x, ∑ x_2 ∈ range x_1, ∑ i ∈ range x_2, 2 * (2 * ((DD E i x_2 x_1 x * c i x_2 x_1 x - DD E i x_1 x_2 x * c i x_1 x_2 x + DD E i x x_2 x_1 * c i x x_2 x_1 + DD E x_2 x_1 i x * c x_2 x_1 i x - DD E x_2 x i x_1 * c x_2 x i x_1 + DD E x_1 x i x_2 * c x_1 x i x_2) * c i x_2 x_1 x))
    refine sum_congr rfl fun s _ => sum_congr rfl fun r _ => sum_congr rfl fun q _ => sum_congr rfl fun p _ => ?_
    --> s : ℕ;  x✝³ : s ∈ range L;  r : ℕ;  x✝² : r ∈ range s;  q : ℕ;  x✝¹ : q ∈ range r;  p : ℕ
    --> x✝ : p ∈ range q
    --> ⊢ 24 * (DD E p q r s * c p q r s ^ 2) = 2 * (2 * ((DD E p q r s * c p q r s - DD E p r q s * c p r q s + DD E p s q r * c p s q r + DD E q r p s * c q r p s - DD E q s p r * c q s p r + DD E r s p q * c r s p q) * c p q r s))
    obtain ⟨a, b, d, e, f⟩ := an.shuf p q r s
    --> a : c p r q s = -c p q r s;  b : c p s q r = c p q r s;  d : c q r p s = c p q r s
    --> e : c q s p r = -c p q r s;  f : c r s p q = c p q r s
    rw [a, b, d, e, f]; unfold DD; /-> ⊢ 24 * ((ep p + ep q + ep r + ep s - E) * c p q r s ^ 2) = 2 * (2 * (((ep p + ep q + ep r + ep s - E) * c p q r s - (ep p + ep r + ep q + ep s - E) * -c p q r s + (ep p + ep s + ep q + ep r - E) * c p q r s + (ep q + ep r + ep p + ep s - E) * c p q r s - (ep q + ep s + ep p + ep r - E) * -c p q r s + (ep r + ep s + ep p + ep q - E) * c p q r s) * c p q r s)) -/ ring
  choose a ha hb using one_le F h he hψ
  --> a : Fin 4 → ℝ;  ha : ∀ (i : Fin 4), HasSum (fun m => ep (m i) * cc φ ψ m ^ 2) (a i)
  --> hb : ∀ (i : Fin 4), a i ≤ (∫ (x : Config 4), gradSqOf i ψ x) / 2 + ∫ (x : Config 4), vn (x i) * ψ x ^ 2
  have n : HasSum (fun m => cc φ ψ m ^ 2) _ := (par_pi h 4).hasSum ψ ht.memLp
  --> n : HasSum (fun m => cc φ ψ m ^ 2) (∫ (x : Config 4), ψ x ^ 2)
  let e : ℕ × ℕ × ℕ × ℕ ≃ (Fin 4 → ℕ) := ⟨fun x => ![x.2.2.1, x.2.2.2, x.1, x.2.1], fun m => (m 2, m 3, m 0, m 1), fun _ => rfl,
    fun m => by funext k; /-> m : Fin 4 → ℕ;  k : Fin (Nat.succ 3)  ⊢ (fun x => ![x.2.2.1, x.2.2.2, x.1, x.2.1]) ((fun m => (m 2, m 3, m 0, m 1)) m) k = m k -/ fin_cases k <;> rfl⟩
  have s := e.hasSum_iff.2 ((hasSum_sum fun i (_ : i ∈ univ) => ha i).sub (n.mul_left E))
  --> s : HasSum ((fun b => ∑ i, ep (b i) * cc φ ψ b ^ 2 - E * cc φ ψ b ^ 2) ∘ ⇑e) (∑ i, a i - E * ∫ (x : Config 4), ψ x ^ 2)
  have bx : Tendsto (fun L => range L ×ˢ range L ×ˢ range L ×ˢ range L) atTop atTop :=
    tendsto_atTop_finset_of_monotone (fun a b h x => by simp; omega) fun x => ⟨x.1 + x.2.1 + x.2.2.1 + x.2.2.2 + 1, by simp; /-> x : ℕ × ℕ × ℕ × ℕ  ⊢ x.1 ≤ x.1 + x.2.1 + x.2.2.1 + x.2.2.2 ∧ x.2.1 ≤ x.1 + x.2.1 + x.2.2.1 + x.2.2.2 ∧ x.2.2.1 ≤ x.1 + x.2.1 + x.2.2.1 + x.2.2.2 -/ omega⟩
  have lim : -(6 * U) ≤ ∑ i, a i - E * ∫ x, ψ x ^ 2 := by
    refine ge_of_tendsto (Tendsto.comp s bx) (eventually_atTop.2 ⟨lo_N, fun L hL => (fin L hL).trans_eq ?_⟩)
    --> L : ℕ;  hL : lo_N ≤ L
    --> ⊢ ∑ r ∈ range L, ∑ s ∈ range L, ∑ p ∈ range L, ∑ q ∈ range L, DD E p q r s * c p q r s ^ 2 = ((fun s => ∑ b ∈ s, ((fun b => ∑ i, ep (b i) * cc φ ψ b ^ 2 - E * cc φ ψ b ^ 2) ∘ ⇑e) b) ∘ fun L => range L ×ˢ range L ×ˢ range L ×ˢ range L) L
    simp only [Function.comp, sum_product]; sumc
    --> x✝⁶ : x✝⁷ ∈ range L;  x✝⁴ : x✝⁵ ∈ range L;  x✝² : x✝³ ∈ range L;  x✝ : x✝¹ ∈ range L
    --> ⊢ DD E x✝³ x✝¹ x✝⁷ x✝⁵ * c x✝³ x✝¹ x✝⁷ x✝⁵ ^ 2 = ∑ i, ep (e (x✝⁷, x✝⁵, x✝³, x✝¹) i) * cc φ ψ (e (x✝⁷, x✝⁵, x✝³, x✝¹)) ^ 2 - E * cc φ ψ (e (x✝⁷, x✝⁵, x✝³, x✝¹)) ^ 2
    rw [show ∀ r s p q : ℕ, e (r, s, p, q) = ![p, q, r, s] from fun _ _ _ _ => rfl]
    --> ⊢ … = ∑ i, ep (![x✝³, x✝¹, x✝⁷, x✝⁵] i) * cc φ ψ ![x✝³, x✝¹, x✝⁷, x✝⁵] ^ 2 - E * cc φ ψ ![x✝³, x✝¹, x✝⁷, x✝⁵] ^ 2
    simp [Fin.sum_univ_four, hc, DD]; /-> ⊢ (ep x✝³ + ep x✝¹ + ep x✝⁷ + ep x✝⁵ - E) * c x✝³ x✝¹ x✝⁷ x✝⁵ ^ 2 = ep x✝³ * c x✝³ x✝¹ x✝⁷ x✝⁵ ^ 2 + ep x✝¹ * c x✝³ x✝¹ x✝⁷ x✝⁵ ^ 2 + ep x✝⁷ * c x✝³ x✝¹ x✝⁷ x✝⁵ ^ 2 + ep x✝⁵ * c x✝³ x✝¹ x✝⁷ x✝⁵ ^ 2 - E * c x✝³ x✝¹ x✝⁷ x✝⁵ ^ 2 -/ ring
  have u : ∀ i j : Fin 4, i ≠ j → HI (fun x : Config 4 => 1 / ‖x i - x j‖ * ψ x ^ 2) U := by
    intro i j e
    --> s : HasSum (… ∘ ⇑e✝) …;  i j : Fin 4;  e : i ≠ j
    have sq' : ∀ (i j : Fin 4) x, ψ (x ∘ Equiv.swap i j) ^ 2 = ψ x ^ 2 := fun i j x => by
      --> e : i✝ ≠ j✝;  x : Fin 4 → Space  ⊢ ψ (x ∘ ⇑(Equiv.swap i j)) ^ 2 = ψ x ^ 2
      by_cases e : i = j
      --> s : HasSum (… ∘ ⇑e✝¹) …;  e : i = j
      · simp [e]
      --> s : HasSum (… ∘ ⇑e✝¹) …;  e : ¬i = j
      · rw [sw i j e, neg_sq]
    obtain ⟨k, h0, h1⟩ : ∃ k : Fin 4, Equiv.swap 0 i (Equiv.swap 1 k 0) = i ∧ Equiv.swap 0 i (Equiv.swap 1 k 1) = j := by
      clear * - e; revert i j; /-> ⊢ ∀ (i j : Fin 4), i ≠ j → … -/ decide
    refine ⟨by fun_prop (disch := assumption), Eq.symm ?_⟩
    --> ⊢ U = ∫ (x : Config 4), (fun x => 1 / ‖x i - x j‖ * ψ x ^ 2) x
    rw [hU, ← integral_permute (Equiv.swap 1 k), ← integral_permute (Equiv.swap 0 i)]
    --> ⊢ ∫ (x : Config 4), 1 / ‖((x ∘ ⇑(Equiv.swap 0 i)) ∘ ⇑(Equiv.swap 1 k)) 0 - ((x ∘ ⇑(Equiv.swap 0 i)) ∘ ⇑(Equiv.swap 1 k)) 1‖ * ψ ((x ∘ ⇑(Equiv.swap 0 i)) ∘ ⇑(Equiv.swap 1 k)) ^ 2 = …
    simp only [sq', Function.comp_apply, h0, h1]
  have w : ∀ i, HI (fun x : Config 4 => vn (x i) * ψ x ^ 2) (∫ x, vn (x i) * ψ x ^ 2) := fun i => ⟨by unfold vn; fun_prop, rfl⟩
  have nu : ∀ y, (nuclei.map fun n => n.1 / ‖y - n.2‖).sum = -vn y := fun y => by
    --> y : Space  ⊢ (List.map (fun n => n.1 / ‖y - n.2‖) nuclei).sum = -vn y
    have : nuclei = [(4, nuc 0), (1, nuc 1), (1, nuc 2)] := by simp [nuclei, nuc, lo_nx, lo_ny]
    rw [this]; simp [vn]; /-> ⊢ 4 / ‖y - nuc 0‖ + (‖y - nuc 1‖⁻¹ + ‖y - nuc 2‖⁻¹) = 4 * ‖y - nuc 0‖⁻¹ + ‖y - nuc 1‖⁻¹ + ‖y - nuc 2‖⁻¹ -/ ring
  have pot := ((HI.sum fun i (_ : i ∈ univ) => (HI.sum fun j (hj : j ∈ Iio i) => u i j (mem_Iio.1 hj).ne').add (w i)).add
    ((HI.mul ht.memLp ht.memLp).cmul (nuclearRepulsion nuclei))).congr (g := fun x => (molecule 4 4 nuclei).potential x * ψ x ^ 2) (fun x => by
      --> x : Fin 4 → Space
      --> ⊢ ∑ i, (∑ i_1 < i, 1 / ‖x i - x i_1‖ * ψ x ^ 2 + vn (x i) * ψ x ^ 2) + nuclearRepulsion nuclei * (ψ x * ψ x) = (molecule 4 4 nuclei).potential x * ψ x ^ 2
      simp only [molecule, coulomb, nu, sub_neg_eq_add, add_mul, sum_mul, sq]) rfl
  --> pot : HI (fun x => (molecule 4 4 nuclei).potential x * ψ x ^ 2) (∑ i, (∑ i < i, U + ∫ (x : Fin 4 → Space), vn (x i) * ψ x ^ 2) + nuclearRepulsion nuclei * ∫ (x : Fin 4 → Space), ψ x * ψ x)
  rw [energy_eq (regular_molecule 4 4 nuclei).weight ht, pot.2]
  --> ⊢ … ≤ ∑ i, (∫ (x : Config 4), gradSqOf i ψ x) / (2 * (molecule 4 4 nuclei).mass i) + (∑ i, (∑ i < i, U + ∫ (x : Fin 4 → Space), vn (x i) * ψ x ^ 2) + nuclearRepulsion nuclei * ∫ (x : Fin 4 → Space), ψ x * ψ x)
  simp only [molecule, mul_one, sum_const, Fin.card_Iio, Fin.sum_univ_four, ← sq, nsmul_eq_mul] at lim ⊢
  --> lim : -(6 * U) ≤ a 0 + a 1 + a 2 + a 3 - E * ∫ (x : Fin 4 → Space), ψ x ^ 2  ⊢ (long)
  norm_num
  linarith [hb 0, hb 1, hb 2, hb 3]
end Lo
end
end

-- Module LTop
section
noncomputable section
namespace Lo
open QM MeasureTheory Real Finset Filter Topology Numerics
open LinearMap (BilinForm)
def sgp (p : ℕ) : ℝ := (-1) ^ lo_par p
theorem par01 (p : ℕ) : lo_par p = 0 ∨ lo_par p = 1 := by have := par_lt p; /-> this : lo_par p < 2 -/ omega
def tauM (r s : ℕ) (u : Mat) : Mat := fun p q => sgp r * sgp s * (sgp p * sgp q * u p q)
theorem sgp_sq (p : ℕ) : sgp p ^ 2 = 1 := by rcases par01 p with h | h <;> simp [sgp, h]
theorem tauM_inv (r s : ℕ) (u : Mat) : tauM r s (tauM r s u) = u := by
  funext p q
  --> p q : ℕ  ⊢ tauM r s (tauM r s u) p q = u p q
  have : tauM r s (tauM r s u) p q = sgp r ^ 2 * sgp s ^ 2 * sgp p ^ 2 * sgp q ^ 2 * u p q := by simp only [tauM]; /-> ⊢ sgp r * sgp s * (sgp p * sgp q * (sgp r * sgp s * (sgp p * sgp q * u p q))) = … -/ ring
  simpa only [sgp_sq, one_mul] using this
theorem KK_tau {A B : Mat} {e : ℝ} (he : e * e = 1) (hA : ∀ p q, sgp p * A p q = e * (sgp q * A p q)) (hB : ∀ p q, sgp p * B p q = e * (sgp q * B p q))
    (r s : ℕ) (u v : Mat) : KK A B (tauM r s u) v = KK A B u (tauM r s v) := by
  rw [KK_apply, KK_apply]
  --> ⊢ ∑ p ∈ range lo_N, ∑ p' ∈ range lo_N, ∑ q ∈ range lo_N, ∑ q' ∈ range lo_N, A p p' * B q q' * (tauM r s u p q * v p' q') = ∑ p ∈ range lo_N, ∑ p' ∈ range lo_N, ∑ q ∈ range lo_N, ∑ q' ∈ range lo_N, A p p' * B q q' * (u p q * tauM r s v p' q')
  refine sum_congr rfl fun p _ => sum_congr rfl fun p' _ => sum_congr rfl fun q _ => sum_congr rfl fun q' _ => ?_
  --> p : ℕ;  x✝³ : p ∈ range lo_N;  p' : ℕ;  x✝² : p' ∈ range lo_N;  q : ℕ;  x✝¹ : q ∈ range lo_N;  q' : ℕ
  --> x✝ : q' ∈ range lo_N
  --> ⊢ A p p' * B q q' * (tauM r s u p q * v p' q') = A p p' * B q q' * (u p q * tauM r s v p' q')
  have h := congrArg₂ (· * ·) (hA p p') (hB q q')
  --> h : sgp p * A p p' * (sgp q * B q q') = e * (sgp p' * A p p') * (e * (sgp q' * B q q'))
  simp only [tauM] at h ⊢
  --> ⊢ A p p' * B q q' * (sgp r * sgp s * (sgp p * sgp q * u p q) * v p' q') = A p p' * B q q' * (u p q * (sgp r * sgp s * (sgp p' * sgp q' * v p' q')))
  linear_combination (sgp r * sgp s * u p q * v p' q') * h + (sgp r * sgp s * u p q * v p' q' * sgp p' * sgp q' * A p p' * B q q') * he
theorem id_sgp (p q : ℕ) : sgp p * lo_id p q = 1 * (sgp q * lo_id p q) := by
  rw [id_eq']; split_ifs with h
  --> h : p = q  ⊢ sgp p * 1 = 1 * (sgp q * 1)
  · subst h; /-> ⊢ sgp p * 1 = 1 * (sgp p * 1) -/ ring
  --> h : ¬p = q  ⊢ sgp p * 0 = 1 * (sgp q * 0)
  · ring
theorem tX_sgp {t : ℕ} (ht : t < 3) (p q : ℕ) : sgp p * tw_X t p q = 1 * (sgp q * tw_X t p q) := by
  by_cases h : (lo_par p + lo_par q + t / 3) % 2 = 0
  --> h : (lo_par p + lo_par q + t / 3) % 2 = 0
  · have : lo_par p = lo_par q := by have := par01 p; have := par01 q; /-> this✝ : lo_par p = 0 ∨ lo_par p = 1;  this : lo_par q = 0 ∨ lo_par q = 1 -/ omega
    simp [sgp, this]
  --> h : ¬(lo_par p + lo_par q + t / 3) % 2 = 0
  · simp [tX_par h]
theorem tZ_sgp (p q : ℕ) : sgp p * tw_X 3 p q = -1 * (sgp q * tw_X 3 p q) := by
  by_cases h : (lo_par p + lo_par q + 3 / 3) % 2 = 0
  --> h : (lo_par p + lo_par q + 3 / 3) % 2 = 0
  · rcases par01 p with a | a <;> rcases par01 q with b | b <;> first | omega | simp [sgp, a, b]
  --> h : ¬(lo_par p + lo_par q + 3 / 3) % 2 = 0
  · simp [tX_par h]
theorem ip_tau (r s : ℕ) (u v : Mat) : ip (tauM r s u) v = ip u (tauM r s v) := by
  rw [ip_KK, ip_KK, KK_tau (one_mul 1) id_sgp id_sgp]
theorem RT_tau (r s : ℕ) (u v : Mat) : RT (tauM r s u) v = RT u (tauM r s v) := by
  have a := tX_sgp (t := 0) (by omega)
  --> a : ∀ (p q : ℕ), sgp p * tw_X 0 p q = 1 * (sgp q * tw_X 0 p q)
  have b := tX_sgp (t := 1) (by omega)
  --> b : ∀ (p q : ℕ), sgp p * tw_X 1 p q = 1 * (sgp q * tw_X 1 p q)
  have c := tX_sgp (t := 2) (by omega)
  --> c : ∀ (p q : ℕ), sgp p * tw_X 2 p q = 1 * (sgp q * tw_X 2 p q)
  simp only [RT, RX_BX, BXf_apply]
  rw [KK_tau (one_mul 1) a id_sgp, KK_tau (one_mul 1) id_sgp a, KK_tau (one_mul 1) b b, KK_tau (one_mul 1) c c, KK_tau (by norm_num) tZ_sgp tZ_sgp]
theorem split_abs (B I : BilinForm ℝ Mat) (T : Mat → Mat) (hT : ∀ a, T (T a) = a) (hB : ∀ a b, B (T a) b = B a (T b)) (hI : ∀ a b, I (T a) b = I a (T b))
    (ps : ∀ a, 0 ≤ B a a) (a b c d : Mat) (hc : T c = c) (hd : T d = -d) :
    (2 * I a c - B a a) + (2 * I b d - B b b) ≤ 2 * I ((1 / 2 : ℝ) • (a + T a + b - T b)) (c + d) - B ((1 / 2 : ℝ) • (a + T a + b - T b)) ((1 / 2 : ℝ) • (a + T a + b - T b)) := by
  have h := ps (a - T a + b + T b)
  --> h : 0 ≤ (B (a - T a + b + T b)) (a - T a + b + T b)
  simp only [map_add, map_sub, map_smul, map_neg, LinearMap.add_apply, LinearMap.sub_apply, LinearMap.smul_apply, smul_eq_mul] at h ⊢
  --> h : 0 ≤ (B a) a - (B (T a)) a + (B b) a + (B (T b)) a - ((B a) (T a) - (B (T a)) (T a) + (B b) (T a) + (B (T b)) (T a)) + ((B a) b - (B (T a)) b + (B b) b + (B (T b)) b) + ((B a) (T b) - (B (T a)) (T b) + (B b) (T b) + (B (T b)) (T b))
  --> ⊢ … ≤ 2 * (1 / 2 * ((I a) c + (I (T a)) c + (I b) c - (I (T b)) c) + 1 / 2 * ((I a) d + (I (T a)) d + (I b) d - (I (T b)) d)) - 1 / 2 * (1 / 2 * ((B a) a + (B (T a)) a + (B b) a - (B (T b)) a) + 1 / 2 * ((B a) (T a) + (B (T a)) (T a) + (B b) (T a) - (B (T b)) (T a)) + 1 / 2 * ((B a) b + (B (T a)) b + (B b) b - (B (T b)) b) - 1 / 2 * ((B a) (T b) + (B (T a)) (T b) + (B b) (T b) - (B (T b)) (T b)))
  simp only [hB, hI, hT, hc, hd, map_neg] at h ⊢
  --> h : 0 ≤ (B a) a - (B a) (T a) + (B b) a + (B b) (T a) - ((B a) (T a) - (B a) a + (B b) (T a) + (B b) a) + ((B a) b - (B a) (T b) + (B b) b + (B b) (T b)) + ((B a) (T b) - (B a) b + (B b) (T b) + (B b) b)
  --> ⊢ … ≤ 2 * (1 / 2 * ((I a) c + (I a) c + (I b) c - (I b) c) + 1 / 2 * ((I a) d + -(I a) d + (I b) d - -(I b) d)) - 1 / 2 * (1 / 2 * ((B a) a + (B a) (T a) + (B b) a - (B b) (T a)) + 1 / 2 * ((B a) (T a) + (B a) a + (B b) (T a) - (B b) a) + 1 / 2 * ((B a) b + (B a) (T b) + (B b) b - (B b) (T b)) - 1 / 2 * ((B a) (T b) + (B a) b + (B b) (T b) - (B b) b))
  linarith
def partP (P : ℕ) (c : ℕ → ℕ → Mat) : ℕ → ℕ → Mat := fun p q r s => if tw_p4 p q r s = P then c p q r s else 0
theorem partP_anti (P : ℕ) {c : ℕ → ℕ → Mat} (an : Anti c) : Anti (partP P c) := by
  refine ⟨fun p q r s => ?_, fun p q r s => ?_, fun p q r s => ?_⟩
  --> p q r s : ℕ  ⊢ partP P c q p r s = -partP P c p q r s
  · have : tw_p4 q p r s = tw_p4 p q r s := by unfold tw_p4; /-> ⊢ (lo_par q + lo_par p + lo_par r + lo_par s) % 2 = (lo_par p + lo_par q + lo_par r + lo_par s) % 2 -/ omega
    simp only [partP, this]; rw [an.a p q r s]; /-> ⊢ (if tw_p4 p q r s = P then -c p q r s else 0) = -if tw_p4 p q r s = P then c p q r s else 0 -/ split_ifs <;> simp
  --> p q r s : ℕ  ⊢ partP P c p r q s = -partP P c p q r s
  · have : tw_p4 p r q s = tw_p4 p q r s := by unfold tw_p4; /-> ⊢ (lo_par p + lo_par r + lo_par q + lo_par s) % 2 = (lo_par p + lo_par q + lo_par r + lo_par s) % 2 -/ omega
    simp only [partP, this]; rw [an.b p q r s]; split_ifs <;> simp
  --> p q r s : ℕ  ⊢ partP P c p q s r = -partP P c p q r s
  · have : tw_p4 p q s r = tw_p4 p q r s := by unfold tw_p4; /-> ⊢ (lo_par p + lo_par q + lo_par s + lo_par r) % 2 = (lo_par p + lo_par q + lo_par r + lo_par s) % 2 -/ omega
    simp only [partP, this]; rw [an.d p q r s]; split_ifs <;> simp
theorem p4_01 (p q r s : ℕ) : tw_p4 p q r s = 0 ∨ tw_p4 p q r s = 1 := by unfold tw_p4; /-> ⊢ (lo_par p + lo_par q + lo_par r + lo_par s) % 2 = 0 ∨ (lo_par p + lo_par q + lo_par r + lo_par s) % 2 = 1 -/ omega
theorem partP_tau (P r s : ℕ) (c : ℕ → ℕ → Mat) : tauM r s (fun p q => partP P c p q r s) = fun p q => (-1) ^ P * partP P c p q r s := by
  funext p q
  --> p q : ℕ  ⊢ tauM r s (fun p q => partP P c p q r s) p q = (-1) ^ P * partP P c p q r s
  simp only [tauM, partP]; split_ifs with h
  --> h : tw_p4 p q r s = P  ⊢ sgp r * sgp s * (sgp p * sgp q * c p q r s) = (-1) ^ P * c p q r s
  · rw [← h, tw_p4, ← neg_one_pow_eq_pow_mod_two]; simp only [sgp]; /-> ⊢ (-1) ^ lo_par r * (-1) ^ lo_par s * ((-1) ^ lo_par p * (-1) ^ lo_par q * c p q r s) = (-1) ^ (lo_par p + lo_par q + lo_par r + lo_par s) * c p q r s -/ ring
  --> h : ¬tw_p4 p q r s = P  ⊢ sgp r * sgp s * (sgp p * sgp q * 0) = (-1) ^ P * 0
  · simp
theorem good_all (O : LOne.Facts) (F : AllF) {L : ℕ} (hL : lo_N ≤ L) {c : ℕ → ℕ → Mat} (an : Anti c) : Good (RX lo_X) tw_E L c := by
  have hR : ∀ u, 0 ≤ RT u u := fun u => (RX_pos O u).trans (RT_ge F.H u)
  have g := fun P (hP : P < 2) => good_pure F hR hP hL (partP_anti P an) fun p q r s h => if_neg h
  --> g : ∀ P < 2, Good RT tw_E L (partP P c)
  obtain ⟨a, ha⟩ := g 0 (by omega)
  --> a : ℕ → ℕ → ℕ → Mat
  --> ha : 0 ≤ (S4 L fun p q r s => DD tw_E p q r s * partP 0 c p q r s ^ 2) + S2 L fun r s => Fn RT (a r s) fun p q => partP 0 c p q r s
  obtain ⟨b, hb⟩ := g 1 (by omega)
  --> b : ℕ → ℕ → ℕ → Mat
  --> hb : 0 ≤ (S4 L fun p q r s => DD tw_E p q r s * partP 1 c p q r s ^ 2) + S2 L fun r s => Fn RT (b r s) fun p q => partP 1 c p q r s
  refine ⟨fun r s j => (1 / 2 : ℝ) • (a r s j + tauM r s (a r s j) + b r s j - tauM r s (b r s j)), ?_⟩
  --> ⊢ 0 ≤ (S4 L fun p q r s => DD tw_E p q r s * c p q r s ^ 2) + S2 L fun r s => Fn (RX lo_X) ((fun r s j => (1 / 2) • (a r s j + tauM r s (a r s j) + b r s j - tauM r s (b r s j))) r s) fun p q => c p q r s
  refine (add_nonneg ha hb).trans ?_
  --> ⊢ ((S4 L fun p q r s => DD tw_E p q r s * partP 0 c p q r s ^ 2) + S2 L fun r s => Fn RT (a r s) fun p q => partP 0 c p q r s) + ((S4 L fun p q r s => DD tw_E p q r s * partP 1 c p q r s ^ 2) + S2 L fun r s => Fn RT (b r s) fun p q => partP 1 c p q r s) ≤ …
  rw [add_add_add_comm]
  --> ⊢ (… + S4 L …) + ((S2 L fun r s => Fn RT (a r s) fun p q => partP 0 c p q r s) + …) ≤ …
  refine add_le_add (le_of_eq ?_) ?_
  --> ⊢ ((S4 L fun p q r s => DD tw_E p q r s * partP 0 c p q r s ^ 2) + S4 L fun p q r s => DD tw_E p q r s * partP 1 c p q r s ^ 2) = S4 L fun p q r s => DD tw_E p q r s * c p q r s ^ 2
  · simp only [S4, S3, S2, ← sum_add_distrib]
    --> ⊢ ∑ x ∈ range L, ∑ x_1 ∈ range x, ∑ x_2 ∈ range x_1, ∑ x_3 ∈ range x_2, (DD tw_E x_3 x_2 x_1 x * partP 0 c x_3 x_2 x_1 x ^ 2 + DD tw_E x_3 x_2 x_1 x * partP 1 c x_3 x_2 x_1 x ^ 2) = ∑ s ∈ range L, ∑ r ∈ range s, ∑ x ∈ range r, ∑ x_1 ∈ range x, DD tw_E x_1 x r s * c x_1 x r s ^ 2
    refine sum_congr rfl fun s _ => sum_congr rfl fun r _ => sum_congr rfl fun q _ => sum_congr rfl fun p _ => ?_
    --> s : ℕ;  x✝³ : s ∈ range L;  r : ℕ;  x✝² : r ∈ range s;  q : ℕ;  x✝¹ : q ∈ range r;  p : ℕ
    --> x✝ : p ∈ range q
    --> ⊢ DD tw_E p q r s * partP 0 c p q r s ^ 2 + DD tw_E p q r s * partP 1 c p q r s ^ 2 = DD tw_E p q r s * c p q r s ^ 2
    rcases p4_01 p q r s with h | h <;> simp [partP, h]
  --> ⊢ ((S2 L fun r s => Fn RT (a r s) fun p q => partP 0 c p q r s) + S2 L fun r s => Fn RT (b r s) fun p q => partP 1 c p q r s) ≤ S2 L fun r s => Fn (RX lo_X) ((fun r s j => (1 / 2) • (a r s j + tauM r s (a r s j) + b r s j - tauM r s (b r s j))) r s) fun p q => c p q r s
  · simp only [S2, Fn, ← sum_add_distrib, ← mul_add]
    refine sum_le_sum fun s _ => sum_le_sum fun r _ => sum_le_sum fun j hj => ?_
    --> s : ℕ;  x✝¹ : s ∈ range L;  r : ℕ;  x✝ : r ∈ range s;  j : ℕ;  hj : j ∈ range tw_J  ⊢ (long)
    obtain ⟨w, sp⟩ := ws_pos F.G hj
    --> w : 0 < tw_w j;  sp : 0 < tw_s j  ⊢ (long)
    refine mul_le_mul_of_nonneg_left ?_ w.le
    have h := split_abs (RT + tw_s j • ip) ip (tauM r s) (tauM_inv r s) (fun a b => by simp only [LinearMap.add_apply, LinearMap.smul_apply, ip_tau, RT_tau]) (ip_tau r s)
      (fun a => add_nonneg (hR a) (mul_nonneg sp.le (ip_nn a))) (a r s j) (b r s j) (fun p q => partP 0 c p q r s) (fun p q => partP 1 c p q r s)
      (by rw [partP_tau]; simp) (by rw [partP_tau]; funext p q; /-> p q : ℕ  ⊢ (-1) ^ 1 * partP 1 c p q r s = (-fun p q => partP 1 c p q r s) p q -/ simp)
    have e : ((fun p q => partP 0 c p q r s) + fun p q => partP 1 c p q r s : Mat) = fun p q => c p q r s := by
      funext p q; /-> p q : ℕ  ⊢ ((fun p q => partP 0 c p q r s) + fun p q => partP 1 c p q r s) p q = c p q r s -/ rcases p4_01 p q r s with h | h <;> simp [partP, h]
    rw [e] at h
    generalize (1 / 2 : ℝ) • (a r s j + tauM r s (a r s j) + b r s j - tauM r s (b r s j)) = v at h ⊢
    --> v : Mat
    --> h : (2 * (ip (a r s j)) fun p q => partP 0 c p q r s) - ((RT + tw_s j • ip) (a r s j)) (a r s j) + ((2 * (ip (b r s j)) fun p q => partP 1 c p q r s) - ((RT + tw_s j • ip) (b r s j)) (b r s j)) ≤ (2 * (ip v) fun p q => c p q r s) - ((RT + tw_s j • ip) v) v
    --> ⊢ (2 * (ip (a r s j)) fun p q => partP 0 c p q r s) - ((RT (a r s j)) (a r s j) + tw_s j * (ip (a r s j)) (a r s j)) + ((2 * (ip (b r s j)) fun p q => partP 1 c p q r s) - ((RT (b r s j)) (b r s j) + tw_s j * (ip (b r s j)) (b r s j))) ≤ (2 * (ip v) fun p q => c p q r s) - (((RX lo_X) v) v + tw_s j * (ip v) v)
    have := RT_ge F.H v
    --> this : ((RX lo_X) v) v ≤ (RT v) v
    simp only [LinearMap.add_apply, LinearMap.smul_apply, smul_eq_mul] at h
    --> h : … - ((RT (a r s j)) (a r s j) + tw_s j * (ip (a r s j)) (a r s j)) + (… - ((RT (b r s j)) (b r s j) + tw_s j * (ip (b r s j)) (b r s j))) ≤ (2 * (ip v) fun p q => c p q r s) - ((RT v) v + tw_s j * (ip v) v)
    linarith
theorem lower_final (O : LOne.Facts) (F : AllF) : tw_E + nuclearRepulsion nuclei ≤ quantity :=
  lower_of_good O F.G fun _ hL _ an => good_all O F hL an
end Lo
end
end

-- Module Upper
def Upper.Facts : Prop :=
  (∀ «a» : ℕ, «a» < Numerics.«up_n» → (Numerics.psd (4 : ℕ) fun «i» «j» : ℕ => ((Numerics.«up_A» «a» «i» «j») - (if («i» = «j») then (0.000001 : ℝ) else (0 : ℝ))))) ∧
  ((Numerics.«up_total») < (0 : ℝ)) ∧
  True
section
namespace Up
open QM QM.ECG Numerics Finset Real MeasureTheory Matrix

lemma boys_taylor (x0 d : ℝ) (h0 : 0 ≤ x0) (hd : |d| ≤ 1/100) :
    |boys 0 (x0 - d) - ∑ n ∈ range 6, d ^ n / n.factorial * boys n x0| ≤ 1e-13 := by
  unfold boys
  simp_rw [← intervalIntegral.integral_const_mul]
  --> ⊢ |… - ∑ x ∈ range 6, ∫ (x_1 : ℝ) in 0..1, d ^ x / ↑x.factorial * (x_1 ^ (2 * x) * rexp (-x0 * x_1 ^ 2))| ≤ 1e-13
  rw [← intervalIntegral.integral_finset_sum (fun i _ => (by fun_prop : Continuous _).intervalIntegrable _ _),
    ← intervalIntegral.integral_sub ((by fun_prop : Continuous _).intervalIntegrable _ _) ((by fun_prop : Continuous _).intervalIntegrable _ _)]
  rw [← Real.norm_eq_abs]
  --> ⊢ ‖…‖ ≤ 1e-13
  refine (intervalIntegral.norm_integral_le_of_norm_le_const (C := 1e-13) ?_).trans (by norm_num)
  --> ⊢ ∀ x ∈ Set.uIoc 0 1, ‖…‖ ≤ 1e-13
  intro t ht
  --> t : ℝ;  ht : t ∈ Set.uIoc 0 1
  --> ⊢ ‖t ^ (2 * 0) * rexp (-(x0 - d) * t ^ 2) - ∑ i ∈ range 6, d ^ i / ↑i.factorial * (t ^ (2 * i) * rexp (-x0 * t ^ 2))‖ ≤ 1e-13
  rw [Set.uIoc_of_le zero_le_one] at ht
  --> ht : t ∈ Set.Ioc 0 1
  have h1 : |d * t ^ 2| ≤ 1/100 := by
    rw [abs_mul, abs_of_nonneg (sq_nonneg t)]
    --> ⊢ |d| * t ^ 2 ≤ 1 / 100
    have : t ^ 2 ≤ 1 := by nlinarith [ht.1, ht.2]
    nlinarith [abs_nonneg d]
  have h2 := Real.exp_bound (x := d * t ^ 2) (by linarith) (n := 6) (by norm_num)
  --> h2 : |rexp (d * t ^ 2) - ∑ m ∈ range 6, (d * t ^ 2) ^ m / ↑m.factorial| ≤ |d * t ^ 2| ^ 6 * (↑(Nat.succ 6) / (↑(Nat.factorial 6) * ↑6))
  have h3 : t ^ (2 * 0) * rexp (-(x0 - d) * t ^ 2) - ∑ n ∈ range 6, d ^ n / n.factorial * (t ^ (2 * n) * rexp (-x0 * t ^ 2)) =
      rexp (-x0 * t ^ 2) * (rexp (d * t ^ 2) - ∑ m ∈ range 6, (d * t ^ 2) ^ m / m.factorial) := by
    rw [show -(x0 - d) * t ^ 2 = -x0 * t ^ 2 + d * t ^ 2 by ring, Real.exp_add]
    --> ⊢ t ^ (2 * 0) * (rexp (-x0 * t ^ 2) * rexp (d * t ^ 2)) - … = …
    simp only [sum_range_succ, sum_range_zero]; ring
  rw [h3, Real.norm_eq_abs, abs_mul, abs_of_pos (exp_pos _)]
  --> ⊢ rexp (-x0 * t ^ 2) * |rexp (d * t ^ 2) - ∑ m ∈ range 6, (d * t ^ 2) ^ m / ↑m.factorial| ≤ 1e-13
  have h4 : rexp (-x0 * t ^ 2) ≤ 1 := exp_le_one_iff.2 (by nlinarith [sq_nonneg t])
  have h5 : |d * t ^ 2| ^ 6 ≤ (1/100) ^ 6 := by gcongr
  refine (mul_le_of_le_one_left (abs_nonneg _) h4).trans (h2.trans ?_)
  --> ⊢ |d * t ^ 2| ^ 6 * (↑(Nat.succ 6) / (↑(Nat.factorial 6) * ↑6)) ≤ 1e-13
  refine (mul_le_mul_of_nonneg_right h5 (by positivity)).trans ?_
  --> ⊢ (1 / 100) ^ 6 * (↑(Nat.succ 6) / (↑(Nat.factorial 6) * ↑6)) ≤ 1e-13
  norm_num [Nat.factorial]

lemma boys_far (x : ℝ) (hx : 31 ≤ x) : |boys 0 x - √(π / x) / 2| ≤ 1e-13 := by
  have h0 : 0 < x := by linarith
  have hi := integrable_exp_neg_mul_sq h0
  --> hi : Integrable (fun x_1 => rexp (-x * x_1 ^ 2)) volume
  rw [← integral_gaussian_Ioi, boys]
  simp only [mul_zero, pow_zero, one_mul]
  --> ⊢ |(∫ (t : ℝ) in 0..1, rexp (-x * t ^ 2)) - ∫ (t : ℝ) in Set.Ioi 0, rexp (-x * t ^ 2)| ≤ 1e-13
  rw [← intervalIntegral.integral_Ioi_sub_Ioi hi.integrableOn zero_le_one, sub_sub_cancel_left, abs_neg,
    abs_of_nonneg (by positivity)]
  --> ⊢ ∫ (x_1 : ℝ) in Set.Ioi 1, rexp (-x * x_1 ^ 2) ∂volume ≤ 1e-13
  calc _ ≤ ∫ t in Set.Ioi (1:ℝ), rexp (-x * t) := by
        refine setIntegral_mono_on hi.integrableOn (exp_neg_integrableOn_Ioi _ h0) measurableSet_Ioi fun t ht => ?_
        --> t : ℝ;  ht : t ∈ Set.Ioi 1  ⊢ rexp (-x * t ^ 2) ≤ rexp (-x * t)
        have : (1:ℝ) < t := ht
        have : t ≤ t ^ 2 := by nlinarith
        exact exp_le_exp.2 (by nlinarith)
    _ = rexp (-x) / x := by rw [integral_exp_mul_Ioi (by linarith)]; /-> ⊢ -rexp (-x * 1) / -x = rexp (-x) / x -/ simp [neg_div_neg_eq]
    _ ≤ rexp (-x) := div_le_self (exp_pos _).le (by linarith)
    _ ≤ rexp (-1) ^ 31 := by rw [← Real.exp_nat_mul]; /-> ⊢ rexp (-x) ≤ rexp (↑31 * -1) -/ exact exp_le_exp.2 (by push_cast; /-> ⊢ -x ≤ 31 * -1 -/ linarith)
    _ ≤ (0.368) ^ 31 := by gcongr; /-> ⊢ rexp (-1) ≤ 0.368 -/ linarith [exp_neg_one_lt_d9]
    _ ≤ _ := by norm_num

lemma F_err (x : ℝ) : |boys 0 x - up_F x| ≤ up_eps := by
  have he : up_eps = 1e-13 := by norm_num [up_eps]
  rw [he]
  --> ⊢ |boys 0 x - up_F x| ≤ 1e-13
  simp only [up_F, up_near]
  generalize up_idx _ = k
  --> k : ℕ
  --> ⊢ |boys 0 x - if x < 31 then if |↑k + 0.5 - 64 * x| < 0.625 then up_tab k 0 + (↑k + 0.5 - 64 * x) * (up_tab k 1 + (↑k + 0.5 - 64 * x) * (up_tab k 2 + (↑k + 0.5 - 64 * x) * (up_tab k 3 + (↑k + 0.5 - 64 * x) * (up_tab k 4 + (↑k + 0.5 - 64 * x) * up_tab k 5)))) else boys 0 x else √(π / x) / 2| ≤ 1e-13
  split_ifs with h1 h2
  --> h1 : x < 31;  h2 : |↑k + 0.5 - 64 * x| < 0.625  ⊢ |boys 0 x - (up_tab k 0 + …)| ≤ 1e-13
  · have := boys_taylor ((k + 0.5) / 64) ((k + 0.5) / 64 - x) (by positivity) (by
      --> ⊢ |(↑k + 0.5) / 64 - x| ≤ 1 / 100
      rw [abs_lt] at h2; rw [abs_le]; /-> h2 : -0.625 < ↑k + 0.5 - 64 * x ∧ ↑k + 0.5 - 64 * x < 0.625  ⊢ -(1 / 100) ≤ (↑k + 0.5) / 64 - x ∧ (↑k + 0.5) / 64 - x ≤ 1 / 100 -/ constructor <;> norm_num at h2 ⊢ <;> linarith)
    --> this : |boys 0 ((↑k + 0.5) / 64 - ((↑k + 0.5) / 64 - x)) - ∑ n ∈ range 6, ((↑k + 0.5) / 64 - x) ^ n / ↑n.factorial * boys n ((↑k + 0.5) / 64)| ≤ 1e-13
    rw [sub_sub_cancel] at this
    --> this : |boys 0 x - ∑ n ∈ range 6, ((↑k + 0.5) / 64 - x) ^ n / ↑n.factorial * boys n ((↑k + 0.5) / 64)| ≤ 1e-13
    convert this using 3
    --> ⊢ up_tab k 0 + … = ∑ n ∈ range 6, ((↑k + 0.5) / 64 - x) ^ n / ↑n.factorial * boys n ((↑k + 0.5) / 64)
    simp only [up_tab, sum_range_succ, sum_range_zero]
    norm_num [Nat.factorial]; ring
  --> h1 : x < 31;  h2 : ¬|↑k + 0.5 - 64 * x| < 0.625  ⊢ |boys 0 x - boys 0 x| ≤ 1e-13
  · norm_num
  --> h1 : ¬x < 31  ⊢ |boys 0 x - √(π / x) / 2| ≤ 1e-13
  · exact boys_far x (by simpa using h1)

lemma F_le (w x : ℝ) : w * boys 0 x ≤ w * (up_F x + if 0 < w then up_eps else -up_eps) ∧
    w * (up_F x - if 0 < w then up_eps else -up_eps) ≤ w * boys 0 x := by
  have := abs_le.1 (F_err x)
  --> this : -up_eps ≤ boys 0 x - up_F x ∧ boys 0 x - up_F x ≤ up_eps
  split_ifs with h <;> constructor <;> nlinarith [this.1, this.2]

lemma avg_eq (uu pp : ℝ) : qm_avg_inv uu pp = up_cp / √uu * boys 0 (pp / uu) := by
  simp only [qm_avg_inv, up_cp]; rw [Real.sqrt_mul pi_pos.le]; /-> ⊢ 2 / (√π * √uu) * boys 0 (pp / uu) = 2 / √π / √uu * boys 0 (pp / uu) -/ ring

lemma ee_le (w uu x y : ℝ) : w * qm_avg_inv uu (up_sq x y) ≤ w * (up_cp * up_ee uu x y (if 0 < w then up_eps else -up_eps)) := by
  have h : 0 ≤ up_cp / √uu := by unfold up_cp; /-> ⊢ 0 ≤ 2 / √π / √uu -/ positivity
  have := mul_le_mul_of_nonneg_left (F_le w (up_sq x y / uu)).1 h
  --> this : up_cp / √uu * (w * boys 0 (up_sq x y / uu)) ≤ up_cp / √uu * (w * (up_F (up_sq x y / uu) + if 0 < w then up_eps else -up_eps))
  rw [avg_eq, up_ee]; /-> ⊢ w * (up_cp / √uu * boys 0 (up_sq x y / uu)) ≤ w * (up_cp * ((up_F (up_sq x y / uu) + if 0 < w then up_eps else -up_eps) / √uu)) -/ linear_combination this

lemma en_le (w uu x y : ℝ) : w * (up_cp * up_en uu x y (if 0 < w then up_eps else -up_eps)) ≤
    w * (4 * qm_avg_inv uu (up_sq (x + up_x1) (y + up_y1)) + qm_avg_inv uu (up_sq (x - up_x2) (y - up_y2)) + qm_avg_inv uu (up_sq (x - up_x3) (y + up_y3))) := by
  have h : 0 ≤ up_cp / √uu := by unfold up_cp; positivity
  have h1 := fun z => mul_le_mul_of_nonneg_left (F_le w (z / uu)).2 h
  --> h1 : ∀ (z : ℝ), up_cp / √uu * (w * (up_F (z / uu) - if 0 < w then up_eps else -up_eps)) ≤ up_cp / √uu * (w * boys 0 (z / uu))
  simp only [avg_eq, up_en]
  --> ⊢ w * (up_cp * ((4 * up_F (up_sq (x + up_x1) (y + up_y1) / uu) + up_F (up_sq (x - up_x2) (y - up_y2) / uu) + up_F (up_sq (x - up_x3) (y + up_y3) / uu) - 6 * if 0 < w then up_eps else -up_eps) / √uu)) ≤ w * (4 * (up_cp / √uu * boys 0 (up_sq (x + up_x1) (y + up_y1) / uu)) + up_cp / √uu * boys 0 (up_sq (x - up_x2) (y - up_y2) / uu) + up_cp / √uu * boys 0 (up_sq (x - up_x3) (y + up_y3) / uu))
  linear_combination 4 * h1 (up_sq (x + up_x1) (y + up_y1)) + h1 (up_sq (x - up_x2) (y - up_y2)) + h1 (up_sq (x - up_x3) (y + up_y3))

lemma norm3 (v : Space) : ‖v‖ ^ 2 = v 0 ^ 2 + v 1 ^ 2 + v 2 ^ 2 := by
  simp [EuclideanSpace.norm_sq_eq, Fin.sum_univ_three]

lemma vnn : nuclearRepulsion nuclei = up_Vnn := by
  simp only [nuclei, nuclearRepulsion, up_Vnn, List.map, List.sum_cons, List.sum_nil, EuclideanSpace.norm_eq, Fin.sum_univ_three]
  simp; norm_num

lemma pot_le (w : ℝ) (K m : ℕ → ℕ → ℝ) (hK : (square 4 K).PosDef) (hm : ∀ i, m i 2 = 0) :
    w * avg (square 4 K) (points 4 m) (molecule 4 4 nuclei).potential ≤
    w * (up_cp * (∑ i ∈ range 4, (∑ j ∈ range i, up_ee (K i i - K i j - K j i + K j j) (m i 0 - m j 0) (m i 1 - m j 1) (if 0 < w then up_eps else -up_eps) -
      up_en (K i i) (m i 0) (m i 1) (if 0 < w then up_eps else -up_eps))) + up_Vnn) := by
  rw [avg_molecule hK, vnn, mul_add, mul_add, add_le_add_iff_right, sum_range, mul_sum, mul_sum, mul_sum]
  refine sum_le_sum fun i _ => ?_
  --> i : Fin 4;  x✝ : i ∈ univ  ⊢ (long)
  rw [mul_sub, mul_sub, mul_sub]
  refine sub_le_sub ?_ ((en_le _ _ _ _).trans (le_of_eq ?_))
  --> ⊢ w * ∑ j < i, qm_avg_inv (square 4 K i i - square 4 K i j - square 4 K j i + square 4 K j j) (‖points 4 m i - points 4 m j‖ ^ 2) ≤ w * (up_cp * ∑ j ∈ range ↑i, up_ee (K ↑i ↑i - K (↑i) j - K j ↑i + K j j) (m (↑i) 0 - m j 0) (m (↑i) 1 - m j 1) (if 0 < w then up_eps else -up_eps))
  · rw [← Nat.Iio_eq_range, ← Fin.map_valEmbedding_Iio, sum_map, mul_sum, mul_sum, mul_sum]
    --> ⊢ ∑ i_1 < i, w * qm_avg_inv (square 4 K i i - square 4 K i i_1 - square 4 K i_1 i + square 4 K i_1 i_1) (‖points 4 m i - points 4 m i_1‖ ^ 2) ≤ ∑ i_1 < i, w * (up_cp * up_ee (K ↑i ↑i - K (↑i) (Fin.valEmbedding i_1) - K (Fin.valEmbedding i_1) ↑i + K (Fin.valEmbedding i_1) (Fin.valEmbedding i_1)) (m (↑i) 0 - m (Fin.valEmbedding i_1) 0) (m (↑i) 1 - m (Fin.valEmbedding i_1) 1) (if 0 < w then up_eps else -up_eps))
    refine sum_le_sum fun j _ => le_trans (le_of_eq ?_) (ee_le _ _ _ _)
    --> j : Fin 4;  x✝ : j ∈ Iio i
    --> ⊢ w * qm_avg_inv (square 4 K i i - square 4 K i j - square 4 K j i + square 4 K j j) (‖points 4 m i - points 4 m j‖ ^ 2) = w * qm_avg_inv (K ↑i ↑i - K (↑i) (Fin.valEmbedding j) - K (Fin.valEmbedding j) ↑i + K (Fin.valEmbedding j) (Fin.valEmbedding j)) (up_sq (m (↑i) 0 - m (Fin.valEmbedding j) 0) (m (↑i) 1 - m (Fin.valEmbedding j) 1))
    congr 2
    --> ⊢ ‖points 4 m i - points 4 m j‖ ^ 2 = up_sq … …
    rw [norm3]; /-> ⊢ (points 4 m i - points 4 m j).ofLp 0 ^ 2 + (points 4 m i - points 4 m j).ofLp 1 ^ 2 + (points 4 m i - points 4 m j).ofLp 2 ^ 2 = … -/ simp [points, hm, up_sq, sq]
  --> ⊢ w * (4 * qm_avg_inv (K ↑i ↑i) (up_sq (m (↑i) 0 + up_x1) (m (↑i) 1 + up_y1)) + qm_avg_inv (K ↑i ↑i) (up_sq (m (↑i) 0 - up_x2) (m (↑i) 1 - up_y2)) + qm_avg_inv (K ↑i ↑i) (up_sq (m (↑i) 0 - up_x3) (m (↑i) 1 + up_y3))) = w * (List.map (fun n => n.1 * qm_avg_inv (square 4 K i i) (‖points 4 m i - n.2‖ ^ 2)) nuclei).sum
  · congr 1
    --> ⊢ 4 * qm_avg_inv (K ↑i ↑i) (up_sq (m (↑i) 0 + up_x1) (m (↑i) 1 + up_y1)) + qm_avg_inv (K ↑i ↑i) (up_sq (m (↑i) 0 - up_x2) (m (↑i) 1 - up_y2)) + qm_avg_inv (K ↑i ↑i) (up_sq (m (↑i) 0 - up_x3) (m (↑i) 1 + up_y3)) = (List.map (fun n => n.1 * qm_avg_inv (square 4 K i i) (‖points 4 m i - n.2‖ ^ 2)) nuclei).sum
    simp only [nuclei, List.map, List.sum_cons, List.sum_nil, norm3, one_mul, add_zero, ← add_assoc]
    congr 2
    --> ⊢ … = 4 * qm_avg_inv (square 4 K i i) ((points 4 m i - !₂[-0.316, -0.414, 0]).ofLp 0 ^ 2 + (points 4 m i - !₂[-0.316, -0.414, 0]).ofLp 1 ^ 2 + (points 4 m i - !₂[-0.316, -0.414, 0]).ofLp 2 ^ 2)
    · congr 2; /-> ⊢ up_sq (m (↑i) 0 + up_x1) (m (↑i) 1 + up_y1) = … + … -/ simp [points, hm, up_sq, sq, up_x1, up_y1] <;> norm_num
    --> ⊢ … = qm_avg_inv (square 4 K i i) ((points 4 m i - !₂[9e-2, 2.278, 0]).ofLp 0 ^ 2 + (points 4 m i - !₂[9e-2, 2.278, 0]).ofLp 1 ^ 2 + (points 4 m i - !₂[9e-2, 2.278, 0]).ofLp 2 ^ 2)
    · congr 1; /-> ⊢ up_sq (m (↑i) 0 - up_x2) (m (↑i) 1 - up_y2) = … + … -/ simp [points, hm, up_sq, sq, up_x2, up_y2] <;> norm_num
    --> ⊢ up_sq (m (↑i) 0 - up_x3) (m (↑i) 1 + up_y3) = (points 4 m i - !₂[1.172, -0.622, 0]).ofLp 0 ^ 2 + (points 4 m i - !₂[1.172, -0.622, 0]).ofLp 1 ^ 2 + (points 4 m i - !₂[1.172, -0.622, 0]).ofLp 2 ^ 2
    · simp [points, hm, up_sq, sq, up_x3, up_y3] <;> norm_num

lemma pair_le {A B : ℕ → ℕ → ℝ} (hA : (square 4 A).PosDef) (hB : (square 4 B).PosDef)
    (s t K m u : ℕ → ℕ → ℝ) (D c w : ℝ) (hs : ∀ i, s i 2 = 0) (ht : ∀ i, t i 2 = 0)
    (hD : (square 4 A + square 4 B).det = D)
    (hK : D ≠ 0 → square 4 K * (square 4 A + square 4 B) = 1)
    (hm : m = fun i k => ∑ j ∈ range 4, K i j * (∑ l ∈ range 4, A j l * s l k + ∑ l ∈ range 4, B j l * t l k))
    (hu : u = fun i k => ∑ j ∈ range 4, A i j * m j k - ∑ j ∈ range 4, A i j * s j k)
    (hw : w = c * (rexp (∑ i ∈ range 4, ∑ k ∈ range 2, (s i k - t i k) * u i k) * √(1 / D) ^ 3)) :
    c * (form (molecule 4 4 nuclei) (gauss (square 4 A) (points 4 s)) (gauss (square 4 B) (points 4 t)) -
      up_E * ∫ x, gauss (square 4 A) (points 4 s) x * gauss (square 4 B) (points 4 t) x) ≤
    √(π ^ 4) ^ 3 * (w * (3 * (∑ i ∈ range 4, A i i - ∑ i ∈ range 4, ∑ j ∈ range 4, K i j * ∑ l ∈ range 4, A l i * A l j) - 2 * ∑ i ∈ range 4, ∑ k ∈ range 2, u i k * u i k +
      up_cp * (∑ i ∈ range 4, (∑ j ∈ range i, up_ee (K i i - K i j - K j i + K j j) (m i 0 - m j 0) (m i 1 - m j 1) (if 0 < w then up_eps else -up_eps) -
      up_en (K i i) (m i 0) (m i 1) (if 0 < w then up_eps else -up_eps))) + (up_Vnn - up_E))) := by
  have hK := hK (hD ▸ (hA.add hB).det_pos.ne')
  --> hK : square 4 K * (square 4 A + square 4 B) = 1
  have h1 := inv_eq_left_inv hK
  --> h1 : (square 4 A + square 4 B)⁻¹ = square 4 K
  have hm2 : ∀ i, m i 2 = 0 := by simp [hm, hs, ht]
  have h2 : centre (square 4 A) (square 4 B) (points 4 s) (points 4 t) = points 4 m := by
    rw [centre, h1, hm]
    --> ⊢ act (square 4 K) (act (square 4 A) (points 4 s) + act (square 4 B) (points 4 t)) = points 4 fun i k => ∑ j ∈ range 4, K i j * (∑ l ∈ range 4, A j l * s l k + ∑ l ∈ range 4, B j l * t l k)
    ext i k
    --> i : Fin 4;  k : Fin 3  ⊢ (act (square 4 K) … i).ofLp k = (points 4 (fun i k => …) i).ofLp k
    simp [-smul_add, act, combo, square, points, Finset.sum_range]
  have h3 : c * overlap (square 4 A) (square 4 B) (points 4 s) (points 4 t) = √(π ^ 4) ^ 3 * w := by
    have : overlap (square 4 A) (square 4 B) (points 4 s) (points 4 t) = rexp (∑ i ∈ range 4, ∑ k ∈ range 2, (s i k - t i k) * u i k) * √(π ^ 4 / D) ^ 3 := by
      rw [overlap, hD, gauss_eq, gauss_eq, ← exp_add, bil_eq, bil_eq, centre_spec hA hB, h2]
      --> ⊢ rexp (-∑ i, inner ℝ ((points 4 m - points 4 s) i) (act (square 4 A) (points 4 m - points 4 s) i) + -∑ i, inner ℝ ((points 4 m - points 4 t) i) ((-act (square 4 A) (points 4 m - points 4 s)) i)) * √(π ^ 4 / D) ^ 3 = …
      congr 2
      --> ⊢ … + … = ∑ i ∈ range 4, …
      simp only [Pi.neg_apply, inner_neg_right, sum_neg_distrib, neg_neg, neg_add_eq_sub, ← sum_sub_distrib,
        ← inner_sub_left, Pi.sub_apply, sub_sub_sub_cancel_left]
      --> ⊢ ∑ x, inner ℝ (points 4 s x - points 4 t x) (act (square 4 A) (points 4 m - points 4 s) x) = …
      simp [inner_eq, act, combo, square, points, Finset.sum_range, hu, Fin.sum_univ_three, hs, ht, -Finset.sum_sub_distrib]
      --> ⊢ ∑ x, ((s (↑x) 0 - t (↑x) 0) * ∑ x_1, A ↑x ↑x_1 * (m (↑x_1) 0 - s (↑x_1) 0) + (s (↑x) 1 - t (↑x) 1) * ∑ x_1, A ↑x ↑x_1 * (m (↑x_1) 1 - s (↑x_1) 1)) = ∑ i, ((s (↑i) 0 - t (↑i) 0) * (∑ x, A ↑i ↑x * m (↑x) 0 - ∑ x, A ↑i ↑x * s (↑x) 0) + (s (↑i) 1 - t (↑i) 1) * (∑ x, A ↑i ↑x * m (↑x) 1 - ∑ x, A ↑i ↑x * s (↑x) 1))
      simp only [Fin.sum_univ_four]; ring
    rw [this, hw, div_eq_mul_one_div (π ^ 4), Real.sqrt_mul (by positivity)]; /-> ⊢ c * (rexp (∑ i ∈ range 4, ∑ k ∈ range 2, (s i k - t i k) * u i k) * (√(π ^ 4) * √(1 / D)) ^ 3) = √(π ^ 4) ^ 3 * (c * (rexp (∑ i ∈ range 4, ∑ k ∈ range 2, (s i k - t i k) * u i k) * √(1 / D) ^ 3)) -/ ring
  have h4 : ∑ i, kineticRatio (square 4 A) (square 4 B) (points 4 s) (points 4 t) i / (molecule 4 4 nuclei).mass i =
      3 * (∑ i ∈ range 4, A i i - ∑ i ∈ range 4, ∑ j ∈ range 4, K i j * ∑ l ∈ range 4, A l i * A l j) - 2 * ∑ i ∈ range 4, ∑ k ∈ range 2, u i k * u i k := by
    simp only [molecule, div_one, kineticRatio, h1, h2, sum_sub_distrib, ← mul_sum]
    --> ⊢ 3 * ∑ i, cov (square 4 K) (square 4 A i) (square 4 B i) - 2 * ∑ i, ‖combo (square 4 A i) (points 4 m - points 4 s)‖ ^ 2 = …
    congr 2
    --> ⊢ … = ∑ i ∈ range 4, A i i - …
    · have e : (square 4 A * (square 4 K * (square 4 A + square 4 B)ᵀ)).trace = (square 4 A).trace := by
        rw [show (square 4 A + square 4 B)ᵀ = square 4 A + square 4 B from (hA.add hB).isHermitian, hK, mul_one]
      simp only [trace, Matrix.diag, mul_apply, transpose_apply, Matrix.add_apply, square, of_apply, Fin.sum_univ_four] at e
      simp only [cov, sum_range, square, of_apply, Fin.sum_univ_four]
      linear_combination e
    --> ⊢ ∑ i, ‖combo (square 4 A i) (points 4 m - points 4 s)‖ ^ 2 = ∑ i ∈ range 4, ∑ k ∈ range 2, u i k * u i k
    · simp only [norm3]
      --> ⊢ ∑ x, ((combo (square 4 A x) (points 4 m - points 4 s)).ofLp 0 ^ 2 + (combo (square 4 A x) (points 4 m - points 4 s)).ofLp 1 ^ 2 + (combo (square 4 A x) (points 4 m - points 4 s)).ofLp 2 ^ 2) = …
      simp [combo, square, points, Finset.sum_range, hu, hs, hm2, sq, -Finset.sum_sub_distrib]
      --> ⊢ ∑ x, ((∑ x_1, A ↑x ↑x_1 * (m (↑x_1) 0 - s (↑x_1) 0)) * ∑ x_1, A ↑x ↑x_1 * (m (↑x_1) 0 - s (↑x_1) 0) + (∑ x_1, A ↑x ↑x_1 * (m (↑x_1) 1 - s (↑x_1) 1)) * ∑ x_1, A ↑x ↑x_1 * (m (↑x_1) 1 - s (↑x_1) 1)) = ∑ i, ((∑ x, A ↑i ↑x * m (↑x) 0 - ∑ x, A ↑i ↑x * s (↑x) 0) * (∑ x, A ↑i ↑x * m (↑x) 0 - ∑ x, A ↑i ↑x * s (↑x) 0) + (∑ x, A ↑i ↑x * m (↑x) 1 - ∑ x, A ↑i ↑x * s (↑x) 1) * (∑ x, A ↑i ↑x * m (↑x) 1 - ∑ x, A ↑i ↑x * s (↑x) 1))
      simp only [Fin.sum_univ_four]; ring
  rw [form_gauss (regular_molecule 4 4 nuclei).weight hA hB, integral_gauss_mul hA hB, h4, h1, h2]
  --> ⊢ c * (overlap (square 4 A) (square 4 B) (points 4 s) (points 4 t) * (… + avg (square 4 K) (points 4 m) (molecule 4 4 nuclei).potential) - up_E * overlap (square 4 A) (square 4 B) (points 4 s) (points 4 t)) ≤ √(π ^ 4) ^ 3 * (w * (3 * (∑ i ∈ range 4, A i i - ∑ i ∈ range 4, ∑ j ∈ range 4, K i j * ∑ l ∈ range 4, A l i * A l j) - 2 * ∑ i ∈ range 4, ∑ k ∈ range 2, u i k * u i k + … + (up_Vnn - up_E)))
  have h5 := mul_le_mul_of_nonneg_left (pot_le w K m (h1 ▸ (hA.add hB).inv) hm2) (by positivity : 0 ≤ √(π ^ 4) ^ 3)
  --> h5 : √(π ^ 4) ^ 3 * (w * avg (square 4 K) (points 4 m) (molecule 4 4 nuclei).potential) ≤ √(π ^ 4) ^ 3 * (w * (up_cp * ∑ i ∈ range 4, (∑ j ∈ range i, up_ee (K i i - K i j - K j i + K j j) (m i 0 - m j 0) (m i 1 - m j 1) (if 0 < w then up_eps else -up_eps) - up_en (K i i) (m i 0) (m i 1) (if 0 < w then up_eps else -up_eps)) + up_Vnn))
  generalize 3 * (∑ i ∈ range 4, A i i - _) - _ = kin
  --> kin : ℝ  ⊢ c * (… * (kin + …) - …) ≤ √(π ^ 4) ^ 3 * (w * (kin + … + (up_Vnn - up_E)))
  linear_combination h5 + (kin + avg (square 4 K) (points 4 m) (molecule 4 4 nuclei).potential - up_E) * h3

lemma A_symm (a i j : ℕ) : up_A a i j = up_A a j i := by simp only [up_A, up_A0, min_comm, max_comm]

noncomputable def g (a : ℕ) := gauss (square 4 (up_A a)) (points 4 (up_s a))
noncomputable def Q (f h : Config 4 → ℝ) := form (molecule 4 4 nuclei) f h - up_E * ∫ x, f x * h x

lemma sq4 (C : ℕ → ℕ → ℝ) (h : ∀ i j, C i j = C j i) : square 4 C =
    !![C 0 0, C 0 1, C 0 2, C 0 3; C 0 1, C 1 1, C 1 2, C 1 3; C 0 2, C 1 2, C 2 2, C 2 3; C 0 3, C 1 3, C 2 3, C 3 3] := by
  ext i j; /-> i j : Fin 4  ⊢ square 4 C i j = … i j -/ fin_cases i <;> fin_cases j <;> first | rfl | exact h _ _

set_option maxHeartbeats 2000000 in
lemma row_le (b p : ℕ) (hA : ∀ a ≤ b, (square 4 (up_A a)).PosDef) :
    2 * ∑ a ∈ range b, up_c a * up_c b * up_sg p * Q (g a) (fun x => g b (x ∘ (spinPerm 4 4 p).symm)) +
      up_c b * up_c b * up_sg p * Q (g b) (fun x => g b (x ∘ (spinPerm 4 4 p).symm)) ≤ √(π ^ 4) ^ 3 * up_row b p := by
  obtain ⟨hB, hp⟩ := permute_tables (hA b le_rfl) (σ := spinPerm 4 4 p) (q := up_q p) (spinPerm_val p) (up_s b)
  --> hB : (square 4 fun i j => up_A b (up_q p i) (up_q p j)).PosDef
  --> hp : ∀ (x : Fin 4 → Space), gauss (square 4 (up_A b)) (points 4 (up_s b)) (x ∘ ⇑(Equiv.symm (spinPerm 4 4 p))) = gauss (square 4 fun i j => up_A b (up_q p i) (up_q p j)) (points 4 fun i => up_s b (up_q p i)) x
  unfold up_row
  extract_lets B t Bt pair
  --> B t Bt : ℕ → ℕ → ℝ;  pair : ℕ → ℝ  ⊢ … ≤ √(π ^ 4) ^ 3 * (2 * ∑ a ∈ range b, pair a + pair b)
  suffices h : ∀ a ≤ b, up_c a * up_c b * up_sg p * Q (g a) (fun x => g b (x ∘ (spinPerm 4 4 p).symm)) ≤ √(π ^ 4) ^ 3 * pair a by
    --> h : ∀ a ≤ b, (up_c a * up_c b * up_sg p * Q (g a) fun x => g b (x ∘ ⇑(Equiv.symm (spinPerm 4 4 p)))) ≤ √(π ^ 4) ^ 3 * pair a
    have h1 := sum_le_sum (s := range b) fun a ha => h a (mem_range.1 ha).le
    --> h1 : (∑ i ∈ range b, up_c i * up_c b * up_sg p * Q (g i) fun x => g b (x ∘ ⇑(Equiv.symm (spinPerm 4 4 p)))) ≤ ∑ i ∈ range b, √(π ^ 4) ^ 3 * pair i
    rw [← mul_sum] at h1
    --> h1 : … ≤ √(π ^ 4) ^ 3 * ∑ i ∈ range b, pair i
    linarith [h b le_rfl]
  intro a ha
  --> a : ℕ;  ha : a ≤ b
  simp only [Q, g, hp]
  --> ⊢ up_c a * up_c b * up_sg p * ((form (molecule 4 4 nuclei) (gauss (square 4 (up_A a)) (points 4 (up_s a))) fun x => gauss (square 4 fun i j => up_A b (up_q p i) (up_q p j)) (points 4 fun i => up_s b (up_q p i)) x) - up_E * ∫ (x : Config 4), gauss (square 4 (up_A a)) (points 4 (up_s a)) x * gauss (square 4 fun i j => up_A b (up_q p i) (up_q p j)) (points 4 fun i => up_s b (up_q p i)) x) ≤ √(π ^ 4) ^ 3 * pair a
  dsimp -zeta only [pair]
  extract_lets c00 c01 c02 c03 c11 c12 c13 c22 c23 c33 s0 s1 s2 s3 s4 r5 r4 r3 r2 r1 r0 j00 j01 j02 j03 D Di k00 k01 k02 k03 k11 k12 k13 k22 k23 k33 K v m u w e kin pot
  --> c00 c01 c02 c03 c11 c12 c13 c22 c23 c33 s0 s1 s2 s3 s4 r5 r4 r3 r2 r1 r0 j00 j01 j02 j03 D Di k00 k01 k02 k03 k11 k12 k13 k22 k23 k33 : ℝ
  --> K v m u : ℕ → ℕ → ℝ;  w e kin pot : ℝ
  --> ⊢ … ≤ √(π ^ 4) ^ 3 * (w * (kin + up_cp * pot + (up_Vnn - up_E)))
  have hC : square 4 (up_A a) + square 4 B = !![c00, c01, c02, c03; c01, c11, c12, c13; c02, c12, c22, c23; c03, c13, c23, c33] :=
    sq4 (fun i j => up_A a i j + B i j) fun i j => by simp only [B, A_symm]
  have hK : square 4 K = !![k00, k01, k02, k03; k01, k11, k12, k13; k02, k12, k22, k23; k03, k13, k23, k33] := by
    ext i j; /-> i j : Fin 4  ⊢ square 4 K i j = !![k00, k01, k02, k03; k01, k11, k12, k13; k02, k12, k22, k23; k03, k13, k23, k33] i j -/ fin_cases i <;> fin_cases j <;> rfl
  refine pair_le (B := B) (hA a ha) hB (up_s a) t K m u D _ w (by simp [up_s, up_s0]) (by simp [t, up_s, up_s0]) ?_ ?_ rfl rfl rfl
  --> ⊢ (square 4 (up_A a) + square 4 B).det = D
  · rw [hC]
    --> ⊢ !![c00, c01, c02, c03; c01, c11, c12, c13; c02, c12, c22, c23; c03, c13, c23, c33].det = D
    simp [det_succ_row_zero (n := 3), det_fin_three, Fin.sum_univ_succ, Fin.succAbove]
    simp only [D, j00, j01, j02, j03, r0, r1, r2, r3, r4, r5]; ring
  --> ⊢ D ≠ 0 → square 4 K * (square 4 (up_A a) + square 4 B) = 1
  · intro h
    --> h : D ≠ 0
    have h1 : (1 : Matrix (Fin 4) (Fin 4) ℝ) = (D * Di) • 1 := by simp [Di, h]
    rw [hC, hK, h1]
    --> ⊢ !![k00, k01, k02, k03; k01, k11, k12, k13; k02, k12, k22, k23; k03, k13, k23, k33] * !![c00, c01, c02, c03; c01, c11, c12, c13; c02, c12, c22, c23; c03, c13, c23, c33] = (D * Di) • 1
    ext i j
    --> i j : Fin 4  ⊢ (… * …) i j = ((D * Di) • 1) i j
    fin_cases i <;> fin_cases j <;> simp [Matrix.mul_apply, Fin.sum_univ_four] <;>
    simp only [k00, k01, k02, k03, k11, k12, k13, k22, k23, k33, D, j00, j01, j02, j03, r0, r1, r2, r3, r4, r5, s0, s1, s2, s3, s4] <;> ring

lemma sum_symm (f : ℕ → ℕ → ℝ) (h : ∀ a b, f a b = f b a) (n : ℕ) :
    ∑ a ∈ range n, ∑ b ∈ range n, f a b = ∑ b ∈ range n, (2 * ∑ a ∈ range b, f a b + f b b) := by
  induction n with
  --> ⊢ ∑ a ∈ range 0, ∑ b ∈ range 0, f a b = ∑ b ∈ range 0, (2 * ∑ a ∈ range b, f a b + f b b)
  | zero => simp
  | succ n ih =>
    --> ih : ∑ a ∈ range n, ∑ b ∈ range n, f a b = ∑ b ∈ range n, (2 * ∑ a ∈ range b, f a b + f b b)
    --> ⊢ ∑ a ∈ range (n + 1), ∑ b ∈ range (n + 1), f a b = ∑ b ∈ range (n + 1), (2 * ∑ a ∈ range b, f a b + f b b)
    rw [sum_range_succ (fun b => 2 * ∑ a ∈ range b, f a b + f b b), ← ih]
    --> ⊢ … = ∑ a ∈ range n, ∑ b ∈ range n, f a b + (2 * ∑ a ∈ range n, f a n + f n n)
    simp only [sum_range_succ, sum_add_distrib, h n]; /-> ⊢ ∑ x ∈ range n, ∑ b ∈ range n, f x b + ∑ x ∈ range n, f x n + (∑ x ∈ range n, f x n + f n n) = ∑ x ∈ range n, ∑ b ∈ range n, f x b + (2 * ∑ x ∈ range n, f x n + f n n) -/ ring

theorem upper (h : Upper.Facts) : quantity < up_E := by
  obtain ⟨h1, h2⟩ := h
  --> h1 : ∀ a < up_n, psd 4 fun i j => up_A a i j - if i = j then 1e-6 else 0;  h2 : up_total < 0 ∧ True
  have hA : ∀ a < up_n, (square 4 (up_A a)).PosDef := fun a ha =>
    posDef_square (by norm_num) (fun i _ j _ => A_symm a i j) (h1 a (by simpa using ha))
  have hg : ∀ a < up_n, Trial (g a) := fun a ha => trial_gauss (hA a ha) _
  have hT : ∀ a ∈ range up_n, Trial (antisym 4 (g a)) := fun a ha => trial_antisym 4 (hg a (mem_range.1 ha))
  have hS := regular_molecule 4 4 nuclei
  --> hS : Regular (molecule 4 4 nuclei)
  refine hS.groundEnergy_lt (φ := fun x => ∑ a ∈ range up_n, up_c a * antisym 4 (g a) x)
    ((smoothable_pauli 4).admits (Trial.sum _ fun a ha => (hT a ha).const_mul _) ?_) ?_
  --> ⊢ Pauli 4 fun x => ∑ a ∈ range up_n, up_c a * antisym 4 (g a) x
  · intro i j hij hs x
    --> i j : Fin 4;  hij : i ≠ j;  hs : ↑i < 4 ↔ ↑j < 4;  x : Fin 4 → Space
    --> ⊢ (fun x => …) (x ∘ ⇑(Equiv.swap i j)) = -(fun x => ∑ a ∈ range up_n, up_c a * antisym 4 (g a) x) x
    simp only [pauli_antisym 4 _ i j hij hs x, mul_neg, sum_neg_distrib]
  --> ⊢ ((molecule 4 4 nuclei).energy fun x => ∑ a ∈ range up_n, up_c a * antisym 4 (g a) x) < up_E * ∫ (x : Config 4), (∑ a ∈ range up_n, up_c a * antisym 4 (g a) x) ^ 2
  rw [← form_self, form_sum_sum hS.weight _ _ _ _ hT hT]
  --> ⊢ ∑ i ∈ range up_n, ∑ j ∈ range up_n, up_c i * form (molecule 4 4 nuclei) (antisym 4 (g i)) (antisym 4 (g j)) * up_c j < …
  simp only [sq]
  --> ⊢ … < up_E * ∫ (x : Config 4), … * ∑ a ∈ range up_n, up_c a * antisym 4 (g a) x
  rw [integral_sum_mul_sum _ _ _ _ fun a ha b hb => (hT a ha).memLp.integrable_mul (hT b hb).memLp, ← sub_neg]
  --> ⊢ … - up_E * ∑ i ∈ range up_n, ∑ j ∈ range up_n, (up_c i * ∫ (x : Config 4), antisym 4 (g i) x * antisym 4 (g j) x) * up_c j < 0
  calc _ = ∑ a ∈ range up_n, ∑ b ∈ range up_n, up_c a * up_c b * Q (antisym 4 (g a)) (antisym 4 (g b)) := by
        simp only [mul_sum, ← sum_sub_distrib, Q]
        --> ⊢ ∑ x ∈ range up_n, ∑ x_1 ∈ range up_n, (up_c x * form (molecule 4 4 nuclei) (antisym 4 (g x)) (antisym 4 (g x_1)) * up_c x_1 - up_E * ((up_c x * ∫ (x_2 : Config 4), antisym 4 (g x) x_2 * antisym 4 (g x_1) x_2) * up_c x_1)) = ∑ a ∈ range up_n, ∑ b ∈ range up_n, up_c a * up_c b * (form (molecule 4 4 nuclei) (antisym 4 (g a)) (antisym 4 (g b)) - up_E * ∫ (x : Config 4), antisym 4 (g a) x * antisym 4 (g b) x)
        exact sum_congr rfl fun a _ => sum_congr rfl fun b _ => by ring
    _ ≤ ∑ b ∈ range up_n, ∑ p ∈ range 24, 24 * (√(π ^ 4) ^ 3 * up_row b p) := by
        rw [sum_symm _ fun a b => by simp only [Q, mul_comm]; /-> a b : ℕ  ⊢ up_c a * up_c b * (form (molecule 4 4 nuclei) (antisym 4 (g a)) (antisym 4 (g b)) - up_E * ∫ (x : Config 4), antisym 4 (g a) x * antisym 4 (g b) x) = up_c a * up_c b * (form (molecule 4 4 nuclei) (antisym 4 (g b)) (antisym 4 (g a)) - up_E * ∫ (x : Config 4), antisym 4 (g a) x * antisym 4 (g b) x) -/ rw [form_comm]]
        --> ⊢ ∑ b ∈ range up_n, (2 * ∑ a ∈ range b, … + up_c b * up_c b * Q (antisym 4 (g b)) (antisym 4 (g b))) ≤ …
        refine sum_le_sum fun b hb => ?_
        --> b : ℕ;  hb : b ∈ range up_n
        --> ⊢ 2 * ∑ a ∈ range b, up_c a * up_c b * Q (antisym 4 (g a)) (antisym 4 (g b)) + up_c b * up_c b * Q (antisym 4 (g b)) (antisym 4 (g b)) ≤ ∑ p ∈ range 24, 24 * (√(π ^ 4) ^ 3 * up_row b p)
        rw [mem_range] at hb
        --> hb : b < up_n
        have e : ∀ a ≤ b, up_c a * up_c b * Q (antisym 4 (g a)) (antisym 4 (g b)) =
            ∑ p ∈ range 24, 24 * (up_c a * up_c b * up_sg p * Q (g a) (fun x => g b (x ∘ (spinPerm 4 4 p).symm))) := fun a ha => by
          --> a : ℕ;  ha : a ≤ b
          --> ⊢ … = ∑ p ∈ range 24, 24 * (up_c a * up_c b * up_sg p * Q (g a) fun x => g b (x ∘ ⇑(Equiv.symm (spinPerm 4 4 p))))
          rw [Q, form_antisym hS.weight (fun _ _ => rfl) (fun p x => molecule_potential_comp _ _ _) (hg a (by omega)) (hg b hb),
            integral_antisym (hg a (by omega)).memLp (hg b hb).memLp, show qm_perms 4 4 = 24 by simp [qm_perms, Numerics.qm_choices]]
          --> ⊢ up_c a * up_c b * ((↑24 * ∑ p ∈ range 24, qm_perm_sign 4 4 p * form (molecule 4 4 nuclei) (g a) …) - up_E * (↑24 * ∑ p ∈ range 24, qm_perm_sign 4 4 p * ∫ (x : Config 4), g a x * g b (x ∘ ⇑(Equiv.symm (spinPerm 4 4 p))))) = ∑ p ∈ range 24, 24 * (up_c a * up_c b * up_sg p * Q (g a) fun x => g b (x ∘ ⇑(Equiv.symm (spinPerm 4 4 p))))
          simp only [mul_sum, ← sum_sub_distrib, Q, up_sg]
          --> ⊢ ∑ i ∈ range 24, up_c a * up_c b * (↑24 * (qm_perm_sign 4 4 i * form (molecule 4 4 nuclei) (g a) fun x => g b (x ∘ ⇑(Equiv.symm (spinPerm 4 4 i)))) - up_E * (↑24 * (qm_perm_sign 4 4 i * ∫ (x : Config 4), g a x * g b (x ∘ ⇑(Equiv.symm (spinPerm 4 4 i)))))) = ∑ p ∈ range 24, 24 * (up_c a * up_c b * qm_perm_sign 4 4 p * ((form (molecule 4 4 nuclei) (g a) …) - up_E * …))
          exact sum_congr rfl fun p _ => by push_cast; /-> p : ℕ;  x✝ : p ∈ range 24  ⊢ up_c a * up_c b * (24 * (qm_perm_sign 4 4 p * form (molecule 4 4 nuclei) (g a) …) - up_E * (24 * (qm_perm_sign 4 4 p * …))) = 24 * (up_c a * up_c b * qm_perm_sign 4 4 p * ((form (molecule 4 4 nuclei) (g a) fun x => g b (x ∘ ⇑(Equiv.symm (spinPerm 4 4 p)))) - up_E * ∫ (x : Config 4), g a x * g b (x ∘ ⇑(Equiv.symm (spinPerm 4 4 p))))) -/ ring
        rw [e b le_rfl, sum_congr rfl fun a ha => e a (mem_range.1 ha).le, sum_comm, mul_sum, ← sum_add_distrib]
        --> ⊢ ∑ x ∈ range 24, (2 * ∑ x_1 ∈ range b, 24 * (up_c x_1 * up_c b * up_sg x * Q (g x_1) fun x_2 => g b (x_2 ∘ ⇑(Equiv.symm (spinPerm 4 4 x)))) + 24 * (up_c b * up_c b * up_sg x * Q (g b) fun x_1 => g b (x_1 ∘ ⇑(Equiv.symm (spinPerm 4 4 x))))) ≤ …
        refine sum_le_sum fun p _ => ?_
        --> p : ℕ;  x✝ : p ∈ range 24
        --> ⊢ 2 * ∑ x ∈ range b, 24 * (up_c x * up_c b * up_sg p * Q (g x) fun x => g b (x ∘ ⇑(Equiv.symm (spinPerm 4 4 p)))) + 24 * (up_c b * up_c b * up_sg p * Q (g b) fun x => g b (x ∘ ⇑(Equiv.symm (spinPerm 4 4 p)))) ≤ 24 * (√(π ^ 4) ^ 3 * up_row b p)
        rw [← mul_sum]
        --> ⊢ 2 * (24 * ∑ i ∈ range b, up_c i * up_c b * up_sg p * Q (g i) …) + … ≤ 24 * (√(π ^ 4) ^ 3 * up_row b p)
        linarith [row_le b p fun a ha => hA a (by omega)]
    _ < 0 := by
        simp only [← mul_sum]
        --> ⊢ 24 * (√(π ^ 4) ^ 3 * ∑ i ∈ range up_n, ∑ i_1 ∈ range 24, up_row i i_1) < 0
        exact mul_neg_of_pos_of_neg (by norm_num) (mul_neg_of_pos_of_neg (by positivity) h2.1)

end Up
end

-- Module Main
def Main.Facts : Prop :=
  ((-(10.12698714 : ℝ)) ≤ (Numerics.«tw_E» + Numerics.«up_Vnn»)) ∧
  (Numerics.«up_E» ≤ (-(10.12560073 : ℝ))) ∧
  True
theorem Facts.LOne (h : _root_.Facts) : LOne.Facts := …  -- left out, as it's much like another proof
theorem Facts.LAlg (h : _root_.Facts) : LAlg.Facts :=
  ⟨h.2.2.2.2.2.2.2.2.1, h.2.2.2.2.2.2.2.2.2.1, h.2.2.2.2.2.2.2.2.2.2.1, h.2.2.2.2.2.2.2.2.2.2.2.1, trivial⟩
theorem Facts.LMat (h : _root_.Facts) : LMat.Facts :=
  ⟨h.2.2.2.2.2.2.2.2.2.2.2.2.1, h.2.2.2.2.2.2.2.2.2.2.2.2.2.1, h.2.2.2.2.2.2.2.2.2.2.2.2.2.2.1, h.2.2.2.2.2.2.2.2.2.2.2.2.2.2.2.1, h.2.2.2.2.2.2.2.2.2.2.2.2.2.2.2.2.1, h.2.2.2.2.2.2.2.2.2.2.2.2.2.2.2.2.2.1, h.2.2.2.2.2.2.2.2.2.2.2.2.2.2.2.2.2.2.1, trivial⟩
theorem Facts.LGem (h : _root_.Facts) : LGem.Facts :=
  ⟨h.2.2.2.2.2.2.2.2.2.2.2.2.2.2.2.2.2.2.2.1, h.2.2.2.2.2.2.2.2.2.2.2.2.2.2.2.2.2.2.2.2.1, h.2.2.2.2.2.2.2.2.2.2.2.2.2.2.2.2.2.2.2.2.2.1, h.2.2.2.2.2.2.2.2.2.2.2.2.2.2.2.2.2.2.2.2.2.2.1, h.2.2.2.2.2.2.2.2.2.2.2.2.2.2.2.2.2.2.2.2.2.2.2.1, trivial⟩
theorem Facts.LCrude (h : _root_.Facts) : LCrude.Facts := …  -- left out, as it's much like another proof
theorem Facts.Upper (h : _root_.Facts) : Upper.Facts :=
  ⟨h.2.2.2.2.2.2.2.2.2.2.2.2.2.2.2.2.2.2.2.2.2.2.2.2.2.2.2.2.2.2.2.1, h.2.2.2.2.2.2.2.2.2.2.2.2.2.2.2.2.2.2.2.2.2.2.2.2.2.2.2.2.2.2.2.2.1, trivial⟩
theorem Facts.Main (h : _root_.Facts) : Main.Facts := …  -- left out, as it's much like another proof
section
theorem main : Facts → Claim (-10.12698714) ∧ ¬Claim (-10.12560073) :=
  fun h => by
    --> ⊢ Claim (-10.12698714) ∧ ¬Claim (-10.12560073)
    have h1 := Lo.lower_final h.LOne ⟨h.LAlg, h.LMat, h.LGem, h.LCrude⟩
    --> h1 : Numerics.tw_E + nuclearRepulsion nuclei ≤ quantity
    have h2 := Up.upper h.Upper
    --> h2 : quantity < Numerics.up_E
    obtain ⟨h3, h4, -⟩ := h.Main
    --> h3 : -10.12698714 ≤ Numerics.tw_E + Numerics.up_Vnn;  h4 : Numerics.up_E ≤ -10.12560073
    rw [Up.vnn] at h1
    --> h1 : Numerics.tw_E + Numerics.up_Vnn ≤ quantity
    unfold Claim
    --> ⊢ -10.12698714 ≤ quantity ∧ ¬-10.12560073 ≤ quantity
    exact ⟨le_trans (le_trans (by norm_num) h3) h1, not_le.2 (lt_of_lt_of_le h2 (le_trans h4 (by norm_num)))⟩
end
```
